# When a triplet trion first binds: bounds proved in Lean

## Problem

I want a rigorous lower bound on the mass ratio at which a trion first has a triplet state below the exciton's energy, in three dimensions and with no magnetic field. The trion is two holes of mass M and charge +1, and an electron of mass 1 and charge −1. The Hamiltonian is the nonrelativistic Coulomb one, and all three particles move. In the triplet, the wavefunction changes sign when the holes swap places. I want a value of M, as large as possible, up to which no such state lies below the exciton's energy. With the charges reversed, small M is the ion H⁻ and M = 1 is Ps⁻, and neither has a triplet that low. Large M is H₂⁺, which has many. The known value, from my own variational calculation with explicitly correlated Gaussians, is 4.208.

## Result

The exact value is between 4.208282737593898124597235829 and 4.208282737593898124597238717. The bounds differ by 6.9e-25 of the upper one. The known value quoted above is only approximate.

## The claim in Lean 4

```lean
import Mathlib

open MeasureTheory

/-- The dimension of space. -/
abbrev dimension : ℕ := 3

/-- The strength of the holes' repulsion, relative to their attraction to the electron. -/
noncomputable def repulsion : ℝ := 1

abbrev Space := EuclideanSpace ℝ (Fin dimension)

noncomputable def kinetic {N : ℕ} (mass : Fin N → ℝ) (ψ : (Fin N → Space) → ℝ)
    (x : Fin N → Space) : ℝ :=
  ∑ i, ∑ k, fderiv ℝ ψ x (Pi.single i (EuclideanSpace.single k 1)) ^ 2 / (2 * mass i)

/-- Particles 0 and 1 are the holes, and 2 is the electron. -/
noncomputable def potential (x : Fin 3 → Space) : ℝ :=
  repulsion / ‖x 0 - x 1‖ - 1 / ‖x 0 - x 2‖ - 1 / ‖x 1 - x 2‖

/-- The ground-state energy of the electron and one hole of mass `M`. -/
noncomputable def excitonEnergy (M : ℝ) : ℝ :=
  -2 * (M / (M + 1)) / ((dimension : ℝ) - 1) ^ 2

/-- No state that is antisymmetric in the holes lies below the exciton. -/
def NoBoundTriplet (M : ℝ) : Prop :=
  ∀ ψ : (Fin 3 → Space) → ℝ, ContDiff ℝ (⊤ : ℕ∞) ψ → HasCompactSupport ψ →
    (∀ x, ψ (x ∘ Equiv.swap 0 1) = -ψ x) →
    excitonEnergy M * ∫ x, ψ x ^ 2 ≤ ∫ x, (kinetic ![M, M, 1] ψ x + potential x * ψ x ^ 2)

def Claim (bound : ℝ) : Prop :=
  ∀ M : ℝ, 0 < M → M ≤ bound → NoBoundTriplet M
```

## Numerical facts

These assertions were checked in ball arithmetic. The proof assumes them, as the proposition `Facts` about exact real numbers, with their definitions in the namespace `Numerics`. A body of `...` stands for an array in the certificate.

```python
# Generated by solver/run.sh. solver/README.md explains the argument.
bits = 512
dim = 3
kap = real(1)
Mlo = real(4.208282737593898124597235829)
Mhi = real(4.208282737593898124597238717)

# ---- Part 1: three local certificates. Number 0 is at mu = M/(M+1) = 0. Numbers 1 and 2 bracket Mlo.
def dm() -> Nat: ...
def dq() -> Nat: ...
def dl() -> Nat: ...
def cx() -> Real: ...
def cr() -> Real: ...
def bD() -> Real: ...
def s0() -> Real: ...
def gmu(c: Nat) -> Real: ...
# The oscillator's two kinetic coefficients, its two frequencies, its gap, and the strength of the weight W.
def par(c: Nat, t: Nat) -> Real: ...
def fld(c: Nat, t: Nat, i: Nat, j: Nat, k: Nat, limb: Nat) -> Real: ...
def cut(c: Nat, i: Nat, j: Nat, k: Nat, limb: Nat) -> Real: ...
# Nested partitions of [0, 1]: cell e of partition p is span number which(p, e), and is cut further by partition child(p, e).
def cells(w: Nat, p: Nat) -> Nat: ...
def bp(w: Nat, p: Nat, e: Nat) -> Real: ...
def which(w: Nat, p: Nat, e: Nat) -> Nat: ...
def child(w: Nat, p: Nat, e: Nat) -> Nat: ...
def spans(w: Nat) -> Nat: ...
def span(w: Nat, q: Nat, side: Nat) -> Real: ...
def most(w: Nat, t: Nat) -> Nat: ...
ee = real(dim) - 1
def pa(c: Nat, t: Nat) -> Real:
    return par(min(c, 1), t)
assert all(0 < pa(c, 0) and 0 < pa(c, 1) and 0 < pa(c, 2) and 0 < pa(c, 3) and 0 < pa(c, 4) and 0 <= pa(c, 5)
           and pa(c, 0) <= 2 * (1 - gmu(c)) and pa(c, 1) <= (1 + gmu(c)) / 2 for c in range(3))
assert 0 <= s0() and 0 <= cx() and 0 <= cr() and 2 * cx() <= bD() and cr() <= bD() and dl() <= 1
assert gmu(0) <= 0 and pa(0, 4) <= 2 * pa(0, 0) * pa(0, 2)
assert pa(1, 4) <= 6 * pa(1, 0) * pa(1, 2) and pa(1, 4) <= 2 * pa(1, 0) * pa(1, 2) + 2 * pa(1, 1) * pa(1, 3)
assert gmu(1) <= Mlo / (Mlo + 1) and Mlo / (Mlo + 1) <= gmu(2) and 0 < pa(1, 5) and 0 < Mhi
def binom(a: Real, b: Real, p: Nat, r: Nat) -> Real:
    return choose(p, r) * a ** (p - r) * b ** r
def one(i: Nat, j: Nat, k: Nat) -> Real:
    return real(1) if (0 == i and 0 == j) and 0 == k else 0
def den(i: Nat, j: Nat, k: Nat) -> Real:
    return (one(i, j, k) + (cx() if (1 == i and 0 == j) and 0 == k else 0) + (cr() if (0 == i and 1 == j) and 0 == k else 0)
            + (cr() if (0 == i and 0 == j) and 1 == k else 0))
top = max(2 * dm() + 3, 2 * dq() + 9)
@table(top, top, top, top)
def power(m: Nat, i: Nat, j: Nat, k: Nat) -> Real:
    return one(i, j, k) if m == 0 else sum(den(p, q, r) * power(m - 1, i - p, j - q, k - r) for p in range(min(i, 1) + 1)
                                           for q in range(min(j, 1) + 1) for r in range(min(k, 1) + 1)) if i + j + k <= m else 0
def field(c: Nat, t: Nat, i: Nat, j: Nat, k: Nat) -> Real:
    return sum(fld(c, t, i, j, k, l) for l in range(3)) if i + j + k <= dm() + 2 else 0
def cutoff(c: Nat, i: Nat, j: Nat, k: Nat) -> Real:
    return sum(cut(c, i, j, k, l) for l in range(3)) if i + j + k <= dq() + 1 else 0
@table(3, (1 * dm() + 0 * dq() + 2) + 1, (1 * dm() + 0 * dq() + 2) + 1, (1 * dm() + 0 * dq() + 2) + 1)
def t0(c: Nat, i: Nat, j: Nat, k: Nat) -> Real:
    return field(c, 0, i, j, k)
def u0(c: Nat, i: Nat, j: Nat, k: Nat) -> Real:
    return t0(c, i, j, k) if i + j + k <= (1 * dm() + 0 * dq() + 2) else 0
@table(3, (1 * dm() + 0 * dq() + 2) + 1, (1 * dm() + 0 * dq() + 2) + 1, (1 * dm() + 0 * dq() + 2) + 1)
def t1(c: Nat, i: Nat, j: Nat, k: Nat) -> Real:
    return field(c, 1, i, j, k)
def u1(c: Nat, i: Nat, j: Nat, k: Nat) -> Real:
    return t1(c, i, j, k) if i + j + k <= (1 * dm() + 0 * dq() + 2) else 0
@table(3, (1 * dm() + 0 * dq() + 2) + 1, (1 * dm() + 0 * dq() + 2) + 1, (1 * dm() + 0 * dq() + 2) + 1)
def t2(c: Nat, i: Nat, j: Nat, k: Nat) -> Real:
    return field(c, 2, i, j, k)
def u2(c: Nat, i: Nat, j: Nat, k: Nat) -> Real:
    return t2(c, i, j, k) if i + j + k <= (1 * dm() + 0 * dq() + 2) else 0
@table(3, (0 * dm() + 1 * dq() + 1) + 1, (0 * dm() + 1 * dq() + 1) + 1, (0 * dm() + 1 * dq() + 1) + 1)
def t3(c: Nat, i: Nat, j: Nat, k: Nat) -> Real:
    return cutoff(min(c, 1), i, j, k)
def u3(c: Nat, i: Nat, j: Nat, k: Nat) -> Real:
    return t3(c, i, j, k) if i + j + k <= (0 * dm() + 1 * dq() + 1) else 0
@table(3, (0 * dm() + 0 * dq() + 1) + 1, (0 * dm() + 0 * dq() + 1) + 1, (0 * dm() + 0 * dq() + 1) + 1)
def t4(c: Nat, i: Nat, j: Nat, k: Nat) -> Real:
    return (((real(1)/real(2) if (1 == i and 0 == j) and 0 == k else 0) + (real(1) if (0 == i and 1 == j) and 0 == k else 0)) + (real(1) if (0 == i and 0 == j) and 1 == k else 0))
def u4(c: Nat, i: Nat, j: Nat, k: Nat) -> Real:
    return t4(c, i, j, k) if i + j + k <= (0 * dm() + 0 * dq() + 1) else 0
@table(3, (1 * dm() + 0 * dq() + 0) + 1, (1 * dm() + 0 * dq() + 0) + 1, (1 * dm() + 0 * dq() + 0) + 1)
def t5(c: Nat, i: Nat, j: Nat, k: Nat) -> Real:
    return power(dm(), i, j, k)
def u5(c: Nat, i: Nat, j: Nat, k: Nat) -> Real:
    return t5(c, i, j, k) if i + j + k <= (1 * dm() + 0 * dq() + 0) else 0
@table(3, (2 * dm() + 0 * dq() + 2) + 1, (2 * dm() + 0 * dq() + 2) + 1, (2 * dm() + 0 * dq() + 2) + 1)
def t6(c: Nat, i: Nat, j: Nat, k: Nat) -> Real:
    return power(2 * (dm() + 1), i, j, k)
def u6(c: Nat, i: Nat, j: Nat, k: Nat) -> Real:
    return t6(c, i, j, k) if i + j + k <= (2 * dm() + 0 * dq() + 2) else 0
@table(3, (0 * dm() + 2 * dq() + 8) + 1, (0 * dm() + 2 * dq() + 8) + 1, (0 * dm() + 2 * dq() + 8) + 1)
def t7(c: Nat, i: Nat, j: Nat, k: Nat) -> Real:
    return power(2 * (dq() + 4), i, j, k)
def u7(c: Nat, i: Nat, j: Nat, k: Nat) -> Real:
    return t7(c, i, j, k) if i + j + k <= (0 * dm() + 2 * dq() + 8) else 0
@table(3, (0 * dm() + 0 * dq() + 1) + 1, (0 * dm() + 0 * dq() + 1) + 1, (0 * dm() + 0 * dq() + 1) + 1)
def t8(c: Nat, i: Nat, j: Nat, k: Nat) -> Real:
    return den(i, j, k)
def u8(c: Nat, i: Nat, j: Nat, k: Nat) -> Real:
    return t8(c, i, j, k) if i + j + k <= (0 * dm() + 0 * dq() + 1) else 0
@table(3, (0 * dm() + 1 * dq() + 0) + 1, (0 * dm() + 1 * dq() + 0) + 1, (0 * dm() + 1 * dq() + 0) + 1)
def t9(c: Nat, i: Nat, j: Nat, k: Nat) -> Real:
    return ((i + 1) * u3(c, (i + 1), j, k))
def u9(c: Nat, i: Nat, j: Nat, k: Nat) -> Real:
    return t9(c, i, j, k) if i + j + k <= (0 * dm() + 1 * dq() + 0) else 0
@table(3, (0 * dm() + 1 * dq() + 1) + 1, (0 * dm() + 1 * dq() + 1) + 1, (0 * dm() + 1 * dq() + 1) + 1)
def t10(c: Nat, i: Nat, j: Nat, k: Nat) -> Real:
    return sum(u8(c, p, q, r) * u9(c, i - p, j - q, k - r) for p in range(min(i, (0 * dm() + 0 * dq() + 1)) + 1) for q in range(min(j, (0 * dm() + 0 * dq() + 1)) + 1) for r in range(min(k, (0 * dm() + 0 * dq() + 1)) + 1)) if i + j + k <= (0 * dm() + 1 * dq() + 1) else 0
def u10(c: Nat, i: Nat, j: Nat, k: Nat) -> Real:
    return t10(c, i, j, k) if i + j + k <= (0 * dm() + 1 * dq() + 1) else 0
@table(3, (0 * dm() + 0 * dq() + 0) + 1, (0 * dm() + 0 * dq() + 0) + 1, (0 * dm() + 0 * dq() + 0) + 1)
def t11(c: Nat, i: Nat, j: Nat, k: Nat) -> Real:
    return ((i + 1) * den((i + 1), j, k))
def u11(c: Nat, i: Nat, j: Nat, k: Nat) -> Real:
    return t11(c, i, j, k) if i + j + k <= (0 * dm() + 0 * dq() + 0) else 0
@table(3, (0 * dm() + 1 * dq() + 1) + 1, (0 * dm() + 1 * dq() + 1) + 1, (0 * dm() + 1 * dq() + 1) + 1)
def t12(c: Nat, i: Nat, j: Nat, k: Nat) -> Real:
    return sum(u11(c, p, q, r) * u3(c, i - p, j - q, k - r) for p in range(min(i, (0 * dm() + 0 * dq() + 0)) + 1) for q in range(min(j, (0 * dm() + 0 * dq() + 0)) + 1) for r in range(min(k, (0 * dm() + 0 * dq() + 0)) + 1)) if i + j + k <= (0 * dm() + 1 * dq() + 1) else 0
def u12(c: Nat, i: Nat, j: Nat, k: Nat) -> Real:
    return t12(c, i, j, k) if i + j + k <= (0 * dm() + 1 * dq() + 1) else 0
@table(3, (0 * dm() + 1 * dq() + 1) + 1, (0 * dm() + 1 * dq() + 1) + 1, (0 * dm() + 1 * dq() + 1) + 1)
def t13(c: Nat, i: Nat, j: Nat, k: Nat) -> Real:
    return (u10(c, i, j, k) - ((dq() + 4) * u12(c, i, j, k)))
def u13(c: Nat, i: Nat, j: Nat, k: Nat) -> Real:
    return t13(c, i, j, k) if i + j + k <= (0 * dm() + 1 * dq() + 1) else 0
@table(3, (0 * dm() + 1 * dq() + 0) + 1, (0 * dm() + 1 * dq() + 0) + 1, (0 * dm() + 1 * dq() + 0) + 1)
def t14(c: Nat, i: Nat, j: Nat, k: Nat) -> Real:
    return ((j + 1) * u3(c, i, (j + 1), k))
def u14(c: Nat, i: Nat, j: Nat, k: Nat) -> Real:
    return t14(c, i, j, k) if i + j + k <= (0 * dm() + 1 * dq() + 0) else 0
@table(3, (0 * dm() + 1 * dq() + 1) + 1, (0 * dm() + 1 * dq() + 1) + 1, (0 * dm() + 1 * dq() + 1) + 1)
def t15(c: Nat, i: Nat, j: Nat, k: Nat) -> Real:
    return sum(u8(c, p, q, r) * u14(c, i - p, j - q, k - r) for p in range(min(i, (0 * dm() + 0 * dq() + 1)) + 1) for q in range(min(j, (0 * dm() + 0 * dq() + 1)) + 1) for r in range(min(k, (0 * dm() + 0 * dq() + 1)) + 1)) if i + j + k <= (0 * dm() + 1 * dq() + 1) else 0
def u15(c: Nat, i: Nat, j: Nat, k: Nat) -> Real:
    return t15(c, i, j, k) if i + j + k <= (0 * dm() + 1 * dq() + 1) else 0
@table(3, (0 * dm() + 0 * dq() + 0) + 1, (0 * dm() + 0 * dq() + 0) + 1, (0 * dm() + 0 * dq() + 0) + 1)
def t16(c: Nat, i: Nat, j: Nat, k: Nat) -> Real:
    return ((j + 1) * den(i, (j + 1), k))
def u16(c: Nat, i: Nat, j: Nat, k: Nat) -> Real:
    return t16(c, i, j, k) if i + j + k <= (0 * dm() + 0 * dq() + 0) else 0
@table(3, (0 * dm() + 1 * dq() + 1) + 1, (0 * dm() + 1 * dq() + 1) + 1, (0 * dm() + 1 * dq() + 1) + 1)
def t17(c: Nat, i: Nat, j: Nat, k: Nat) -> Real:
    return sum(u16(c, p, q, r) * u3(c, i - p, j - q, k - r) for p in range(min(i, (0 * dm() + 0 * dq() + 0)) + 1) for q in range(min(j, (0 * dm() + 0 * dq() + 0)) + 1) for r in range(min(k, (0 * dm() + 0 * dq() + 0)) + 1)) if i + j + k <= (0 * dm() + 1 * dq() + 1) else 0
def u17(c: Nat, i: Nat, j: Nat, k: Nat) -> Real:
    return t17(c, i, j, k) if i + j + k <= (0 * dm() + 1 * dq() + 1) else 0
@table(3, (0 * dm() + 1 * dq() + 1) + 1, (0 * dm() + 1 * dq() + 1) + 1, (0 * dm() + 1 * dq() + 1) + 1)
def t18(c: Nat, i: Nat, j: Nat, k: Nat) -> Real:
    return (u15(c, i, j, k) - ((dq() + 4) * u17(c, i, j, k)))
def u18(c: Nat, i: Nat, j: Nat, k: Nat) -> Real:
    return t18(c, i, j, k) if i + j + k <= (0 * dm() + 1 * dq() + 1) else 0
@table(3, (0 * dm() + 1 * dq() + 0) + 1, (0 * dm() + 1 * dq() + 0) + 1, (0 * dm() + 1 * dq() + 0) + 1)
def t19(c: Nat, i: Nat, j: Nat, k: Nat) -> Real:
    return ((k + 1) * u3(c, i, j, (k + 1)))
def u19(c: Nat, i: Nat, j: Nat, k: Nat) -> Real:
    return t19(c, i, j, k) if i + j + k <= (0 * dm() + 1 * dq() + 0) else 0
@table(3, (0 * dm() + 1 * dq() + 1) + 1, (0 * dm() + 1 * dq() + 1) + 1, (0 * dm() + 1 * dq() + 1) + 1)
def t20(c: Nat, i: Nat, j: Nat, k: Nat) -> Real:
    return sum(u8(c, p, q, r) * u19(c, i - p, j - q, k - r) for p in range(min(i, (0 * dm() + 0 * dq() + 1)) + 1) for q in range(min(j, (0 * dm() + 0 * dq() + 1)) + 1) for r in range(min(k, (0 * dm() + 0 * dq() + 1)) + 1)) if i + j + k <= (0 * dm() + 1 * dq() + 1) else 0
def u20(c: Nat, i: Nat, j: Nat, k: Nat) -> Real:
    return t20(c, i, j, k) if i + j + k <= (0 * dm() + 1 * dq() + 1) else 0
@table(3, (0 * dm() + 0 * dq() + 0) + 1, (0 * dm() + 0 * dq() + 0) + 1, (0 * dm() + 0 * dq() + 0) + 1)
def t21(c: Nat, i: Nat, j: Nat, k: Nat) -> Real:
    return ((k + 1) * den(i, j, (k + 1)))
# Left out here: 22 repetitive lines, which define u21, t22, u22, t23, u23, t24, u24, t25, u25.

@table(3, (0 * dm() + 0 * dq() + 3) + 1, (0 * dm() + 0 * dq() + 3) + 1, (0 * dm() + 0 * dq() + 3) + 1)
def t26(c: Nat, i: Nat, j: Nat, k: Nat) -> Real:
    return ((((((((((((((real(1) if (2 == i and 1 == j) and 0 == k else 0) + (real(1) if (2 == i and 0 == j) and 1 == k else 0)) + ((ee)*(kap) if (2 == i and 0 == j) and 0 == k else 0)) + (real(2) if (1 == i and 2 == j) and 0 == k else 0)) + (real(4) if (1 == i and 1 == j) and 1 == k else 0)) + (real(2)*(ee)*(kap) - real(4)*(ee) if (1 == i and 1 == j) and 0 == k else 0)) + (real(2) if (1 == i and 0 == j) and 2 == k else 0)) + (real(2)*(ee)*(kap) - real(4)*(ee) if (1 == i and 0 == j) and 1 == k else 0)) + (real(1) if (0 == i and 3 == j) and 0 == k else 0)) + (real(3) if (0 == i and 2 == j) and 1 == k else 0)) + ((ee)*(kap) - real(4)*(ee) if (0 == i and 2 == j) and 0 == k else 0)) + (real(2) if (0 == i and 1 == j) and 2 == k else 0)) + (real(2)*(ee)*(kap) - real(8)*(ee) if (0 == i and 1 == j) and 1 == k else 0)) + (-real(4)*(ee) if (0 == i and 0 == j) and 2 == k else 0))
def u26(c: Nat, i: Nat, j: Nat, k: Nat) -> Real:
    return t26(c, i, j, k) if i + j + k <= (0 * dm() + 0 * dq() + 3) else 0
@table(3, (2 * dm() + 0 * dq() + 7) + 1, (2 * dm() + 0 * dq() + 7) + 1, (2 * dm() + 0 * dq() + 7) + 1)
def t27(c: Nat, i: Nat, j: Nat, k: Nat) -> Real:
    return sum(u25(c, p, q, r) * u26(c, i - p, j - q, k - r) for p in range(min(i, (2 * dm() + 0 * dq() + 4)) + 1) for q in range(min(j, (2 * dm() + 0 * dq() + 4)) + 1) for r in range(min(k, (2 * dm() + 0 * dq() + 4)) + 1)) if i + j + k <= (2 * dm() + 0 * dq() + 7) else 0
def u27(c: Nat, i: Nat, j: Nat, k: Nat) -> Real:
    return t27(c, i, j, k) if i + j + k <= (2 * dm() + 0 * dq() + 7) else 0
@table(3, (0 * dm() + 0 * dq() + 3) + 1, (0 * dm() + 0 * dq() + 3) + 1, (0 * dm() + 0 * dq() + 3) + 1)
def t28(c: Nat, i: Nat, j: Nat, k: Nat) -> Real:
    return ((((((2 * (1 - gmu(c))) + real(4)*((1 + gmu(c)) / 2) if (2 == i and 1 == j) and 0 == k else 0) + ((2 * (1 - gmu(c))) + real(4)*((1 + gmu(c)) / 2) if (2 == i and 0 == j) and 1 == k else 0)) + (real(8)*((1 + gmu(c)) / 2) if (1 == i and 2 == j) and 0 == k else 0)) + (real(16)*((1 + gmu(c)) / 2) if (1 == i and 1 == j) and 1 == k else 0)) + (real(2)*(2 * (1 - gmu(c))) + real(8)*((1 + gmu(c)) / 2) if (1 == i and 0 == j) and 2 == k else 0))
# Left out here: 27 repetitive lines, which define u28, t29, u29, t30, u30, t31, u31, t32, u32, t33, u33.

@table(3, (0 * dm() + 0 * dq() + 3) + 1, (0 * dm() + 0 * dq() + 3) + 1, (0 * dm() + 0 * dq() + 3) + 1)
def t34(c: Nat, i: Nat, j: Nat, k: Nat) -> Real:
    return ((-(2 * (1 - gmu(c))) if (2 == i and 1 == j) and 0 == k else 0) + (-(2 * (1 - gmu(c))) if (1 == i and 2 == j) and 0 == k else 0))
# Left out here: 27 repetitive lines, which define u34, t35, u35, t36, u36, t37, u37, t38, u38, t39, u39.

@table(3, (0 * dm() + 0 * dq() + 3) + 1, (0 * dm() + 0 * dq() + 3) + 1, (0 * dm() + 0 * dq() + 3) + 1)
def t40(c: Nat, i: Nat, j: Nat, k: Nat) -> Real:
    return (((-(2 * (1 - gmu(c))) if (2 == i and 0 == j) and 1 == k else 0) + (-real(2)*(2 * (1 - gmu(c))) if (1 == i and 1 == j) and 1 == k else 0)) + (-real(2)*(2 * (1 - gmu(c))) if (1 == i and 0 == j) and 2 == k else 0))
# Left out here: 192 repetitive lines, which define u40, t41, u41, t42, u42, t43, u43, t44, u44, t45, u45, t46 and more.

@table(3, (0 * dm() + 0 * dq() + 2) + 1, (0 * dm() + 0 * dq() + 2) + 1, (0 * dm() + 0 * dq() + 2) + 1)
def t79(c: Nat, i: Nat, j: Nat, k: Nat) -> Real:
    return ((((((-(2 * (1 - gmu(c)))*(ee) if (2 == i and 0 == j) and 0 == k else 0) + (-(2 * (1 - gmu(c)))*(ee) + real(4)*((1 + gmu(c)) / 2)*(ee) if (1 == i and 1 == j) and 0 == k else 0)) + (-(2 * (1 - gmu(c)))*(ee) + real(4)*((1 + gmu(c)) / 2)*(ee) if (1 == i and 0 == j) and 1 == k else 0)) + (real(4)*((1 + gmu(c)) / 2)*(ee) if (0 == i and 2 == j) and 0 == k else 0)) + (real(8)*((1 + gmu(c)) / 2)*(ee) if (0 == i and 1 == j) and 1 == k else 0)) + ((2 * (1 - gmu(c)))*(ee) + real(4)*((1 + gmu(c)) / 2)*(ee) if (0 == i and 0 == j) and 2 == k else 0))
# Left out here: 27 repetitive lines, which define u79, t80, u80, t81, u81, t82, u82, t83, u83, t84, u84.

@table(3, (1 * dm() + 0 * dq() + 4) + 1, (1 * dm() + 0 * dq() + 4) + 1, (1 * dm() + 0 * dq() + 4) + 1)
def t85(c: Nat, i: Nat, j: Nat, k: Nat) -> Real:
    return ((u80(c, i, j, k) + u82(c, i, j, k)) + u84(c, i, j, k))
def u85(c: Nat, i: Nat, j: Nat, k: Nat) -> Real:
    return t85(c, i, j, k) if i + j + k <= (1 * dm() + 0 * dq() + 4) else 0
@table(3, (1 * dm() + 0 * dq() + 5) + 1, (1 * dm() + 0 * dq() + 5) + 1, (1 * dm() + 0 * dq() + 5) + 1)
def t86(c: Nat, i: Nat, j: Nat, k: Nat) -> Real:
    return sum(u8(c, p, q, r) * u85(c, i - p, j - q, k - r) for p in range(min(i, (0 * dm() + 0 * dq() + 1)) + 1) for q in range(min(j, (0 * dm() + 0 * dq() + 1)) + 1) for r in range(min(k, (0 * dm() + 0 * dq() + 1)) + 1)) if i + j + k <= (1 * dm() + 0 * dq() + 5) else 0
def u86(c: Nat, i: Nat, j: Nat, k: Nat) -> Real:
    return t86(c, i, j, k) if i + j + k <= (1 * dm() + 0 * dq() + 5) else 0
@table(3, (1 * dm() + 0 * dq() + 5) + 1, (1 * dm() + 0 * dq() + 5) + 1, (1 * dm() + 0 * dq() + 5) + 1)
def t87(c: Nat, i: Nat, j: Nat, k: Nat) -> Real:
    return (((((u33(c, i, j, k) + u39(c, i, j, k)) + u45(c, i, j, k)) + ((u50(c, i, j, k) + u56(c, i, j, k)) + u62(c, i, j, k))) + ((u67(c, i, j, k) + u72(c, i, j, k)) + u78(c, i, j, k))) + u86(c, i, j, k))
# Left out here: 132 repetitive lines, which define u87, t88, u88, t89, u89, t90, u90, t91, u91, t92, u92, t93 and more.

@table(3, (0 * dm() + 0 * dq() + 1) + 1, (0 * dm() + 0 * dq() + 1) + 1, (0 * dm() + 0 * dq() + 1) + 1)
def t114(c: Nat, i: Nat, j: Nat, k: Nat) -> Real:
    return (u4(c, i, j, k) + ((s0()) * one(i, j, k)))
def u114(c: Nat, i: Nat, j: Nat, k: Nat) -> Real:
    return t114(c, i, j, k) if i + j + k <= (0 * dm() + 0 * dq() + 1) else 0
@table(3, (2 * dm() + 0 * dq() + 7) + 1, (2 * dm() + 0 * dq() + 7) + 1, (2 * dm() + 0 * dq() + 7) + 1)
def t115(c: Nat, i: Nat, j: Nat, k: Nat) -> Real:
    return (u27(c, i, j, k) + (u110(c, i, j, k) - ((u111(c, i, j, k) + u112(c, i, j, k)) + u113(c, i, j, k))))
def u115(c: Nat, i: Nat, j: Nat, k: Nat) -> Real:
    return t115(c, i, j, k) if i + j + k <= (2 * dm() + 0 * dq() + 7) else 0
@table(3, (2 * dm() + 0 * dq() + 8) + 1, (2 * dm() + 0 * dq() + 8) + 1, (2 * dm() + 0 * dq() + 8) + 1)
def t116(c: Nat, i: Nat, j: Nat, k: Nat) -> Real:
    return sum(u114(c, p, q, r) * u115(c, i - p, j - q, k - r) for p in range(min(i, (0 * dm() + 0 * dq() + 1)) + 1) for q in range(min(j, (0 * dm() + 0 * dq() + 1)) + 1) for r in range(min(k, (0 * dm() + 0 * dq() + 1)) + 1)) if i + j + k <= (2 * dm() + 0 * dq() + 8) else 0
def u116(c: Nat, i: Nat, j: Nat, k: Nat) -> Real:
    return t116(c, i, j, k) if i + j + k <= (2 * dm() + 0 * dq() + 8) else 0
@table(3, (0 * dm() + 0 * dq() + 3) + 1, (0 * dm() + 0 * dq() + 3) + 1, (0 * dm() + 0 * dq() + 3) + 1)
def t117(c: Nat, i: Nat, j: Nat, k: Nat) -> Real:
    return sum(u24(c, p, q, r) * u4(c, i - p, j - q, k - r) for p in range(min(i, (0 * dm() + 0 * dq() + 2)) + 1) for q in range(min(j, (0 * dm() + 0 * dq() + 2)) + 1) for r in range(min(k, (0 * dm() + 0 * dq() + 2)) + 1)) if i + j + k <= (0 * dm() + 0 * dq() + 3) else 0
def u117(c: Nat, i: Nat, j: Nat, k: Nat) -> Real:
    return t117(c, i, j, k) if i + j + k <= (0 * dm() + 0 * dq() + 3) else 0
@table(3, (2 * dm() + 0 * dq() + 2) + 1, (2 * dm() + 0 * dq() + 2) + 1, (2 * dm() + 0 * dq() + 2) + 1)
def t118(c: Nat, i: Nat, j: Nat, k: Nat) -> Real:
    return power(2 * (dm() + 1) - dl(), i, j, k)
def u118(c: Nat, i: Nat, j: Nat, k: Nat) -> Real:
    return t118(c, i, j, k) if i + j + k <= (2 * dm() + 0 * dq() + 2) else 0
@table(3, (2 * dm() + 0 * dq() + 5) + 1, (2 * dm() + 0 * dq() + 5) + 1, (2 * dm() + 0 * dq() + 5) + 1)
def t119(c: Nat, i: Nat, j: Nat, k: Nat) -> Real:
    return sum(u117(c, p, q, r) * u118(c, i - p, j - q, k - r) for p in range(min(i, (0 * dm() + 0 * dq() + 3)) + 1) for q in range(min(j, (0 * dm() + 0 * dq() + 3)) + 1) for r in range(min(k, (0 * dm() + 0 * dq() + 3)) + 1)) if i + j + k <= (2 * dm() + 0 * dq() + 5) else 0
def u119(c: Nat, i: Nat, j: Nat, k: Nat) -> Real:
    return t119(c, i, j, k) if i + j + k <= (2 * dm() + 0 * dq() + 5) else 0
@table(3, (2 * dm() + 0 * dq() + 8) + 1, (2 * dm() + 0 * dq() + 8) + 1, (2 * dm() + 0 * dq() + 8) + 1)
def t120(c: Nat, i: Nat, j: Nat, k: Nat) -> Real:
    return (u116(c, i, j, k) - ((4 * pa(c, 5)) * u119(c, i, j, k)))
# Left out here: 17 repetitive lines, which define u120, t121, u121, t122, u122, t123, u123.

@table(3, (0 * dm() + 0 * dq() + 3) + 1, (0 * dm() + 0 * dq() + 3) + 1, (0 * dm() + 0 * dq() + 3) + 1)
def t124(c: Nat, i: Nat, j: Nat, k: Nat) -> Real:
    return ((((((pa(c, 0)) + real(4)*(pa(c, 1)) if (2 == i and 1 == j) and 0 == k else 0) + ((pa(c, 0)) + real(4)*(pa(c, 1)) if (2 == i and 0 == j) and 1 == k else 0)) + (real(8)*(pa(c, 1)) if (1 == i and 2 == j) and 0 == k else 0)) + (real(16)*(pa(c, 1)) if (1 == i and 1 == j) and 1 == k else 0)) + (real(2)*(pa(c, 0)) + real(8)*(pa(c, 1)) if (1 == i and 0 == j) and 2 == k else 0))
# Left out here: 27 repetitive lines, which define u124, t125, u125, t126, u126, t127, u127, t128, u128, t129, u129.

@table(3, (0 * dm() + 0 * dq() + 3) + 1, (0 * dm() + 0 * dq() + 3) + 1, (0 * dm() + 0 * dq() + 3) + 1)
def t130(c: Nat, i: Nat, j: Nat, k: Nat) -> Real:
    return ((-(pa(c, 0)) if (2 == i and 1 == j) and 0 == k else 0) + (-(pa(c, 0)) if (1 == i and 2 == j) and 0 == k else 0))
# Left out here: 27 repetitive lines, which define u130, t131, u131, t132, u132, t133, u133, t134, u134, t135, u135.

@table(3, (0 * dm() + 0 * dq() + 3) + 1, (0 * dm() + 0 * dq() + 3) + 1, (0 * dm() + 0 * dq() + 3) + 1)
def t136(c: Nat, i: Nat, j: Nat, k: Nat) -> Real:
    return (((-(pa(c, 0)) if (2 == i and 0 == j) and 1 == k else 0) + (-real(2)*(pa(c, 0)) if (1 == i and 1 == j) and 1 == k else 0)) + (-real(2)*(pa(c, 0)) if (1 == i and 0 == j) and 2 == k else 0))
# Left out here: 52 repetitive lines, which define u136, t137, u137, t138, u138, t139, u139, t140, u140, t141, u141, t142 and more.

@table(3, (0 * dm() + 0 * dq() + 3) + 1, (0 * dm() + 0 * dq() + 3) + 1, (0 * dm() + 0 * dq() + 3) + 1)
def t147(c: Nat, i: Nat, j: Nat, k: Nat) -> Real:
    return ((((((real(2)*(pa(c, 0)) if (2 == i and 1 == j) and 0 == k else 0) + (real(4)*(pa(c, 0)) if (1 == i and 2 == j) and 0 == k else 0)) + (real(4)*(pa(c, 0)) if (1 == i and 1 == j) and 1 == k else 0)) + ((pa(c, 0)) + real(4)*(pa(c, 1)) if (0 == i and 3 == j) and 0 == k else 0)) + (real(3)*(pa(c, 0)) + real(12)*(pa(c, 1)) if (0 == i and 2 == j) and 1 == k else 0)) + (real(2)*(pa(c, 0)) + real(8)*(pa(c, 1)) if (0 == i and 1 == j) and 2 == k else 0))
# Left out here: 107 repetitive lines, which define u147, t148, u148, t149, u149, t150, u150, t151, u151, t152, u152, t153 and more.

@table(3, (0 * dm() + 0 * dq() + 3) + 1, (0 * dm() + 0 * dq() + 3) + 1, (0 * dm() + 0 * dq() + 3) + 1)
def t169(c: Nat, i: Nat, j: Nat, k: Nat) -> Real:
    return (((((((((pa(c, 0)) if (2 == i and 1 == j) and 0 == k else 0) + ((pa(c, 0)) if (2 == i and 0 == j) and 1 == k else 0)) + (real(2)*(pa(c, 0)) if (1 == i and 2 == j) and 0 == k else 0)) + (real(4)*(pa(c, 0)) if (1 == i and 1 == j) and 1 == k else 0)) + (real(2)*(pa(c, 0)) if (1 == i and 0 == j) and 2 == k else 0)) + (real(4)*(pa(c, 1)) if (0 == i and 3 == j) and 0 == k else 0)) + (real(12)*(pa(c, 1)) if (0 == i and 2 == j) and 1 == k else 0)) + (real(8)*(pa(c, 1)) if (0 == i and 1 == j) and 2 == k else 0))
# Left out here: 27 repetitive lines, which define u169, t170, u170, t171, u171, t172, u172, t173, u173, t174, u174.

@table(3, (0 * dm() + 0 * dq() + 2) + 1, (0 * dm() + 0 * dq() + 2) + 1, (0 * dm() + 0 * dq() + 2) + 1)
def t175(c: Nat, i: Nat, j: Nat, k: Nat) -> Real:
    return ((((((-(pa(c, 0))*(ee) if (2 == i and 0 == j) and 0 == k else 0) + (-(pa(c, 0))*(ee) + real(4)*(pa(c, 1))*(ee) if (1 == i and 1 == j) and 0 == k else 0)) + (-(pa(c, 0))*(ee) + real(4)*(pa(c, 1))*(ee) if (1 == i and 0 == j) and 1 == k else 0)) + (real(4)*(pa(c, 1))*(ee) if (0 == i and 2 == j) and 0 == k else 0)) + (real(8)*(pa(c, 1))*(ee) if (0 == i and 1 == j) and 1 == k else 0)) + ((pa(c, 0))*(ee) + real(4)*(pa(c, 1))*(ee) if (0 == i and 0 == j) and 2 == k else 0))
# Left out here: 17 repetitive lines, which define u175, t176, u176, t177, u177, t178, u178.

@table(3, (0 * dm() + 0 * dq() + 2) + 1, (0 * dm() + 0 * dq() + 2) + 1, (0 * dm() + 0 * dq() + 2) + 1)
def t179(c: Nat, i: Nat, j: Nat, k: Nat) -> Real:
    return ((-(pa(c, 0))*(ee) - real(4)*(pa(c, 1))*(ee) if (0 == i and 1 == j) and 1 == k else 0) + (-(pa(c, 0))*(ee) - real(4)*(pa(c, 1))*(ee) if (0 == i and 0 == j) and 2 == k else 0))
# Left out here: 102 repetitive lines, which define u179, t180, u180, t181, u181, t182, u182, t183, u183, t184, u184, t185 and more.

@table(3, (1 * dm() + 1 * dq() + 6) + 1, (1 * dm() + 1 * dq() + 6) + 1, (1 * dm() + 1 * dq() + 6) + 1)
def t200(c: Nat, i: Nat, j: Nat, k: Nat) -> Real:
    return (u184(c, i, j, k) - ((real(2)) * ((u189(c, i, j, k) + u194(c, i, j, k)) + u199(c, i, j, k))))
def u200(c: Nat, i: Nat, j: Nat, k: Nat) -> Real:
    return t200(c, i, j, k) if i + j + k <= (1 * dm() + 1 * dq() + 6) else 0
@table(3, (2 * dm() + 1 * dq() + 7) + 1, (2 * dm() + 1 * dq() + 7) + 1, (2 * dm() + 1 * dq() + 7) + 1)
def t201(c: Nat, i: Nat, j: Nat, k: Nat) -> Real:
    return sum(u123(c, p, q, r) * u200(c, i - p, j - q, k - r) for p in range(min(i, (1 * dm() + 0 * dq() + 1)) + 1) for q in range(min(j, (1 * dm() + 0 * dq() + 1)) + 1) for r in range(min(k, (1 * dm() + 0 * dq() + 1)) + 1)) if i + j + k <= (2 * dm() + 1 * dq() + 7) else 0
def u201(c: Nat, i: Nat, j: Nat, k: Nat) -> Real:
    return t201(c, i, j, k) if i + j + k <= (2 * dm() + 1 * dq() + 7) else 0
@table(3, (0 * dm() + 0 * dq() + 3) + 1, (0 * dm() + 0 * dq() + 3) + 1, (0 * dm() + 0 * dq() + 3) + 1)
def t202(c: Nat, i: Nat, j: Nat, k: Nat) -> Real:
    return ((((((((real(1) if (2 == i and 1 == j) and 0 == k else 0) + (real(1) if (2 == i and 0 == j) and 1 == k else 0)) + (real(2) if (1 == i and 2 == j) and 0 == k else 0)) + (real(4) if (1 == i and 1 == j) and 1 == k else 0)) + (real(2) if (1 == i and 0 == j) and 2 == k else 0)) + (real(1) if (0 == i and 3 == j) and 0 == k else 0)) + (real(3) if (0 == i and 2 == j) and 1 == k else 0)) + (real(2) if (0 == i and 1 == j) and 2 == k else 0))
def u202(c: Nat, i: Nat, j: Nat, k: Nat) -> Real:
    return t202(c, i, j, k) if i + j + k <= (0 * dm() + 0 * dq() + 3) else 0
@table(3, (0 * dm() + 0 * dq() + 2) + 1, (0 * dm() + 0 * dq() + 2) + 1, (0 * dm() + 0 * dq() + 2) + 1)
def t203(c: Nat, i: Nat, j: Nat, k: Nat) -> Real:
    return ((((((((pa(c, 1) * pa(c, 3) ** 2)/real(4) if (2 == i and 0 == j) and 0 == k else 0) + ((pa(c, 1) * pa(c, 3) ** 2)/real(2) if (1 == i and 1 == j) and 0 == k else 0)) + ((pa(c, 1) * pa(c, 3) ** 2)/real(2) if (1 == i and 0 == j) and 1 == k else 0)) + ((pa(c, 0) * pa(c, 2) ** 2) if (0 == i and 2 == j) and 0 == k else 0)) + (real(2)*(pa(c, 0) * pa(c, 2) ** 2) if (0 == i and 1 == j) and 1 == k else 0)) + ((pa(c, 0) * pa(c, 2) ** 2) + (pa(c, 1) * pa(c, 3) ** 2)/real(4) if (0 == i and 0 == j) and 2 == k else 0)) + (-(real(dim) * (pa(c, 0) * pa(c, 2) + pa(c, 1) * pa(c, 3)) + pa(c, 4)) if (0 == i and 0 == j) and 0 == k else 0))
# Left out here: 177 repetitive lines, which define u203, t204, u204, t205, u205, t206, u206, t207, u207, t208, u208, t209 and more.

def deg0() -> Nat:
    return (1 * dm() + 0 * dq() + 2)
assert all(u2(c, i, j, 0) == u1(c, i, j, 0) for c in range(3) for i in range(deg0() + 1) for j in range(deg0() + 1))
def deg1() -> Nat:
    return (0 * dm() + 1 * dq() + 1)
assert all(u23(c, i, j, 0) == u18(c, i, j, 0) for c in range(3) for i in range(deg1() + 1) for j in range(deg1() + 1))
N0 = (0 * dm() + 2 * dq() + 8)
@table(spans(0), N0 + 1, N0 + 1, 2)
def lin0(q: Nat, j: Nat, r: Nat, flip: Nat) -> Real:
    return binom(span(0, q, 0), span(0, q, 1), j, r) if flip == 0 else binom(1 - span(0, q, 0), 1 - span(0, q, 1), j, r)
@table(spans(0), N0 + 1, N0 + 1, N0 + 1)
def two0(q: Nat, j: Nat, k: Nat, a: Nat) -> Real:
    return sum(lin0(q, j, b, 0) * lin0(q, k, a - b, 1) for b in range(a + 1)) if j + k <= N0 else 0
@table(N0 + 1, N0 + 1)
def pascal0(j: Nat, k: Nat) -> Real:
    return choose(j, k)
@table(spans(0), N0 + 1, N0 + 1, N0 + 1)
def bern0(q: Nat, r: Nat, j: Nat, k: Nat) -> Real:
    return sum(two0(q, j, k, a) * pascal0(N0 - j - k, r - a) for a in range(r + 1)) if j + k <= N0 else 0
@table(3, most(0, 0), N0 + 1, N0 + 1, N0 + 1)
def first0(c: Nat, e2: Nat, r2: Nat, i: Nat, l: Nat) -> Real:
    return sum(u238(c, i, j, l - j) * bern0(which(0, c, e2), r2, j, l - j) for j in range(l + 1))
def second0(c: Nat, e2: Nat, r2: Nat, q1: Nat, r1: Nat, p: Nat) -> Nat:
    @table(N0 + 1)
    def line(m: Nat) -> Real:
        return sum(first0(c, e2, r2, i, m - i) * bern0(q1, r1, i, m - i) for i in range(m + 1))
    return sum(0 if 0 <= sum(line(m) * bern0(which(0, p, e0), r0, m, N0 - m) for m in range(N0 + 1)) else 1 for e0 in range(cells(0, p)) for r0 in range(N0 + 1))
assert all(bp(0, p, 0) <= 0 and 1 <= bp(0, p, cells(0, p)) and all(
    span(0, which(0, p, e), 0) == bp(0, p, e) and span(0, which(0, p, e), 1) == bp(0, p, e + 1) and child(0, p, e) < most(0, 1) + 3
    for e in range(cells(0, p))) for p in range(most(0, 1) + 3))
assert all(second0(c, e2, r2, which(0, child(0, c, e2), e1), r1, child(0, child(0, c, e2), e1)) == 0 for c in range(3)
           for e2 in range(cells(0, c)) for r2 in range(N0 + 1) for e1 in range(cells(0, child(0, c, e2))) for r1 in range(N0 + 1))
# Left out here: 34 repetitive lines, which define lin1, two1, pascal1, bern1, first1, second1, nx, ny, n0, nr, nl, ax.

def ay0(r: Nat) -> Real: ...
def tl(t: Nat) -> Real: ...
def bxd(i: Nat, j: Nat, limb: Nat) -> Real: ...
def byd(i: Nat, j: Nat, limb: Nat) -> Real: ...
def core(i: Nat, j: Nat, k: Nat, limb: Nat) -> Real: ...
@table(nr())
def ay(r: Nat) -> Real:
    return ay0(r) if r < n0() else tl(0) * tl(1) ** (r - n0())
def tw(r: Nat) -> Real:
    return 0 if r < n0() else ay(r) ** 3 * exp(-tl(2) * ay(r))
assert all(0 < ax(i) for i in range(nx()))
assert all(0 < ay(r) for r in range(nr()))
@table(nr(), ny())
def V(r: Nat, j: Nat) -> Real:
    return (real(1) if r == j else 0) if j < n0() else tw(r) * (-ay(r)) ** (j - n0())
@table(nx(), nx())
def bx(i: Nat, j: Nat) -> Real:
    return sum(bxd(i, j, l) for l in range(nl()))
@table(ny() - 2, ny() - 2)
def bz(i: Nat, j: Nat) -> Real:
    return sum(byd(i, j, l) for l in range(nl()))
@table(ny() - 2, nx(), ny() - 2)
def core1(j: Nat, i: Nat, k: Nat) -> Real:
    return sum(bx(i, t) * (core(t, j, k, 0) + core(t, j, k, 1)) for t in range(nx()))
@table(nx(), ny() - 2, ny() - 2)
def core2(i: Nat, k: Nat, j: Nat) -> Real:
    return sum(bz(k, t) * core1(j, i, t) for t in range(ny() - 2))
@table(nx(), ny(), ny())
def C(i: Nat, j: Nat, k: Nat) -> Real:
    return 0 if ny() <= j + 2 or ny() <= k + 2 else sum(bz(j, t) * core2(i, k, t) for t in range(ny() - 2))
def Cx(i: Nat, j: Nat, k: Nat) -> Real:
    return -ax(i) * C(i, j, k)
def Cy(i: Nat, j: Nat, k: Nat) -> Real:
    return -ay(j) * C(i, j, k) if j < n0() else 0 if j == n0() else C(i, j - 1, k)
def Cz(i: Nat, j: Nat, k: Nat) -> Real:
    return -ay(k) * C(i, j, k) if k < n0() else 0 if k == n0() else C(i, j, k - 1)
def Cxx(i: Nat, j: Nat, k: Nat) -> Real:
    return -ax(i) * Cx(i, j, k)
def Cxy(i: Nat, j: Nat, k: Nat) -> Real:
    return -ax(i) * Cy(i, j, k)
def Cxz(i: Nat, j: Nat, k: Nat) -> Real:
    return -ax(i) * Cz(i, j, k)
def Cyy(i: Nat, j: Nat, k: Nat) -> Real:
    return -ay(j) * Cy(i, j, k) if j < n0() else 0 if j == n0() else Cy(i, j - 1, k)
def Cyz(i: Nat, j: Nat, k: Nat) -> Real:
    return -ay(j) * Cz(i, j, k) if j < n0() else 0 if j == n0() else Cz(i, j - 1, k)
def Czz(i: Nat, j: Nat, k: Nat) -> Real:
    return -ay(k) * Cz(i, j, k) if k < n0() else 0 if k == n0() else Cz(i, j, k - 1)
def res(e: Real, mu: Real, m: Nat, i: Nat, j: Nat, k: Nat) -> Real:
    return (
        (-e/real(2) - real(1)) * Cx(i, j, k) + (-e/real(2) - real(1)) * Cy(i, j, k) + (e/real(2) + real(1)) * Cz(i, j, k) + (-e) * C(i, j, k) + (mu) * Cx(i, k, j) + (mu) * Cz(i, k, j) + (-mu) * Cy(i, k, j) if m == 2 else
        (-e*mu - mu) * Cx(i, j, k) + (e*mu - e + mu - real(2)) * Cy(i, j, k) + (e*mu - e + mu) * Cz(i, j, k) + (e*kap - real(2)*e) * C(i, j, k) + (real(1)) * Cx(i, k, j) + (real(2)*mu - real(1)) * Cz(i, k, j) + (-real(1)) * Cy(i, k, j) if m == 4 else
        (-real(1)) * Cyy(i, j, k) + (real(2)*mu) * Cyz(i, j, k) + (-real(1)) * Czz(i, j, k) + (real(1)) * C(i, j, k) if m == 5 else
        (-e/real(2)) * Cx(i, j, k) + (e/real(2)) * Cy(i, j, k) + (-e/real(2)) * Cz(i, j, k) + (-e) * C(i, j, k) if m == 6 else
        (-real(1)) * Cyy(i, j, k) + (real(2)*mu) * Cyz(i, j, k) + (-real(1)) * Czz(i, j, k) + (real(1)) * C(i, j, k) if m == 7 else
        (-e*mu - mu) * Cx(i, j, k) + (e*mu - e + mu - real(2)) * Cy(i, j, k) + (e*mu - e + mu) * Cz(i, j, k) + (e*kap - real(2)*e) * C(i, j, k) + (real(1)) * Cx(i, k, j) + (real(2)*mu - real(1)) * Cz(i, k, j) + (-real(1)) * Cy(i, k, j) if m == 10 else
        (-real(1)) * Cxx(i, j, k) + (real(2) - real(2)*mu) * Cxz(i, j, k) + (real(2)*mu - real(2)) * Czz(i, j, k) + (real(1)) * C(i, j, k) if m == 11 else
        (-e*mu - mu) * Cx(i, j, k) + (e*mu - e + mu - real(2)) * Cy(i, j, k) + (e*mu - e + mu) * Cz(i, j, k) + (e*kap - real(2)*e) * C(i, j, k) + (real(1)) * Cx(i, k, j) + (real(2)*mu - real(1)) * Cz(i, k, j) + (-real(1)) * Cy(i, k, j) if m == 12 else
        (-real(2)*mu) * Cxx(i, j, k) + (real(2)*mu - real(2)) * Cyy(i, j, k) + (real(2)*mu - real(2)) * Czz(i, j, k) + (real(2)) * C(i, j, k) if m == 13 else
        (-real(1)) * Cxx(i, j, k) + (real(2) - real(2)*mu) * Cxy(i, j, k) + (real(2)*mu - real(2)) * Cyy(i, j, k) + (real(1)) * C(i, j, k) if m == 15 else
        (-e*mu + e - mu + real(1)) * Cx(i, j, k) + (e*mu - e + mu - real(1)) * Cy(i, j, k) + (e*mu - e + mu - real(1)) * Cz(i, j, k) + (e*kap) * C(i, j, k) + (real(1) - mu) * Cx(i, k, j) + (mu - real(1)) * Cz(i, k, j) + (mu - real(1)) * Cy(i, k, j) if m == 18 else
        (-real(1)) * Cxx(i, j, k) + (real(2) - real(2)*mu) * Cxz(i, j, k) + (real(2)*mu - real(2)) * Czz(i, j, k) + (real(1)) * C(i, j, k) if m == 19 else
        (-real(1)) * Cxx(i, j, k) + (real(2) - real(2)*mu) * Cxy(i, j, k) + (real(2)*mu - real(2)) * Cyy(i, j, k) + (real(1)) * C(i, j, k) if m == 21 else 0)
def mass(s: Nat) -> Real:
    return Mlo if s == 0 else Mhi
@table(2, 27, nx(), ny(), ny())
def rest(s: Nat, m: Nat, i: Nat, j: Nat, k: Nat) -> Real:
    return res(ee, mass(s) / (mass(s) + 1), m, i, j, k)
# Tensor 0 is the trial function, and tensors 1 and 2 are its residuals at Mlo and Mhi.
def ten(s: Nat, a: Nat, b: Nat, c: Nat, i: Nat, j: Nat, k: Nat) -> Real:
    return C(i, j, k) if s == 0 else rest(s - 1, 9 * a + 3 * b + c, i, j, k)
def sh(s: Nat, p: Nat, q: Nat, r: Nat, a: Nat, b: Nat, c: Nat, i: Nat, j: Nat, k: Nat) -> Real:
    return ten(s, a - p, b - q, c - r, i, j, k) if (p <= a and a < p + 3) and (q <= b and b < q + 3) and r <= c and c < r + 3 else 0
def frm(s: Nat, a: Nat, b: Nat, c: Nat, i: Nat, j: Nat, k: Nat) -> Real:
    return (sh(s, 2, 0, 0, a, b, c, i, j, k) + 2 * sh(s, 1, 1, 0, a, b, c, i, j, k) + sh(s, 0, 2, 0, a, b, c, i, j, k)
            - sh(s, 2, 0, 0, a, c, b, i, k, j) - sh(s, 1, 1, 0, a, c, b, i, k, j) - sh(s, 1, 0, 1, a, c, b, i, k, j) + sh(s, 0, 1, 1, a, c, b, i, k, j))
def rhs(t: Nat, a: Nat, b: Nat, c: Nat, i: Nat, j: Nat, k: Nat) -> Real:
    return sh(1, 0, 0, 0, a, b, c, i, j, k) if t == 3 else frm(t, a, b, c, i, j, k)
def mom(th: Real, p: Nat, l: Real) -> Real:
    return prod(th + q for q in range(p)) / exp(log(l) * (th + p))
gam1 = sqrt(pi) if dim == 2 else 1
gam2 = 1 if dim == 2 else sqrt(pi) / 2
def KK(tau: Real, u: Real, v: Real, p: Nat, l: Real) -> Real:
    h = (real(dim) - 3) / 2
    return gam1 * mom(h + 1, p, l + tau) + u / (h + 2 / 3) * mom(h + 2 / 3, p, l + tau) + v * gam2 * mom(h + 3 / 2, p, l + tau)
def contract(na: Nat, lo: Nat, hi: Nat, lo2: Nat, hi2: Nat, s: Nat, t: Nat, tau: Real, u: Real, v: Real) -> Real:
    @table(na + 4, nx(), nx())
    def Gx(p: Nat, i: Nat, j: Nat) -> Real:
        return KK(tau, u, v, p, ax(i) + ax(j))
    @table(na + 4, nr(), nr())
    def G0(p: Nat, q: Nat, r: Nat) -> Real:
        return KK(tau, u, v, p, ay(q) + ay(r))
    @table(na + 4, ny(), nr())
    def G1(p: Nat, i: Nat, q: Nat) -> Real:
        return sum(V(r, i) * G0(p, q, r) for r in range(nr()))
    @table(na + 4, ny(), ny())
    def Gy(p: Nat, i: Nat, j: Nat) -> Real:
        return sum(V(q, j) * G1(p, i, q) for q in range(nr()))
    def plane(k2: Nat) -> Real:
        @table(na, na, ny(), nx(), 5)
        def A0(a: Nat, b: Nat, j: Nat, i: Nat, c2: Nat) -> Real:
            return sum(sum((C(i, j, k) if s == 0 else rest(s - 1, 9 * a + 3 * b + c, i, j, k)) * Gy(c + c2, k2, k) for k in range(ny()))
                       if lo <= a + b + c and a + b + c <= hi else 0 for c in range(na))
        @table(5, na, ny(), 5, nx())
        def A1(c2: Nat, b: Nat, j: Nat, a2: Nat, i2: Nat) -> Real:
            return sum(A0(a, b, j, i, c2) * Gx(a + a2, i2, i) for a in range(na) for i in range(nx())) if a2 + c2 <= hi2 else 0
        return sum(sum(rhs(t, a2, b2, c2, i2, j2, k2) * sum(A1(c2, b, j, a2, i2) * Gy(b + b2, j2, j) for b in range(na) for j in range(ny()))
                       for i2 in range(nx()) for j2 in range(ny())) if lo2 <= a2 + b2 + c2 and a2 + b2 + c2 <= hi2 else 0
                   for b2 in range(5) for a2 in range(5) for c2 in range(5))
    return sum(plane(k2) for k2 in range(ny()))

# The measure has a factor s^((dim-3)/2), which qs approximates. In three dimensions qs is exactly 1.
def nq() -> Nat: ...
def ng() -> Nat: ...
def wq(m: Nat) -> Real: ...
def tq(m: Nat) -> Real: ...
def delta() -> Real: ...
def lam() -> Real: ...
def wa() -> Real: ...
def wb() -> Real: ...
def wc() -> Real: ...
def wd() -> Real: ...
def qs(s: Real) -> Real:
    return sum(wq(m) * exp(-tq(m) * s) for m in range(nq()))
def sg(i: Nat) -> Real:
    return 3 * wa() ** 3 * ((i + 1) / (ng() + 1 - i)) ** 2
@table(ng() + 1)
def qv(i: Nat) -> Real:
    return qs(sg(i))
def tol(i: Nat) -> Real:
    return delta() * (1 + 3 * wa() ** 3 / sg(i))
assert 0 <= delta() and 0 < lam() and 0 <= wa() and 0 <= wb() and 0 < wc() and 0 <= wd()
assert all(0 <= wq(m) and 0 <= tq(m) for m in range(nq()))
assert dim == 2 or (nq() == 1 and wq(0) == 1 and tq(0) == 0 and dl() == 0 and wc() == 1 and s0() <= 3 * wa() ** 3)
assert dim == 3 or (0 < wd() and bD() * dl() <= wc() * wb()
                    and (1 + bD() * dl() * s0()) ** 2 / (4 * wc()) + s0() ** 2 / (4 * wd()) <= wc() * (3 * wa() ** 3)
                    and (0 < sg(0) and 0 < sg(ng()) and sqrt(sg(0)) <= delta() * (3 * wa() ** 3) and qs(0) <= tol(0)
                         and 1 / sqrt(sg(ng())) <= delta() and qv(ng()) <= delta())
                    and all(0 < sg(i) and 1 / sqrt(sg(i)) - qv(i + 1) <= tol(i + 1) and qv(i) - 1 / sqrt(sg(i + 1)) <= tol(i + 1) for i in range(ng())))
def energy(s: Nat) -> Real:
    return sum(wq(m) * contract(1, 0, 0, 4, 5, 0, s, tq(m), 0, 0) for m in range(nq()))
def error(s: Nat) -> Real:
    return 0 if delta() == 0 else delta() * ((lam() * contract(1, 0, 0, 2, 2, 0, 0, 0, wa(), 0) + contract(3, 2, 3, 4, 5, s, s, 0, wa(), 0) / lam()) / 2)
variance = (wc() * contract(3, 2, 3, 4, 5, 1, 1, 0, wa(), wb()) + (0 if wd() == 0 else wd() * (2 * contract(3, 2, 3, 2, 3, 1, 3, 0, 0, 0)))) / pa(1, 5)
assert show(variance) + show(error(1)) < show(energy(1))
assert show(energy(2)) + show(error(2)) < 0
```

The certificate's arrays, by value or by size: dm = 12; dq = 9; dl = 0; cx = 0.125; cr = 0.25; bD = 0.25; s0 = 0.125; gmu = [0.0, 0.80799800157547, 0.8079982399940491]; par: 2 × 6; fld: 3 × 3 × 15 × 15 × 15 × 3; cut: 2 × 11 × 11 × 11 × 3; cells: 2 × 400; which: 2 × 400 × 40; child: 2 × 400 × 40; spans = [20, 49]; most = [[2, 15], [7, 89]]; bp: 2 × 400 × 41; span: 2 × 400 × 2; nx = 50; ny = 100; n0 = 74; nr = 438; nl = 5; ax: 50; ay0: 74; tl = [3.909090909090909, 0.90625, 44.0]; bxd: 50 × 50 × 5; byd: 98 × 98 × 5; core: 50 × 98 × 98 × 2; nq = 1; ng = 0; wq = [1.0]; tq = [0.0]; delta = 0.0; lam = 1.0; wa = 0.3466809838559545; wb = 0.0; wc = 1.0; wd = 0.0.

The calls to `show` printed:

```text
[9.775194599049805638826509e-26 +/- 1.18e-51]
0
[8.286796954454722442955531e-26 +/- 3.33e-48]
0
[-1.685084905571171068871154e-27 +/- 2.12e-52]
```

## Proof

Comments that start with `-->` or `/->` are Lean's own output: what is new in the first goal and its hypotheses before the next tactic, apart from very long entries. In them, … is a subterm that hasn't changed since that goal or hypothesis was last shown.

```lean
namespace Tr
open MeasureTheory Filter Topology Set
open scoped RealInnerProductSpace ENNReal NNReal
set_option maxHeartbeats 400000
noncomputable section

/-! ## Jacobi coordinates, function classes and integration by parts -/
@[irreducible] def dd : ℕ := dimension
lemma dd_eq : dd = dimension := by unfold dd; /-> ⊢ dimension = dimension -/ rfl
lemma dd23 : dd = 2 ∨ dd = 3 := by rw [dd_eq]; /-> ⊢ dimension = 2 ∨ dimension = 3 -/ decide
lemma dd2 : 2 ≤ dd := by have := dd23; /-> this : dd = 2 ∨ dd = 3 -/ omega
instance : NeZero dd := ⟨by have := dd2; /-> this : 2 ≤ dd  ⊢ dd ≠ 0 -/ omega⟩
abbrev E := EuclideanSpace ℝ (Fin dd)
abbrev XX := E × E
instance haarXX : (volume : Measure XX).IsAddHaarMeasure := Measure.prod.instIsAddHaarMeasure _ _

def lin (p q : ℝ) : XX →L[ℝ] E := p • ContinuousLinearMap.fst ℝ E E + q • ContinuousLinearMap.snd ℝ E E
lemma lin_apply (p q : ℝ) (X : XX) : lin p q X = p • X.1 + q • X.2 := rfl
def pp : Fin 3 → ℝ := ![1/2, -1/2, 1]
def qq : Fin 3 → ℝ := ![1, 1, 0]
def vec (i : Fin 3) : XX →L[ℝ] E := lin (pp i) (qq i)
def rr (i : Fin 3) (X : XX) : ℝ := ‖vec i X‖
lemma vec2 (X : XX) : vec 2 X = vec 0 X - vec 1 X := by
  simp [vec, pp, qq, lin_apply]; /-> ⊢ X.1 = 2⁻¹ • X.1 - (-1 / 2) • X.1 -/ module
@[fun_prop] lemma rr_cont (i : Fin 3) : Continuous (rr i) := (vec i).continuous.norm
lemma rr_nn (i : Fin 3) (X : XX) : 0 ≤ rr i X := norm_nonneg _
lemma vec_inner (i j : Fin 3) (X : XX) : ⟪vec i X, vec j X⟫ =
    pp i * pp j * ‖X.1‖^2 + (pp i * qq j + qq i * pp j) * ⟪X.1, X.2⟫ + qq i * qq j * ‖X.2‖^2 := by
  simp only [vec, lin_apply, inner_add_left, inner_add_right, real_inner_smul_left, real_inner_smul_right,
    real_inner_self_eq_norm_sq, real_inner_comm X.1 X.2]; /-> ⊢ pp j * (pp i * ‖X.1‖ ^ 2) + pp j * (qq i * ⟪X.1, X.2⟫) + (qq j * (pp i * ⟪X.1, X.2⟫) + qq j * (qq i * ‖X.2‖ ^ 2)) = … -/ ring
lemma rr_sq (i : Fin 3) (X : XX) : rr i X ^ 2 = ⟪vec i X, vec i X⟫ := (real_inner_self_eq_norm_sq _).symm
lemma rr_diff (X : XX) : rr 0 X ^ 2 - rr 1 X ^ 2 = 2 * ⟪X.1, X.2⟫ := by
  simp only [rr_sq, vec_inner]; simp [pp, qq]; /-> ⊢ 2⁻¹ * 2⁻¹ * ‖X.1‖ ^ 2 + (2⁻¹ + 2⁻¹) * ⟪X.1, X.2⟫ - (-1 / 2 * (-1 / 2) * ‖X.1‖ ^ 2 + -⟪X.1, X.2⟫) = 2 * ⟪X.1, X.2⟫ -/ ring
lemma tri (X : XX) : rr 2 X ≤ rr 0 X + rr 1 X ∧ |rr 0 X - rr 1 X| ≤ rr 2 X := by
  simp only [rr, vec2]; /-> ⊢ ‖(vec 0) X - (vec 1) X‖ ≤ ‖(vec 0) X‖ + ‖(vec 1) X‖ ∧ |‖(vec 0) X‖ - ‖(vec 1) X‖| ≤ ‖(vec 0) X - (vec 1) X‖ -/ exact ⟨norm_sub_le _ _, abs_norm_sub_norm_le _ _⟩
def U : Set XX := {X | (∀ i, vec i X ≠ 0) ∧ rr 0 X ≠ rr 1 X}
lemma rr_pos {X : XX} (h : X ∈ U) (i : Fin 3) : 0 < rr i X := norm_pos_iff.2 (h.1 i)
lemma memU {X : XX} (h : ∀ i, vec i X ≠ 0) (h2 : ⟪X.1, X.2⟫ ≠ 0) : X ∈ U :=
  ⟨h, fun e => h2 (by have := rr_diff X; rw [e] at this; /-> this : rr 1 X ^ 2 - rr 1 X ^ 2 = 2 * ⟪X.1, X.2⟫  ⊢ ⟪X.1, X.2⟫ = 0 -/ linarith)⟩
def sw (X : XX) : XX := (-X.1, X.2)
lemma vec_sw (X : XX) : vec 0 (sw X) = vec 1 X ∧ vec 1 (sw X) = vec 0 X := by
  constructor <;> simp [vec, pp, qq, lin_apply, sw] <;> module
lemma rr_sw (X : XX) : rr 0 (sw X) = rr 1 X ∧ rr 1 (sw X) = rr 0 X ∧ rr 2 (sw X) = rr 2 X := by
  simp only [rr, vec2, vec_sw, true_and]; /-> ⊢ ‖(vec 1) X - (vec 0) X‖ = ‖(vec 0) X - (vec 1) X‖ -/ exact norm_sub_rev _ _
def swE : XX ≃ᵐ XX := (MeasurableEquiv.neg E).prodCongr (MeasurableEquiv.refl E)
lemma sw_mp : MeasurePreserving swE := (Measure.measurePreserving_neg (volume : Measure E)).prod (MeasurePreserving.id volume)
lemma int_sw (f : XX → ℝ) : ∫ X, f (sw X) = ∫ X, f X := sw_mp.integral_comp' f

lemma haar_equiv {F G : Type} [NormedAddCommGroup F] [NormedSpace ℝ F] [MeasurableSpace F] [BorelSpace F]
    [NormedAddCommGroup G] [NormedSpace ℝ G] [MeasurableSpace G] [BorelSpace G] [FiniteDimensional ℝ G]
    (μ : Measure F) (ν : Measure G) [μ.IsAddHaarMeasure] [ν.IsAddHaarMeasure] (L : F ≃L[ℝ] G) :
    ∃ c : ℝ, 0 < c ∧ ∀ f : G → ℝ, (∫ x, f (L x) ∂μ = c * ∫ y, f y ∂ν) ∧ (Integrable f ν → Integrable (fun x => f (L x)) μ) := by
  have h := Measure.isAddLeftInvariant_eq_smul (μ.map L) ν
  --> h : Measure.map (⇑L) μ = (Measure.map (⇑L) μ).addHaarScalarFactor ν • ν
  have he : MeasurableEmbedding L := L.toHomeomorph.measurableEmbedding
  have hp := Measure.addHaarScalarFactor_pos_of_isAddHaarMeasure (μ.map L) ν
  --> hp : 0 < (Measure.map (⇑L) μ).addHaarScalarFactor ν
  generalize (μ.map L).addHaarScalarFactor ν = c at h hp
  --> c : ℝ≥0;  h : Measure.map (⇑L) μ = c • ν;  hp : 0 < c
  refine ⟨c, hp, fun f => ⟨?_, fun hf => he.integrable_map_iff.1 ?_⟩⟩
  --> f : G → ℝ  ⊢ ∫ (x : F), f (L x) ∂μ = ↑c * ∫ (y : G), f y ∂ν
  · rw [← he.integral_map, h, integral_smul_nnreal_measure]; /-> ⊢ c • ∫ (x : G), f x ∂ν = ↑c * ∫ (y : G), f y ∂ν -/ rfl
  --> f : G → ℝ;  hf : Integrable f ν  ⊢ Integrable f (Measure.map (⇑L) μ)
  · rw [h]; /-> ⊢ Integrable f (c • ν) -/ exact hf.smul_measure_nnreal

lemma vec_equiv (i : Fin 3) : ∃ L : XX ≃L[ℝ] XX, ∀ X, (L X).1 = vec i X := by
  have h : pp i ^ 2 + qq i ^ 2 ≠ 0 := by fin_cases i <;> norm_num [pp, qq]
  let L : XX →L[ℝ] XX := (vec i).prod (lin (qq i) (-pp i))
  have h2 : ∀ X, L (L X) = (pp i ^ 2 + qq i ^ 2) • X := fun X => by
    --> X : XX  ⊢ L (L X) = (pp i ^ 2 + qq i ^ 2) • X
    apply Prod.ext <;> simp [L, vec, lin_apply] <;> module
  exact ⟨(LinearEquiv.ofInjectiveEndo L.toLinearMap fun X Y e =>
    smul_right_injective XX h (by simp only [← h2]; exact congrArg L e)).toContinuousLinearEquiv, fun _ => rfl⟩

lemma ae_line (v : XX) : ∀ᵐ X : XX, ∀ i, ∀ t : ℝ, vec i (X + t • v) ≠ 0 := by
  rw [ae_all_iff]; intro i
  --> i : Fin 3  ⊢ ∀ᵐ (a : XX), ∀ (t : ℝ), (vec i) (a + t • v) ≠ 0
  obtain ⟨L, hL⟩ := vec_equiv i
  --> L : XX ≃L[ℝ] XX;  hL : ∀ (X : XX), (L X).1 = (vec i) X
  have := Measure.addHaar_submodule (volume : Measure XX) ((ℝ ∙ vec i v).comap (vec i).toLinearMap) (by
    --> ⊢ Submodule.comap (↑(vec i)) (ℝ ∙ (vec i) v) ≠ ⊤
    intro h
    --> h : Submodule.comap (↑(vec i)) (ℝ ∙ (vec i) v) = ⊤  ⊢ False
    have h1 : Module.finrank ℝ E ≤ 1 := finrank_le_one (vec i v) fun w => by
      --> w : E  ⊢ ∃ c, c • (vec i) v = w
      have := Submodule.eq_top_iff'.1 h (L.symm (w, 0))
      --> this : L.symm (w, 0) ∈ Submodule.comap (↑(vec i)) (ℝ ∙ (vec i) v)
      simpa [Submodule.mem_span_singleton, ← hL] using this
    have := dd2; simp at h1; /-> this : 2 ≤ dd;  h1 : dd ≤ 1 -/ omega)
  --> this : volume ↑(Submodule.comap (↑(vec i)) (ℝ ∙ (vec i) v)) = 0
  filter_upwards [measure_eq_zero_iff_ae_notMem.1 this] with X hX t ht
  --> X : XX;  hX : X ∉ ↑(Submodule.comap (↑(vec i)) (ℝ ∙ (vec i) v));  t : ℝ;  ht : (vec i) (X + t • v) = 0
  --> ⊢ False
  refine hX (Submodule.mem_span_singleton.2 ⟨-t, ?_⟩)
  --> ⊢ -t • (vec i) v = ↑(vec i) X
  rw [map_add, map_smul] at ht
  --> ht : (vec i) X + t • (vec i) v = 0
  simpa using (eq_neg_of_add_eq_zero_left ht).symm

lemma ae_inner : ∀ᵐ X : XX, ⟪X.1, X.2⟫ ≠ 0 := by
  refine (Measure.ae_prod_iff_ae_ae (isOpen_ne_fun (by fun_prop) continuous_const).measurableSet).2 ?_
  --> ⊢ ∀ᵐ (x : E) (y : E), ⟪(x, y).1, (x, y).2⟫ ≠ 0
  filter_upwards [(volume : Measure E).ae_ne 0] with R hR
  --> R : E;  hR : R ≠ 0  ⊢ ∀ᵐ (y : E), ⟪R, y⟫ ≠ 0
  have := Measure.addHaar_submodule (volume : Measure E) (ℝ ∙ R)ᗮ (by simpa using hR)
  --> this : volume ↑(ℝ ∙ R)ᗮ = 0
  filter_upwards [measure_eq_zero_iff_ae_notMem.1 this] with r hr h
  --> r : E;  hr : r ∉ ↑(ℝ ∙ R)ᗮ;  h : ⟪R, r⟫ = 0  ⊢ False
  exact hr (Submodule.mem_orthogonal_singleton_iff_inner_right.2 h)
lemma aeU : ∀ᵐ X : XX, X ∈ U := by
  filter_upwards [ae_line 0, ae_inner] with X h1 h2
  --> X : XX;  h1 : ∀ (i : Fin 3) (t : ℝ), (vec i) (X + t • 0) ≠ 0;  h2 : ⟪X.1, X.2⟫ ≠ 0
  exact memU (fun i => by simpa using h1 i 0) h2

def Null (f : XX → ℝ) : Prop := Integrable f ∧ ∫ X, f X = 0
lemma Null.congr {f g : XX → ℝ} (h : Null f) (e : ∀ X ∈ U, f X = g X) : Null g :=
  ⟨h.1.congr (aeU.mono e), (integral_congr_ae (aeU.mono e)).symm.trans h.2⟩
lemma Null.add {f g : XX → ℝ} (h : Null f) (k : Null g) : Null fun X => f X + g X :=
  ⟨h.1.add k.1, by rw [integral_add h.1 k.1, h.2, k.2, add_zero]⟩
lemma Null.smul {f : XX → ℝ} (h : Null f) (c : ℝ) : Null fun X => c * f X :=
  ⟨h.1.const_mul c, by rw [integral_const_mul, h.2, mul_zero]⟩
lemma sum_closed {α ι : Type} (P : (α → ℝ) → Prop) (h0 : P fun _ => 0) (ha : ∀ f g, P f → P g → P fun X => f X + g X)
    (s : Finset ι) (f : ι → α → ℝ) (h : ∀ i ∈ s, P (f i)) : P fun X => ∑ i ∈ s, f i X := by
  rw [← Finset.sum_fn]; /-> ⊢ P (∑ c ∈ s, f c) -/ exact Finset.sum_induction f P ha h0 h
lemma Null.sum {ι : Type} {s : Finset ι} {f : ι → XX → ℝ} (h : ∀ i ∈ s, Null (f i)) : Null fun X => ∑ i ∈ s, f i X :=
  sum_closed Null (by simp [Null]) (fun _ _ => Null.add) s f h

lemma ibp {f f' : XX → ℝ} (v : XX) (hf : Integrable f) (hf' : Integrable f') (hm : Measurable f')
    (hc : ∀ X, (∀ i, vec i X ≠ 0) → ContinuousAt f X)
    (hd : ∀ X ∈ U, ∃ F : XX →L[ℝ] ℝ, HasFDerivAt f F X ∧ F v = f' X) : Null f' := by
  refine ⟨hf', ?_⟩
  --> ⊢ ∫ (X : XX), f' X = 0
  have hI : Integrable (fun p : XX × ℝ => f' (p.1 + p.2 • v)) (volume.prod (volume.restrict (Ioc 0 1))) := by
    refine (integrable_prod_iff' (hm.comp (by fun_prop)).aestronglyMeasurable).2 ⟨.of_forall fun t => hf'.comp_add_right (t • v), ?_⟩
    --> ⊢ Integrable (fun y => ∫ (x : XX), ‖(f' ∘ fun p => p.1 + p.2 • v) (x, y)‖) (volume.restrict (Ioc 0 1))
    simp only [Function.comp, integral_add_right_eq_self (fun X => ‖f' X‖)]
    --> ⊢ Integrable (fun y => ∫ (x : XX), ‖f' x‖ ∂volume) (volume.restrict (Ioc 0 1))
    exact integrable_const _
  have h1 : ∀ᵐ X : XX, ∫ t in Ioc (0:ℝ) 1, f' (X + t • v) = f (X + v) - f X := by
    filter_upwards [hI.prod_right_ae, ae_line v, ae_inner] with X h1 h2 h3
    --> X : XX;  h1 : Integrable (fun y => f' (X + y • v)) (volume.restrict (Ioc 0 1))
    --> h2 : ∀ (i : Fin 3) (t : ℝ), (vec i) (X + t • v) ≠ 0;  h3 : ⟪X.1, X.2⟫ ≠ 0
    let P : Polynomial ℝ := .C ⟪X.1, X.2⟫ + .C (⟪v.1, X.2⟫ + ⟪X.1, v.2⟫) * .X + .C ⟪v.1, v.2⟫ * .X ^ 2
    have hP : P ≠ 0 := fun e => h3 (by simpa [P] using congrArg (Polynomial.eval 0) e)
    have := integral_eq_of_hasDerivAt_off_countable_of_le (fun t : ℝ => f (X + t • v)) (fun t => f' (X + t • v)) zero_le_one
      (Polynomial.finite_setOf_isRoot hP).countable
      (fun t _ => ((hc _ fun i => h2 i t).comp (f := fun t : ℝ => X + t • v) (by fun_prop)).continuousWithinAt)
      (fun t ht => by
        --> t : ℝ;  ht : t ∈ Ioo 0 1 \ {x | P.IsRoot x}  ⊢ HasDerivAt (fun t => f (X + t • v)) (f' (X + t • v)) t
        obtain ⟨F, hF, e⟩ := hd (X + t • v) (memU (fun i => h2 i t) fun e => ht.2 (by
          --> e : ⟪(X + t • v).1, (X + t • v).2⟫ = 0  ⊢ t ∈ {x | P.IsRoot x}
          simp [inner_add_left, inner_add_right, real_inner_smul_left, real_inner_smul_right] at e
          --> e : ⟪X.1, X.2⟫ + t * ⟪v.1, X.2⟫ + (t * ⟪X.1, v.2⟫ + t * (t * ⟪v.1, v.2⟫)) = 0
          simp [P]; /-> ⊢ ⟪X.1, X.2⟫ + (⟪v.1, X.2⟫ + ⟪X.1, v.2⟫) * t + ⟪v.1, v.2⟫ * t ^ 2 = 0 -/ linarith))
        --> F : XX →L[ℝ] ℝ;  hF : HasFDerivAt f F (X + t • v);  e : F v = f' (X + t • v)
        have := hF.comp_hasDerivAt t (((hasDerivAt_id t).smul_const v).const_add X)
        --> this : HasDerivAt (f ∘ fun x => X + id x • v) (F (1 • v)) t
        rw [one_smul, e] at this; /-> this : HasDerivAt (f ∘ fun x => X + id x • v) (f' (X + t • v)) t -/ exact this)
      ((intervalIntegrable_iff_integrableOn_Ioc_of_le zero_le_one).2 h1)
    --> this : ∫ (x : ℝ) in 0..1, f' (X + x • v) = f (X + 1 • v) - f (X + 0 • v)
    simpa [intervalIntegral.integral_of_le] using this
  have h2 := integral_integral_swap (f := fun (X : XX) (t : ℝ) => f' (X + t • v)) hI
  --> h2 : ∫ (x : XX), ∫ (y : ℝ) in Ioc 0 1, f' (x + y • v) ∂volume ∂volume = ∫ (y : ℝ) in Ioc 0 1, ∫ (x : XX), f' (x + y • v) ∂volume ∂volume
  rw [integral_congr_ae h1, integral_sub (hf.comp_add_right v) hf] at h2
  --> h2 : (∫ (a : XX), f (a + v)) - ∫ (a : XX), f a = ∫ (y : ℝ) in Ioc 0 1, ∫ (x : XX), f' (x + y • v) ∂volume ∂volume
  simpa [integral_add_right_eq_self] using h2.symm

/-- Polynomially bounded (`b = 0`) or exponentially decaying (`b = 1`). -/
def Tm (b : ℕ) (f : XX → ℝ) : Prop := Measurable f ∧ ∃ (C : ℝ) (n : ℕ) (δ : ℝ), 0 ≤ C ∧ 0 < δ ∧
  ∀ X ∈ U, |f X| ≤ C * (1 + ‖X‖) ^ n * Real.exp (-(b * δ * ‖X‖))
section
variable {b : ℕ} {f g : XX → ℝ}
lemma Tm.mono (h : Tm b f) (hm : Measurable g) (e : ∀ X ∈ U, |g X| ≤ |f X|) : Tm b g := by
  obtain ⟨_, C, n, δ, hC, hδ, h⟩ := h
  --> left✝ : Measurable f;  C : ℝ;  n : ℕ;  δ : ℝ;  hC : 0 ≤ C;  hδ : 0 < δ
  --> h : ∀ X ∈ U, |f X| ≤ C * (1 + ‖X‖) ^ n * Real.exp (-(↑b * δ * ‖X‖))
  exact ⟨hm, C, n, δ, hC, hδ, fun X hX => (e X hX).trans (h X hX)⟩
lemma Tm.const (c : ℝ) : Tm 0 fun _ => c := ⟨measurable_const, |c|, 0, 1, abs_nonneg _, one_pos, by simp⟩
lemma Tm.zero : Tm b fun _ => 0 := ⟨measurable_const, 0, 0, 1, le_rfl, one_pos, by simp⟩
lemma Tm.add (h : Tm b f) (k : Tm b g) : Tm b fun X => f X + g X := by
  obtain ⟨m, C, n, δ, hC, hδ, h⟩ := h
  --> m : Measurable f;  C : ℝ;  n : ℕ;  δ : ℝ;  hC : 0 ≤ C;  hδ : 0 < δ
  --> h : ∀ X ∈ U, |f X| ≤ C * (1 + ‖X‖) ^ n * Real.exp (-(↑b * δ * ‖X‖))
  obtain ⟨m', C', n', δ', hC', hδ', k⟩ := k
  --> m' : Measurable g;  C' : ℝ;  n' : ℕ;  δ' : ℝ;  hC' : 0 ≤ C';  hδ' : 0 < δ'
  --> k : ∀ X ∈ U, |g X| ≤ C' * (1 + ‖X‖) ^ n' * Real.exp (-(↑b * δ' * ‖X‖))
  refine ⟨m.add m', C + C', n + n', min δ δ', by positivity, by positivity, fun X hX => (abs_add_le _ _).trans ?_⟩
  --> X : XX;  hX : X ∈ U
  --> ⊢ |f X| + |g X| ≤ (C + C') * (1 + ‖X‖) ^ (n + n') * Real.exp (-(↑b * min δ δ' * ‖X‖))
  have : 1 ≤ 1 + ‖X‖ := by simp
  rw [add_mul, add_mul]
  --> ⊢ |f X| + |g X| ≤ C * (1 + ‖X‖) ^ (n + n') * Real.exp (-(↑b * min δ δ' * ‖X‖)) + C' * (1 + ‖X‖) ^ (n + n') * Real.exp (-(↑b * min δ δ' * ‖X‖))
  refine add_le_add ((h X hX).trans ?_) ((k X hX).trans ?_) <;> gcongr <;> first | assumption | simp
lemma Tm.mul (h : Tm 0 f) (k : Tm b g) : Tm b fun X => f X * g X := by
  obtain ⟨m, C, n, δ, hC, hδ, h⟩ := h
  --> m : Measurable f;  C : ℝ;  n : ℕ;  δ : ℝ;  hC : 0 ≤ C;  hδ : 0 < δ
  --> h : ∀ X ∈ U, |f X| ≤ C * (1 + ‖X‖) ^ n * Real.exp (-(↑0 * δ * ‖X‖))
  obtain ⟨m', C', n', δ', hC', hδ', k⟩ := k
  --> m' : Measurable g;  C' : ℝ;  n' : ℕ;  δ' : ℝ;  hC' : 0 ≤ C';  hδ' : 0 < δ'
  --> k : ∀ X ∈ U, |g X| ≤ C' * (1 + ‖X‖) ^ n' * Real.exp (-(↑b * δ' * ‖X‖))
  refine ⟨m.mul m', C * C', n + n', δ', by positivity, hδ', fun X hX => ?_⟩
  --> X : XX;  hX : X ∈ U
  --> ⊢ |(fun X => f X * g X) X| ≤ C * C' * (1 + ‖X‖) ^ (n + n') * Real.exp (-(↑b * δ' * ‖X‖))
  rw [abs_mul]
  --> ⊢ |f X| * |g X| ≤ C * C' * (1 + ‖X‖) ^ (n + n') * Real.exp (-(↑b * δ' * ‖X‖))
  refine (mul_le_mul (h X hX) (k X hX) (abs_nonneg _) (by positivity)).trans (le_of_eq ?_)
  --> ⊢ C * (1 + ‖X‖) ^ n * Real.exp (-(↑0 * δ * ‖X‖)) * (C' * (1 + ‖X‖) ^ n' * Real.exp (-(↑b * δ' * ‖X‖))) = …
  simp; /-> ⊢ C * (1 + ‖X‖) ^ n * … = … -/ ring
lemma Tm.weak (h : Tm b f) : Tm 0 f := by
  obtain ⟨m, C, n, δ, hC, hδ, h⟩ := h
  --> m : Measurable f;  C : ℝ;  n : ℕ;  δ : ℝ;  hC : 0 ≤ C;  hδ : 0 < δ
  --> h : ∀ X ∈ U, |f X| ≤ C * (1 + ‖X‖) ^ n * Real.exp (-(↑b * δ * ‖X‖))
  refine ⟨m, C, n, δ, hC, hδ, fun X hX => (h X hX).trans ?_⟩
  --> X : XX;  hX : X ∈ U
  --> ⊢ C * (1 + ‖X‖) ^ n * Real.exp (-(↑b * δ * ‖X‖)) ≤ C * (1 + ‖X‖) ^ n * Real.exp (-(↑0 * δ * ‖X‖))
  gcongr; /-> ⊢ 0 ≤ b -/ simp
lemma Tm.smul (h : Tm b f) (c : ℝ) : Tm b fun X => c * f X := (Tm.const c).mul h
lemma Tm.sum {ι : Type} {s : Finset ι} {f : ι → XX → ℝ} (h : ∀ i ∈ s, Tm b (f i)) : Tm b fun X => ∑ i ∈ s, f i X :=
  sum_closed (Tm b) .zero (fun _ _ => Tm.add) s f h
lemma Tm.linear (hm : Measurable f) {C : ℝ} (hC : 0 ≤ C) (h : ∀ X, |f X| ≤ C * ‖X‖) : Tm 0 f :=
  ⟨hm, C, 1, 1, hC, one_pos, fun X _ => by have := h X; simp; /-> this : |f X| ≤ C * ‖X‖  ⊢ |f X| ≤ C * (1 + ‖X‖) -/ linarith⟩
lemma Tm.exp (hm : Measurable f) {δ C : ℝ} (hδ : 0 < δ) (h : ∀ X, f X ≤ C - δ * ‖X‖) : Tm 1 fun X => Real.exp (f X) :=
  ⟨hm.exp, Real.exp C, 0, δ, by positivity, hδ, fun X _ => by have := h X; simp [← Real.exp_add]; /-> this : f X ≤ C - δ * ‖X‖  ⊢ f X + δ * ‖X‖ ≤ C -/ linarith⟩
lemma Tm.decay (h : Tm 1 f) : ∃ C δ : ℝ, 0 ≤ C ∧ 0 < δ ∧ ∀ X ∈ U, |f X| ≤ C * Real.exp (-(δ * ‖X‖)) := by
  obtain ⟨m, C, n, δ, hC, hδ, h⟩ := h
  --> m : Measurable f;  C : ℝ;  n : ℕ;  δ : ℝ;  hC : 0 ≤ C;  hδ : 0 < δ
  --> h : ∀ X ∈ U, |f X| ≤ C * (1 + ‖X‖) ^ n * Real.exp (-(↑1 * δ * ‖X‖))
  refine ⟨C * (n.factorial / (δ/2)^n * Real.exp (δ/2)), δ/2, by positivity, by positivity, fun X hX => (h X hX).trans ?_⟩
  --> X : XX;  hX : X ∈ U
  --> ⊢ C * (1 + ‖X‖) ^ n * Real.exp (-(↑1 * δ * ‖X‖)) ≤ C * (↑n.factorial / (δ / 2) ^ n * Real.exp (δ / 2)) * Real.exp (-(δ / 2 * ‖X‖))
  have h1 := Real.pow_div_factorial_le_exp (δ/2 * (1 + ‖X‖)) (by positivity) n
  --> h1 : (δ / 2 * (1 + ‖X‖)) ^ n / ↑n.factorial ≤ Real.exp (δ / 2 * (1 + ‖X‖))
  calc _ = C * (n.factorial / (δ/2)^n) * ((δ/2 * (1 + ‖X‖))^n / n.factorial * Real.exp (-(δ * ‖X‖))) := by
        rw [mul_pow, Nat.cast_one, one_mul]; /-> ⊢ C * (1 + ‖X‖) ^ n * Real.exp (-(δ * ‖X‖)) = C * (↑n.factorial / (δ / 2) ^ n) * ((δ / 2) ^ n * (1 + ‖X‖) ^ n / ↑n.factorial * Real.exp (-(δ * ‖X‖))) -/ field_simp
    _ ≤ C * (n.factorial / (δ/2)^n) * (Real.exp (δ/2 * (1 + ‖X‖)) * Real.exp (-(δ * ‖X‖))) := by gcongr
    _ = _ := by simp only [mul_assoc, ← Real.exp_add]; congr 3; /-> ⊢ δ / 2 * (1 + ‖X‖) + -(δ * ‖X‖) = δ / 2 + -(δ / 2 * ‖X‖) -/ ring
lemma int_radial {δ : ℝ} (hδ : 0 < δ) {k : ℕ} (hk : k ≤ 1) : Integrable fun x : E => Real.exp (-(δ * ‖x‖)) / ‖x‖ ^ k := by
  rw [integrable_fun_norm_addHaar volume (f := fun t => Real.exp (-(δ * t)) / t ^ k)]
  --> ⊢ IntegrableOn (fun y => y ^ (Module.finrank ℝ E - 1) • (Real.exp (-(δ * y)) / y ^ k)) (Ioi 0) volume
  refine (integrableOn_rpow_mul_exp_neg_mul_rpow (s := (dd - 1 - k : ℕ)) (p := 1) (neg_one_lt_zero.trans_le (by positivity)) one_pos hδ).congr_fun
    (fun t (ht : 0 < t) => ?_) measurableSet_Ioi
  --> t : ℝ;  ht : 0 < t
  --> ⊢ (fun x => x ^ ↑(dd - 1 - k) * Real.exp (-δ * x ^ 1)) t = t ^ (Module.finrank ℝ E - 1) • (Real.exp (-(δ * t)) / t ^ k)
  simp only [Real.rpow_natCast, Real.rpow_one, finrank_euclideanSpace_fin, smul_eq_mul, neg_mul]
  --> ⊢ t ^ (dd - 1 - k) * Real.exp (-(δ * t)) = t ^ (dd - 1) * (Real.exp (-(δ * t)) / t ^ k)
  rw [pow_sub₀ _ ht.ne' (by have := dd2; omega)]; /-> ⊢ t ^ (dd - 1) * (t ^ k)⁻¹ * Real.exp (-(δ * t)) = t ^ (dd - 1) * (Real.exp (-(δ * t)) / t ^ k) -/ ring
lemma Tm.int_pow (h : Tm 1 f) (i : Fin 3) {k : ℕ} (hk : k ≤ 1) : Integrable fun X => f X / rr i X ^ k := by
  obtain ⟨C, δ, hC, hδ, hb⟩ := h.decay
  --> C δ : ℝ;  hC : 0 ≤ C;  hδ : 0 < δ;  hb : ∀ X ∈ U, |f X| ≤ C * Real.exp (-(δ * ‖X‖))
  obtain ⟨L, hL⟩ := vec_equiv i
  --> L : XX ≃L[ℝ] XX;  hL : ∀ (X : XX), (L X).1 = (vec i) X
  obtain ⟨K, hK, hb2⟩ := L.toContinuousLinearMap.bound
  --> K : ℝ;  hK : 0 < K;  hb2 : ∀ (x : XX), ‖↑L x‖ ≤ K * ‖x‖
  obtain ⟨_, _, hI⟩ := haar_equiv volume volume L
  --> left✝ : 0 < w✝
  --> hI : ∀ (f : XX → ℝ), ∫ (x : XX), f (L x) = w✝ * ∫ (y : XX), f y ∧ (Integrable f volume → Integrable (fun x => f (L x)) volume)
  have hε : 0 < δ / K / 2 := by positivity
  refine (((hI _).2 ((int_radial hε hk).mul_prod (int_radial hε zero_le_one))).const_mul C).mono'
    (h.1.div (by fun_prop)).aestronglyMeasurable (aeU.mono fun X hX => ?_)
  --> X : XX;  hX : X ∈ U
  --> ⊢ ‖f X / rr i X ^ k‖ ≤ C * (Real.exp (-(δ / K / 2 * ‖(L X).1‖)) / ‖(L X).1‖ ^ k * (Real.exp (-(δ / K / 2 * ‖(L X).2‖)) / ‖(L X).2‖ ^ 0))
  have h1 := rr_pos hX i
  --> h1 : 0 < rr i X
  have h2 : δ / K / 2 * (‖(L X).1‖ + ‖(L X).2‖) ≤ δ / K / 2 * (K * ‖X‖ + K * ‖X‖) := by
    gcongr; /-> ⊢ ‖(L X).1‖ ≤ K * ‖X‖ -/ exacts [(norm_fst_le _).trans (hb2 X), (norm_snd_le _).trans (hb2 X)]
  have h3 : δ / K / 2 * (K * ‖X‖ + K * ‖X‖) = δ * ‖X‖ := by field_simp; /-> ⊢ ‖X‖ * (1 + 1) = 2 * ‖X‖ -/ ring
  have h4 : ‖(L X).1‖ = rr i X := by rw [hL]; /-> ⊢ ‖(vec i) X‖ = rr i X -/ rfl
  rw [pow_zero, div_one, div_mul_eq_mul_div (Real.exp _), ← Real.exp_add, ← mul_div_assoc, norm_div, norm_pow, Real.norm_of_nonneg h1.le]
  --> ⊢ ‖f X‖ / rr i X ^ k ≤ C * Real.exp (-(δ / K / 2 * ‖(L X).1‖) + -(δ / K / 2 * ‖(L X).2‖)) / ‖(L X).1‖ ^ k
  rw [h4] at h2 ⊢
  --> h2 : δ / K / 2 * (rr i X + ‖(L X).2‖) ≤ δ / K / 2 * (K * ‖X‖ + K * ‖X‖)
  --> ⊢ ‖f X‖ / rr i X ^ k ≤ C * Real.exp (-(δ / K / 2 * rr i X) + -(δ / K / 2 * ‖(L X).2‖)) / rr i X ^ k
  gcongr; refine (hb X hX).trans ?_; gcongr; /-> ⊢ -(δ * ‖X‖) ≤ -(δ / K / 2 * rr i X) + -(δ / K / 2 * ‖(L X).2‖) -/ linarith
lemma Tm.int (h : Tm 1 f) : Integrable f := by simpa using h.int_pow 0 zero_le_one
lemma Tm.int_div (h : Tm 1 f) (i : Fin 3) : Integrable fun X => f X / rr i X := by simpa using h.int_pow i le_rfl

structure C1 (b : ℕ) (f : XX → ℝ) : Prop where
  cont : Continuous f
  diff : ∀ X ∈ U, HasFDerivAt f (fderiv ℝ f X) X
  tm : Tm b f
  dtm : ∀ v, Tm b fun X => fderiv ℝ f X v
lemma C1.of {F : XX → XX →L[ℝ] ℝ} (hc : Continuous f) (hd : ∀ X ∈ U, HasFDerivAt f (F X) X) (ht : Tm b f)
    (hF : ∀ v, Tm b fun X => F X v) : C1 b f :=
  ⟨hc, fun X h => (hd X h).differentiableAt.hasFDerivAt, ht, fun v =>
    (hF v).mono (measurable_fderiv_apply_const _ _ _) fun X h => by rw [(hd X h).fderiv]⟩
lemma C1.const (c : ℝ) : C1 0 fun _ => c := .of continuous_const (fun X _ => hasFDerivAt_const c X) (.const c) fun _ => .zero
lemma C1.zero : C1 b fun _ => 0 := .of continuous_const (fun X _ => hasFDerivAt_const 0 X) .zero fun _ => .zero
lemma C1.add (h : C1 b f) (k : C1 b g) : C1 b fun X => f X + g X :=
  .of (h.cont.add k.cont) (fun X hX => (h.diff X hX).add (k.diff X hX)) (h.tm.add k.tm) fun v => (h.dtm v).add (k.dtm v)
lemma C1.mul (h : C1 0 f) (k : C1 b g) : C1 b fun X => f X * g X :=
  .of (h.cont.mul k.cont) (fun X hX => (h.diff X hX).mul (k.diff X hX)) (h.tm.mul k.tm) fun v => by
    --> ⊢ Tm b fun X => (f X • fderiv ℝ g X + g X • fderiv ℝ f X) v
    simpa [mul_comm] using (h.tm.mul (k.dtm v)).add ((h.dtm v).mul k.tm)
lemma C1.dmul {c : ℕ} (h : C1 b f) (k : C1 c g) {X : XX} (hX : X ∈ U) :
    fderiv ℝ (fun X => f X * g X) X = f X • fderiv ℝ g X + g X • fderiv ℝ f X := ((h.diff X hX).mul (k.diff X hX)).fderiv
lemma C1.dadd {c : ℕ} (h : C1 b f) (k : C1 c g) {X : XX} (hX : X ∈ U) :
    fderiv ℝ (fun X => f X + g X) X = fderiv ℝ f X + fderiv ℝ g X := ((h.diff X hX).add (k.diff X hX)).fderiv
lemma C1.dsmul (h : C1 b f) (c : ℝ) {X : XX} (hX : X ∈ U) :
    fderiv ℝ (fun X => c * f X) X = c • fderiv ℝ f X := ((h.diff X hX).const_mul c).fderiv
lemma C1.weak (h : C1 b f) : C1 0 f := ⟨h.cont, h.diff, h.tm.weak, fun v => (h.dtm v).weak⟩
lemma C1.smul (h : C1 b f) (c : ℝ) : C1 b fun X => c * f X := (C1.const c).mul h
lemma C1.sub (h : C1 b f) (k : C1 b g) : C1 b fun X => f X - g X := by simpa [sub_eq_add_neg] using h.add (k.smul (-1))
lemma C1.sum {ι : Type} {s : Finset ι} {f : ι → XX → ℝ} (h : ∀ i ∈ s, C1 b (f i)) : C1 b fun X => ∑ i ∈ s, f i X :=
  sum_closed (C1 b) .zero (fun _ _ => C1.add) s f h
lemma C1.clm (L : XX →L[ℝ] ℝ) : C1 0 fun X => L X :=
  .of L.continuous (fun _ _ => L.hasFDerivAt) (.linear L.measurable (norm_nonneg L) L.le_opNorm) fun _ => .const _
lemma C1.exp (h : C1 0 f) (k : Tm 1 fun X => Real.exp (f X)) : C1 1 fun X => Real.exp (f X) :=
  .of h.cont.rexp (fun X hX => (h.diff X hX).exp) k fun v => by simpa [mul_comm] using (h.dtm v).mul k
lemma C1.null (h : C1 1 f) (v : XX) : Null fun X => fderiv ℝ f X v :=
  ibp v h.tm.int (h.dtm v).int (h.dtm v).1 (fun _ _ => h.cont.continuousAt) fun X hX => ⟨_, h.diff X hX, rfl⟩
end

lemma C1.poly {ι : Type} {u : ι → XX → ℝ} (h : ∀ i, C1 0 (u i)) (P : MvPolynomial ι ℝ) :
    C1 0 fun X => MvPolynomial.eval (fun i => u i X) P := by
  induction P using MvPolynomial.induction_on with
  --> a : ℝ  ⊢ C1 0 fun X => (MvPolynomial.eval fun i => u i X) (MvPolynomial.C a)
  | C a => simpa using C1.const a
  --> p q : MvPolynomial ι ℝ;  hp : C1 0 fun X => (MvPolynomial.eval fun i => u i X) p
  --> hq : C1 0 fun X => (MvPolynomial.eval fun i => u i X) q
  --> ⊢ C1 0 fun X => (MvPolynomial.eval fun i => u i X) (p + q)
  | add p q hp hq => simpa using hp.add hq
  --> p : MvPolynomial ι ℝ;  i : ι;  hp : C1 0 fun X => (MvPolynomial.eval fun i => u i X) p
  --> ⊢ C1 0 fun X => (MvPolynomial.eval fun i => u i X) (p * MvPolynomial.X i)
  | mul_X p i hp => simpa using hp.mul (h i)
lemma dpoly {ι : Type} [Fintype ι] [DecidableEq ι] {u : ι → XX → ℝ} (h : ∀ i, C1 0 (u i)) (P : MvPolynomial ι ℝ) {X : XX} (hX : X ∈ U) (v : XX) :
    fderiv ℝ (fun X => MvPolynomial.eval (fun i => u i X) P) X v =
      ∑ i, MvPolynomial.eval (fun i => u i X) (MvPolynomial.pderiv i P) * fderiv ℝ (u i) X v := by
  induction P using MvPolynomial.induction_on with
  --> a : ℝ
  --> ⊢ (fderiv ℝ (fun X => (MvPolynomial.eval fun i => u i X) (MvPolynomial.C a)) X) v = ∑ i, (MvPolynomial.eval fun i => u i X) ((MvPolynomial.pderiv i) (MvPolynomial.C a)) * (fderiv ℝ (u i) X) v
  | C a => simp
  --> p q : MvPolynomial ι ℝ
  --> hp : (fderiv ℝ (fun X => (MvPolynomial.eval fun i => u i X) p) X) v = ∑ i, (MvPolynomial.eval fun i => u i X) ((MvPolynomial.pderiv i) p) * (fderiv ℝ (u i) X) v
  --> hq : (fderiv ℝ (fun X => (MvPolynomial.eval fun i => u i X) q) X) v = ∑ i, (MvPolynomial.eval fun i => u i X) ((MvPolynomial.pderiv i) q) * (fderiv ℝ (u i) X) v
  --> ⊢ (fderiv ℝ (fun X => (MvPolynomial.eval fun i => u i X) (p + q)) X) v = ∑ i, (MvPolynomial.eval fun i => u i X) ((MvPolynomial.pderiv i) (p + q)) * (fderiv ℝ (u i) X) v
  | add p q hp hq => simp [(C1.poly h p).dadd (C1.poly h q) hX, hp, hq, add_mul, Finset.sum_add_distrib]
  | mul_X p i hp =>
    --> p : MvPolynomial ι ℝ;  i : ι
    --> hp : (fderiv ℝ (fun X => (MvPolynomial.eval fun i => u i X) p) X) v = ∑ i, (MvPolynomial.eval fun i => u i X) ((MvPolynomial.pderiv i) p) * (fderiv ℝ (u i) X) v
    --> ⊢ (fderiv ℝ (fun X => (MvPolynomial.eval fun i => u i X) (p * MvPolynomial.X i)) X) v = ∑ i_1, (MvPolynomial.eval fun i => u i X) ((MvPolynomial.pderiv i_1) (p * MvPolynomial.X i)) * (fderiv ℝ (u i_1) X) v
    simp [(C1.poly h p).dmul (h i) hX, hp, add_mul, Finset.sum_add_distrib, Pi.single_apply, apply_ite (MvPolynomial.eval _), Finset.mul_sum, mul_assoc]

/-! ### The kinetic form `A |∇_R|² + B |∇_r|²` -/
abbrev Ix := Fin dd ⊕ Fin dd
def ek (k : Fin dd) : E := EuclideanSpace.single k 1
def ei : Ix → XX := Sum.elim (fun k => (ek k, 0)) (fun k => (0, ek k))
def two (A B : ℝ) : Ix → ℝ := Sum.elim (fun _ => A) (fun _ => B)
def G (A B : ℝ) (p q : XX →L[ℝ] ℝ) : ℝ := ∑ i, two A B i * (p (ei i) * q (ei i))
section
variable (A B c : ℝ) (p q s : XX →L[ℝ] ℝ)
lemma G_comm : G A B p q = G A B q p := by simp only [G, mul_comm]
@[simp] lemma G_add : G A B p (q + s) = G A B p q + G A B p s := by simp [G, mul_add, Finset.sum_add_distrib, -Fintype.sum_sum_type]
@[simp] lemma G_sub : G A B p (q - s) = G A B p q - G A B p s := by simp [G, mul_sub, -Fintype.sum_sum_type]
@[simp] lemma G_smul : G A B p (c • q) = c * G A B p q := by
  simp only [G, Finset.mul_sum]; /-> ⊢ ∑ i, two A B i * (p (ei i) * (c • q) (ei i)) = ∑ i, c * (two A B i * (p (ei i) * q (ei i))) -/ exact Finset.sum_congr rfl fun i _ => by simp; /-> i : Ix;  x✝ : i ∈ Finset.univ  ⊢ two A B i * (p (ei i) * (c * q (ei i))) = c * (two A B i * (p (ei i) * q (ei i))) -/ ring
@[simp] lemma add_G : G A B (q + s) p = G A B q p + G A B s p := by simp only [G_comm A B _ p, G_add]
@[simp] lemma sub_G : G A B (q - s) p = G A B q p - G A B s p := by simp only [G_comm A B _ p, G_sub]
@[simp] lemma smul_G : G A B (c • q) p = c * G A B q p := by simp only [G_comm A B _ p, G_smul]
lemma G_split : G A B p q = A * G 1 0 p q + B * G 0 1 p q := by simp [G, two, Finset.mul_sum]
lemma G_nn (hA : 0 ≤ A) (hB : 0 ≤ B) : 0 ≤ G A B p p :=
  Finset.sum_nonneg fun i _ => mul_nonneg (by cases i <;> assumption) (mul_self_nonneg _)
end
def cov (i : Fin 3) (c : E) : XX →L[ℝ] ℝ := (innerSL ℝ c).comp (vec i)
lemma cov_apply (i : Fin 3) (c : E) (X : XX) : cov i c X = ⟪c, vec i X⟫ := rfl
def mm (A B : ℝ) (i j : Fin 3) : ℝ := A * pp i * pp j + B * qq i * qq j
lemma inner_ek (c : E) (k : Fin dd) : ⟪c, ek k⟫ = c k := by simp [ek, EuclideanSpace.inner_single_right]
lemma inner_coord (c c' : E) : ⟪c, c'⟫ = ∑ k, c k * c' k := by simp [PiLp.inner_apply, mul_comm]
lemma norm_ek (k : Fin dd) : ‖ek k‖ = 1 := by simp [ek]
lemma G_cov (A B : ℝ) (i j : Fin 3) (c c' : E) : G A B (cov i c) (cov j c') = mm A B i j * ⟪c, c'⟫ := by
  rw [inner_coord, G, Fintype.sum_sum_type, ← Finset.sum_add_distrib, Finset.mul_sum]
  --> ⊢ ∑ x, (two A B (Sum.inl x) * ((cov i c) (ei (Sum.inl x)) * (cov j c') (ei (Sum.inl x))) + two A B (Sum.inr x) * ((cov i c) (ei (Sum.inr x)) * (cov j c') (ei (Sum.inr x)))) = ∑ i_1, mm A B i j * (c.ofLp i_1 * c'.ofLp i_1)
  refine Finset.sum_congr rfl fun k _ => ?_
  --> k : Fin dd;  x✝ : k ∈ Finset.univ
  --> ⊢ two A B (Sum.inl k) * ((cov i c) (ei (Sum.inl k)) * (cov j c') (ei (Sum.inl k))) + two A B (Sum.inr k) * ((cov i c) (ei (Sum.inr k)) * (cov j c') (ei (Sum.inr k))) = mm A B i j * (c.ofLp k * c'.ofLp k)
  simp [two, ei, cov_apply, vec, lin_apply, real_inner_smul_right, inner_ek, mm]; /-> ⊢ A * (pp i * c.ofLp k * (pp j * c'.ofLp k)) + B * (qq i * c.ofLp k * (qq j * c'.ofLp k)) = (A * pp i * pp j + B * qq i * qq j) * (c.ofLp k * c'.ofLp k) -/ ring
def dr (i : Fin 3) (X : XX) : XX →L[ℝ] ℝ := (rr i X)⁻¹ • cov i (vec i X)
lemma dr_apply (i : Fin 3) (X v : XX) : dr i X v = ⟪vec i v, vec i X⟫ / rr i X := by
  simp [dr, cov_apply, real_inner_comm, div_eq_inv_mul]
lemma has_dr (i : Fin 3) {X : XX} (hX : X ∈ U) : HasFDerivAt (rr i) (dr i X) X := by
  have h := (vec i).hasFDerivAt.norm_sq.sqrt (x := X) (pow_pos (rr_pos hX i) 2).ne'
  --> h : HasFDerivAt (fun y => √(‖(vec i) y‖ ^ 2)) ((1 / (2 * √(‖(vec i) X‖ ^ 2))) • 2 • (innerSL ℝ) ((vec i) X) ∘SL vec i) X
  simp only [Real.sqrt_sq (norm_nonneg _)] at h
  --> h : HasFDerivAt (fun y => ‖(vec i) y‖) ((1 / (2 * ‖(vec i) X‖)) • 2 • (innerSL ℝ) ((vec i) X) ∘SL vec i) X
  refine h.congr_fderiv (ContinuousLinearMap.ext fun v => ?_)
  --> v : XX  ⊢ ((1 / (2 * ‖(vec i) X‖)) • 2 • (innerSL ℝ) ((vec i) X) ∘SL vec i) v = (dr i X) v
  simp [dr, cov_apply, rr]; /-> ⊢ ‖(vec i) X‖⁻¹ * 2⁻¹ * (2 * ⟪(vec i) X, (vec i) v⟫) = ‖(vec i) X‖⁻¹ * ⟪(vec i) X, (vec i) v⟫ -/ ring
lemma dr_tm (i : Fin 3) (v : XX) : Tm 0 fun X => dr i X v := by
  simp only [dr_apply]
  --> ⊢ Tm 0 fun X => ⟪(vec i) v, (vec i) X⟫ / rr i X
  refine (Tm.const ‖vec i v‖).mono (Measurable.div (Continuous.measurable (by fun_prop)) (rr_cont i).measurable) fun X hX => ?_
  --> X : XX;  hX : X ∈ U  ⊢ |⟪(vec i) v, (vec i) X⟫ / rr i X| ≤ |‖(vec i) v‖|
  rw [abs_div, abs_of_pos (rr_pos hX i), div_le_iff₀ (rr_pos hX i), abs_norm]; /-> ⊢ |⟪(vec i) v, (vec i) X⟫| ≤ ‖(vec i) v‖ * rr i X -/ exact abs_real_inner_le_norm _ _
lemma C1.rr (i : Fin 3) : C1 0 (rr i) := .of (rr_cont i) (fun _ => has_dr i)
  (.linear (rr_cont i).measurable (norm_nonneg (vec i)) fun X => by simpa [Tr.rr] using (vec i).le_opNorm X) (dr_tm i)
lemma G_dr (A B : ℝ) (i j : Fin 3) (X : XX) : G A B (dr i X) (dr j X) = mm A B i j * ⟪vec i X, vec j X⟫ / (rr i X * rr j X) := by
  simp only [dr, G_smul, smul_G, G_cov]; /-> ⊢ (rr j X)⁻¹ * ((rr i X)⁻¹ * (mm A B i j * ⟪(vec i) X, (vec j) X⟫)) = … -/ ring
lemma vec_inner' (i j : Fin 3) (X : XX) : ⟪vec i X, vec j X⟫ = pp i * pp j * rr 2 X ^ 2 +
    (pp i * qq j + qq i * pp j) * ((rr 0 X ^ 2 - rr 1 X ^ 2) / 2) + qq i * qq j * ((rr 0 X ^ 2 + rr 1 X ^ 2) / 2 - rr 2 X ^ 2 / 4) := by
  simp only [rr_sq, vec_inner]
  generalize pp i = a; generalize pp j = b; generalize qq i = c; generalize qq j = d
  --> a b c d : ℝ  ⊢ (long)
  simp [pp, qq]; /-> ⊢ a * b * ‖X.1‖ ^ 2 + (a * d + c * b) * ⟪X.1, X.2⟫ + c * d * ‖X.2‖ ^ 2 = a * b * ‖X.1‖ ^ 2 + (a * d + c * b) * ((2⁻¹ * 2⁻¹ * ‖X.1‖ ^ 2 + (2⁻¹ + 2⁻¹) * ⟪X.1, X.2⟫ - (-1 / 2 * (-1 / 2) * ‖X.1‖ ^ 2 + -⟪X.1, X.2⟫)) / 2) + c * d * ((2⁻¹ * 2⁻¹ * ‖X.1‖ ^ 2 + (2⁻¹ + 2⁻¹) * ⟪X.1, X.2⟫ + ‖X.2‖ ^ 2 + (-1 / 2 * (-1 / 2) * ‖X.1‖ ^ 2 + -⟪X.1, X.2⟫ + ‖X.2‖ ^ 2)) / 2 - ‖X.1‖ ^ 2 / 4) -/ ring
def ee : ℝ := (dd : ℝ) - 1

/-- The weak Laplacian of a distance. -/
lemma lap_rr (A B : ℝ) (i : Fin 3) {f : XX → ℝ} (h : C1 1 f) :
    Null fun X => G A B (dr i X) (fderiv ℝ f X) + mm A B i i * ee / rr i X * f X := by
  have h1 (v : XX) : Null fun X => dr i X v * fderiv ℝ f X v + (‖vec i v‖ ^ 2 + -1 * (dr i X v * dr i X v)) * f X / rr i X := by
    have t1 := (dr_tm i v).mul (h.dtm v)
    --> t1 : Tm 1 fun X => (dr i X) v * (fderiv ℝ f X) v
    have t2 := ((Tm.const (‖vec i v‖ ^ 2)).add (((dr_tm i v).mul (dr_tm i v)).smul (-1))).mul h.tm
    --> t2 : Tm 1 fun X => (‖(vec i) v‖ ^ 2 + -1 * ((dr i X) v * (dr i X) v)) * f X
    refine ibp v ((dr_tm i v).mul h.tm).int (t1.int.add (t2.int_div i)) (t1.1.add (t2.1.div (rr_cont i).measurable)) (fun X hX => ?_) fun X hX => ?_
    --> X : XX;  hX : ∀ (i : Fin 3), (vec i) X ≠ 0  ⊢ ContinuousAt (fun X => (dr i X) v * f X) X
    · simp only [dr_apply]
      --> ⊢ ContinuousAt (fun X => ⟪(vec i) v, (vec i) X⟫ / rr i X * f X) X
      exact (ContinuousAt.div (by fun_prop) (rr_cont i).continuousAt (norm_ne_zero_iff.2 (hX i))).mul h.cont.continuousAt
    --> X : XX;  hX : X ∈ U  ⊢ ∃ F, HasFDerivAt (fun X => (dr i X) v * f X) F X ∧ F v = …
    · have hr := (rr_pos hX i).ne'
      --> hr : rr i X ≠ 0
      simp only [dr_apply, div_eq_mul_inv]
      --> ⊢ ∃ F, HasFDerivAt (fun X => ⟪(vec i) v, (vec i) X⟫ * (rr i X)⁻¹ * f X) F X ∧ F v = ⟪(vec i) v, (vec i) X⟫ * (rr i X)⁻¹ * (fderiv ℝ f X) v + (‖(vec i) v‖ ^ 2 + -1 * (⟪(vec i) v, (vec i) X⟫ * (rr i X)⁻¹ * (⟪(vec i) v, (vec i) X⟫ * (rr i X)⁻¹))) * f X * (rr i X)⁻¹
      refine ⟨_, ((cov i (vec i v)).hasFDerivAt.mul ((hasDerivAt_inv hr).comp_hasFDerivAt X (has_dr i hX))).mul (h.diff X hX), ?_⟩
      --> ⊢ ((⇑(cov i ((vec i) v)) * (fun y => y⁻¹) ∘ rr i) X • fderiv ℝ f X + f X • ((cov i ((vec i) v)) X • -(rr i X ^ 2)⁻¹ • dr i X + ((fun y => y⁻¹) ∘ rr i) X • cov i ((vec i) v))) v = …
      simp [dr_apply, cov_apply]; field_simp; /-> ⊢ f X * (-⟪(vec i) v, (vec i) X⟫ ^ 2 + rr i X ^ 2 * ‖(vec i) v‖ ^ 2) = f X * (rr i X ^ 2 * ‖(vec i) v‖ ^ 2 + -⟪(vec i) v, (vec i) X⟫ ^ 2) -/ ring
  refine (Null.sum (s := Finset.univ) fun k _ => (h1 (ei k)).smul (two A B k)).congr fun X hX => ?_
  --> X : XX;  hX : X ∈ U
  --> ⊢ ∑ i_1, two A B i_1 * ((dr i X) (ei i_1) * (fderiv ℝ f X) (ei i_1) + (‖(vec i) (ei i_1)‖ ^ 2 + -1 * ((dr i X) (ei i_1) * (dr i X) (ei i_1))) * f X / rr i X) = …
  have hr := (rr_pos hX i).ne'
  --> hr : rr i X ≠ 0
  have h2 : ∑ k, two A B k * ‖vec i (ei k)‖ ^ 2 - G A B (dr i X) (dr i X) = mm A B i i * ee := by
    rw [G_dr, ← rr_sq]; simp [two, ei, vec, lin_apply, norm_smul, norm_ek, mm, ee]; /-> ⊢ ↑dd * (A * pp i ^ 2) + ↑dd * (B * qq i ^ 2) - (A * pp i * pp i + B * qq i * qq i) * rr i X ^ 2 / (rr i X * rr i X) = (A * pp i * pp i + B * qq i * qq i) * (↑dd - 1) -/ field_simp
  rw [← h2]
  --> ⊢ … = G A B (dr i X) (fderiv ℝ f X) + (∑ k, two A B k * ‖(vec i) (ei k)‖ ^ 2 - G A B (dr i X) (dr i X)) / rr i X * f X
  simp only [G, ← Finset.sum_sub_distrib, Finset.sum_div, Finset.sum_mul, ← Finset.sum_add_distrib]
  --> ⊢ … = ∑ x, (two A B x * ((dr i X) (ei x) * (fderiv ℝ f X) (ei x)) + (two A B x * ‖(vec i) (ei x)‖ ^ 2 - two A B x * ((dr i X) (ei x) * (dr i X) (ei x))) / rr i X * f X)
  exact Finset.sum_congr rfl fun k _ => by ring

/-! ### The energy form, in units in which the exciton is `exp (-r)`, measured from its energy -/
def Vp (κ : ℝ) (X : XX) : ℝ := ee * (κ / rr 2 X - 1 / rr 0 X - 1 / rr 1 X) + 1
def qf (κ μ : ℝ) (f g : XX → ℝ) (X : XX) : ℝ :=
  G (2 * (1 - μ)) ((1 + μ) / 2) (fderiv ℝ f X) (fderiv ℝ g X) + Vp κ X * (f X * g X)
def Q (κ μ : ℝ) (f : XX → ℝ) : ℝ := ∫ X, qf κ μ f f X
def Anti (f : XX → ℝ) : Prop := ∀ X, f (sw X) = -f X
def Pos (κ μ : ℝ) : Prop := ∀ f, C1 1 f → Anti f → 0 ≤ Q κ μ f
lemma Tm.intV {f : XX → ℝ} (h : Tm 1 f) (κ : ℝ) : Integrable fun X => Vp κ X * f X :=
  ((((((h.int_div 2).const_mul κ).sub (h.int_div 0)).sub (h.int_div 1)).const_mul ee).add h.int).congr
    (.of_forall fun X => by simp [Vp]; /-> ⊢ ee * (κ * (f X / rr 2 X) - f X / rr 0 X - f X / rr 1 X) + f X = (ee * (κ / rr 2 X - (rr 0 X)⁻¹ - (rr 1 X)⁻¹) + 1) * f X -/ ring)
lemma G_int (A B : ℝ) {f g : XX → ℝ} (h : C1 1 f) (k : C1 1 g) : Integrable fun X => G A B (fderiv ℝ f X) (fderiv ℝ g X) :=
  (Tm.sum fun i _ => ((h.dtm (ei i)).weak.mul (k.dtm (ei i))).smul _).int
lemma qf_int (κ μ : ℝ) {f g : XX → ℝ} (h : C1 1 f) (k : C1 1 g) : Integrable (qf κ μ f g) :=
  (G_int _ _ h k).add ((h.tm.weak.mul k.tm).intV κ)
lemma Q_between {κ a b μ t : ℝ} {f : XX → ℝ} (h : C1 1 f) (h1 : a ≤ μ) (h2 : μ ≤ b) (ha : t ≤ Q κ a f) (hb : t ≤ Q κ b f) : t ≤ Q κ μ f := by
  obtain ⟨p, q, hp, hq, e, rfl⟩ := (Convex.mem_Icc (h1.trans h2)).1 ⟨h1, h2⟩
  --> p q : ℝ;  hp : 0 ≤ p;  hq : 0 ≤ q;  e : p + q = 1;  h1 : a ≤ p * a + q * b;  h2 : p * a + q * b ≤ b
  --> ⊢ t ≤ Q κ (p * a + q * b) f
  obtain rfl : p = 1 - q := by linarith
  --> ⊢ t ≤ Q κ ((1 - q) * a + q * b) f
  have : Q κ ((1 - q) * a + q * b) f = (1 - q) * Q κ a f + q * Q κ b f := by
    simp only [Q, ← integral_const_mul]
    --> ⊢ ∫ (X : XX), qf κ ((1 - q) * a + q * b) f f X = (∫ (a_1 : XX), (1 - q) * qf κ a f f a_1) + ∫ (a : XX), q * qf κ b f f a
    rw [← integral_add ((qf_int _ _ h h).const_mul _) ((qf_int _ _ h h).const_mul _)]
    --> ⊢ ∫ (X : XX), qf κ ((1 - q) * a + q * b) f f X = ∫ (a_1 : XX), (1 - q) * qf κ a f f a_1 + q * qf κ b f f a_1
    congr 1; ext X; simp only [qf, G_split (2 * _)]; /-> X : XX  ⊢ (long) -/ ring
  nlinarith

/-! ## The harmonic oscillator above its lowest states -/
section Hermite
open MvPolynomial (eval pderiv monomial)
abbrev PX := MvPolynomial Ix ℝ
def xi : Ix → XX →L[ℝ] ℝ := Sum.elim (fun k => (EuclideanSpace.proj k).comp (.fst ℝ E E)) (fun k => (EuclideanSpace.proj k).comp (.snd ℝ E E))
lemma xi_l (k : Fin dd) (X : XX) : xi (.inl k) X = X.1 k := rfl
lemma xi_r (k : Fin dd) (X : XX) : xi (.inr k) X = X.2 k := rfl
lemma xi_ei (i j : Ix) : xi i (ei j) = if i = j then 1 else 0 := by
  cases i <;> cases j <;> simp [xi_l, xi_r, ei, ek]
lemma xi_sum (X : XX) : ∑ i, xi i X • ei i = X := by
  ext k <;> simp [xi_l, xi_r, ei, ek, Prod.fst_sum, Prod.snd_sum, Pi.single_apply]
def pe (p : PX) (X : XX) : ℝ := eval (fun i => xi i X) p
lemma pe_C1 (p : PX) : C1 0 (pe p) := C1.poly (fun i => C1.clm (xi i)) p
lemma dxi (i j : Ix) (X : XX) : fderiv ℝ (fun X => xi i X) X (ei j) = if i = j then 1 else 0 := by
  rw [← xi_ei]; congr 1; /-> ⊢ fderiv ℝ (fun X => (xi i) X) X = xi i -/ exact (xi i).fderiv
lemma dpe (p : PX) {X : XX} (hX : X ∈ U) (i : Ix) : fderiv ℝ (pe p) X (ei i) = pe (pderiv i p) X := by
  refine (dpoly (fun i => C1.clm (xi i)) p hX _).trans ?_
  --> ⊢ ∑ i_1, (eval fun i => (xi i) X) ((pderiv i_1) p) * (fderiv ℝ (fun X => (xi i_1) X) X) (ei i) = pe ((pderiv i) p) X
  simp only [dxi]; /-> ⊢ (∑ x, (eval fun i => (xi i) X) ((pderiv x) p) * if x = i then 1 else 0) = pe ((pderiv i) p) X -/ simp [pe, -Fintype.sum_sum_type]
def gs (w : Ix → ℝ) (X : XX) : ℝ := Real.exp (∑ i, -(w i / 2) * (xi i X * xi i X))
lemma gs_pos (w : Ix → ℝ) (X : XX) : 0 < gs w X := Real.exp_pos _
def pg (w : Ix → ℝ) (p : PX) (X : XX) : ℝ := pe p X * gs w X
def an (w : Ix → ℝ) (i : Ix) (f : XX → ℝ) (X : XX) : ℝ := fderiv ℝ f X (ei i) + w i * (xi i X * f X)
lemma an_tm (w : Ix → ℝ) (i : Ix) {f : XX → ℝ} (h : C1 1 f) : Tm 1 (an w i f) := (h.dtm _).add (((C1.clm _).tm.mul h.tm).smul _)
def up (w : Ix → ℝ) (i : Ix) : PX →ₗ[ℝ] PX := (2 * w i) • LinearMap.mulLeft ℝ (MvPolynomial.X i) - (pderiv i).toLinearMap
def NN (w D : Ix → ℝ) : PX →ₗ[ℝ] PX := ∑ i, D i • (up w i).comp (pderiv i).toLinearMap
def lev (w D : Ix → ℝ) (α : Ix →₀ ℕ) : ℝ := ∑ i, 2 * D i * w i * α i
variable {w : Ix → ℝ} (hw : ∀ i, 0 < w i)
include hw
lemma gs_tm {K : ℝ} (hK : 0 ≤ K) : Tm 1 fun X => gs w X * Real.exp (K * ‖X‖) := by
  simp only [gs, ← Real.exp_add]
  --> ⊢ Tm 1 fun X => Real.exp (∑ i, -(w i / 2) * ((xi i) X * (xi i) X) + K * ‖X‖)
  refine Tm.exp (Continuous.measurable (by fun_prop)) one_pos (C := ∑ i, (K + 1) ^ 2 / (2 * w i)) fun X => ?_
  --> X : XX  ⊢ ∑ i, -(w i / 2) * ((xi i) X * (xi i) X) + K * ‖X‖ ≤ ∑ i, (K + 1) ^ 2 / (2 * w i) - 1 * ‖X‖
  have h1 : ‖X‖ ≤ ∑ i, |xi i X| := by
    conv_lhs => rw [← xi_sum X]
    --> ⊢ ‖∑ i, (xi i) X • ei i‖ ≤ ∑ i, |(xi i) X|
    exact norm_sum_le_of_le _ fun i _ => by rw [norm_smul]; /-> i : Ix;  x✝ : i ∈ Finset.univ  ⊢ ‖(xi i) X‖ * ‖ei i‖ ≤ |(xi i) X| -/ cases i <;> simp [ei, norm_ek]
  have h2 : ∑ i, (-(w i / 2) * (xi i X * xi i X) + (K + 1) * |xi i X|) ≤ ∑ i, (K + 1) ^ 2 / (2 * w i) :=
    Finset.sum_le_sum fun i _ => by
      --> i : Ix;  x✝ : i ∈ Finset.univ
      --> ⊢ -(w i / 2) * ((xi i) X * (xi i) X) + (K + 1) * |(xi i) X| ≤ (K + 1) ^ 2 / (2 * w i)
      rw [le_div_iff₀ (by linarith [hw i]), ← abs_mul_abs_self]; /-> ⊢ (-(w i / 2) * (|(xi i) X| * |(xi i) X|) + (K + 1) * |(xi i) X|) * (2 * w i) ≤ (K + 1) ^ 2 -/ nlinarith [sq_nonneg (w i * |xi i X| - K - 1)]
  rw [Finset.sum_add_distrib, ← Finset.mul_sum] at h2
  --> h2 : ∑ x, -(w x / 2) * ((xi x) X * (xi x) X) + (K + 1) * ∑ i, |(xi i) X| ≤ ∑ i, (K + 1) ^ 2 / (2 * w i)
  nlinarith
lemma gs_C1 : C1 1 (gs w) :=
  C1.exp (C1.sum fun i _ => ((C1.clm _).mul (C1.clm _)).smul _) (by simpa only [zero_mul, Real.exp_zero, mul_one, gs] using gs_tm hw le_rfl)
lemma pg_C1 (p : PX) : C1 1 (pg w p) := (pe_C1 p).mul (gs_C1 hw)
lemma an_pg (p : PX) (i : Ix) {X : XX} (hX : X ∈ U) : an w i (pg w p) X = pg w (pderiv i p) X := by
  have h : HasFDerivAt (gs w) _ X := (HasFDerivAt.fun_sum (u := Finset.univ) fun i _ =>
    ((xi i).hasFDerivAt.fun_mul (xi i).hasFDerivAt).const_mul (-(w i / 2))).exp
  --> h : HasFDerivAt (gs w) (Real.exp (∑ i, -(w i / 2) * ((xi i) X * (xi i) X)) • ∑ i, -(w i / 2) • ((xi i) X • xi i + (xi i) X • xi i)) X
  have h1 : fderiv ℝ (gs w) X (ei i) = gs w X * (-w i * xi i X) := by
    rw [h.fderiv]; simp [gs, xi_ei, -Fintype.sum_sum_type, Finset.sum_add_distrib]; /-> ⊢ -(Real.exp (-∑ x, w x / 2 * ((xi x) X * (xi x) X)) * (w i / 2 * (xi i) X)) + -(Real.exp (-∑ x, w x / 2 * ((xi x) X * (xi x) X)) * (w i / 2 * (xi i) X)) = -(Real.exp (-∑ x, w x / 2 * ((xi x) X * (xi x) X)) * (w i * (xi i) X)) -/ ring
  have h2 : fderiv ℝ (pg w p) X = _ := (pe_C1 p).dmul (gs_C1 hw) hX
  --> h2 : fderiv ℝ (pg w p) X = pe p X • fderiv ℝ (gs w) X + gs w X • fderiv ℝ (pe p) X
  simp [an, h2, h1, dpe p hX, pg]; /-> ⊢ -(pe p X * (gs w X * (w i * (xi i) X))) + gs w X * pe ((pderiv i) p) X + w i * ((xi i) X * (pe p X * gs w X)) = pe ((pderiv i) p) X * gs w X -/ ring
lemma NN_null (D : Ix → ℝ) (p : PX) {f : XX → ℝ} (h : C1 1 f) :
    Null fun X => ∑ i, D i * (an w i (pg w p) X * an w i f X) - pg w (NN w D p) X * f X := by
  refine (Null.sum (s := Finset.univ) fun i _ => (((pg_C1 hw (pderiv i p)).weak.mul h).null (ei i)).smul (D i)).congr fun X hX => ?_
  --> X : XX;  hX : X ∈ U  ⊢ ∑ i, D i * (fderiv ℝ (fun X => pg w ((pderiv i) p) X * f X) X) (ei i) = …
  have e : pg w (NN w D p) X = ∑ i, D i * (2 * w i * xi i X * pg w (pderiv i p) X - pg w (pderiv i (pderiv i p)) X) := by
    simp only [pg, pe, NN, LinearMap.sum_apply, map_sum, Finset.sum_mul]
    --> ⊢ ∑ i, (eval fun i => (xi i) X) ((D i • up w i ∘ₗ ↑(pderiv i)) p) * gs w X = ∑ i, D i * (2 * w i * (xi i) X * ((eval fun i => (xi i) X) ((pderiv i) p) * gs w X) - (eval fun i => (xi i) X) ((pderiv i) ((pderiv i) p)) * gs w X)
    exact Finset.sum_congr rfl fun i _ => by simp [up]; /-> i : Ix;  x✝ : i ∈ Finset.univ  ⊢ D i * (2 * w i * ((xi i) X * …) - …) * gs w X = D i * (2 * w i * (xi i) X * ((eval fun i => (xi i) X) ((pderiv i) p) * gs w X) - (eval fun i => (xi i) X) ((pderiv i) ((pderiv i) p)) * gs w X) -/ ring
  rw [e, Finset.sum_mul, ← Finset.sum_sub_distrib]
  --> ⊢ … = ∑ x, (D x * (an w x (pg w p) X * an w x f X) - D x * (2 * w x * (xi x) X * pg w ((pderiv x) p) X - pg w ((pderiv x) ((pderiv x) p)) X) * f X)
  refine Finset.sum_congr rfl fun i _ => ?_
  --> i : Ix;  x✝ : i ∈ Finset.univ
  --> ⊢ … = D i * (an w i (pg w p) X * an w i f X) - D i * (2 * w i * (xi i) X * pg w ((pderiv i) p) X - pg w ((pderiv i) ((pderiv i) p)) X) * f X
  rw [an_pg hw p i hX, ← an_pg hw (pderiv i p) i hX, (pg_C1 hw _).dmul h hX]; simp [an]; /-> ⊢ D i * (pg w ((pderiv i) p) X * (fderiv ℝ f X) (ei i) + f X * (fderiv ℝ (pg w ((pderiv i) p)) X) (ei i)) = D i * (pg w ((pderiv i) p) X * ((fderiv ℝ f X) (ei i) + w i * ((xi i) X * f X))) - D i * (… - ((fderiv ℝ (pg w ((pderiv i) p)) X) (ei i) + w i * ((xi i) X * pg w ((pderiv i) p) X))) * f X -/ ring

lemma mono_span {D : Ix → ℝ} (hD : ∀ i, 0 < D i) (l : PX →ₗ[ℝ] ℝ) (Λ : ℝ) (hl : ∀ α, lev w D α < Λ → l (monomial α 1) = 0) (α : Ix →₀ ℕ) :
    monomial α 1 ∈ Submodule.span ℝ {h | ∃ t ≤ lev w D α, NN w D h = t • h ∧ (t < Λ → l h = 0)} := by
  induction α using WellFoundedLT.induction with | _ α ih => ?_
  --> ih : ∀ y < α, (monomial y) 1 ∈ Submodule.span ℝ {h | ∃ t ≤ lev w D y, (NN w D) h = t • h ∧ (t < Λ → l h = 0)}
  let S := Submodule.span ℝ {h | ∃ t < lev w D α, NN w D h = t • h ∧ (t < Λ → l h = 0)}
  have h1 : NN w D (monomial α 1) - lev w D α • monomial α 1 ∈ S := by
    rw [NN, lev, LinearMap.sum_apply, Finset.sum_smul, ← Finset.sum_sub_distrib]
    --> ⊢ ∑ x, ((D x • up w x ∘ₗ ↑(pderiv x)) ((monomial α) 1) - (2 * D x * w x * ↑(α x)) • (monomial α) 1) ∈ S
    refine S.sum_mem fun i _ => ?_
    --> i : Ix;  x✝ : i ∈ Finset.univ
    --> ⊢ (D i • up w i ∘ₗ ↑(pderiv i)) ((monomial α) 1) - (2 * D i * w i * ↑(α i)) • (monomial α) 1 ∈ S
    suffices pderiv i (pderiv i (monomial α 1)) ∈ S by
      --> this : (pderiv i) ((pderiv i) ((monomial α) 1)) ∈ S
      convert S.smul_mem (-D i) this using 1
      --> ⊢ … = -D i • (pderiv i) ((pderiv i) ((monomial α) 1))
      simp only [up, LinearMap.smul_apply, LinearMap.comp_apply, LinearMap.sub_apply, LinearMap.mulLeft_apply,
        Derivation.coeFn_coe, MvPolynomial.X_mul_pderiv_monomial]
      --> ⊢ D i • ((2 * w i) • α i • (monomial α) 1 - …) - (2 * D i * w i * ↑(α i)) • (monomial α) 1 = -D i • (pderiv i) ((pderiv i) ((monomial α) 1))
      module
    by_cases h0 : α i = 0
    --> h0 : α i = 0
    · simp [h0]
    --> h0 : ¬α i = 0
    rw [MvPolynomial.pderiv_monomial, MvPolynomial.pderiv_monomial]
    --> ⊢ (monomial ((α - fun₀ | i => 1) - fun₀ | i => 1)) (1 * ↑(α i) * ↑((α - fun₀ | i => 1) i)) ∈ S
    set β := α - Finsupp.single i 1 - Finsupp.single i 1
    --> ⊢ (monomial β) (1 * ↑(α i) * ↑((α - fun₀ | i => 1) i)) ∈ S
    have hle : β ≤ α := tsub_le_self.trans tsub_le_self
    have hlt : β i < α i := by simp [β]; /-> ⊢ α i - 1 - 1 < α i -/ omega
    have h3 : lev w D β < lev w D α := Finset.sum_lt_sum (fun j _ => by have := hD j; have := hw j; have := hle j; /-> j : Ix;  x✝ : j ∈ Finset.univ;  this✝¹ : 0 < D j;  this✝ : 0 < w j;  this : β j ≤ α j  ⊢ 2 * D j * w j * ↑(β j) ≤ 2 * D j * w j * ↑(α j) -/ gcongr)
      ⟨i, Finset.mem_univ _, by have := hD i; have := hw i; /-> this✝ : 0 < D i;  this : 0 < w i  ⊢ 2 * D i * w i * ↑(β i) < 2 * D i * w i * ↑(α i) -/ gcongr⟩
    have h4 : monomial β 1 ∈ S := Submodule.span_mono (by rintro h ⟨t, a, b⟩; /-> h : MvPolynomial Ix ℝ;  t : ℝ;  a : t ≤ lev w D β;  b : (NN w D) h = t • h ∧ (t < Λ → l h = 0)  ⊢ h ∈ {h | ∃ t < lev w D α, (NN w D) h = t • h ∧ (t < Λ → l h = 0)} -/ exact ⟨t, a.trans_lt h3, b⟩)
      (ih β (hle.lt_of_ne fun e => by rw [e] at hlt; /-> hlt : α i < α i;  e : β = α  ⊢ False -/ omega))
    have h5 (c : ℝ) : monomial β c ∈ S := by simpa [MvPolynomial.smul_monomial] using S.smul_mem c h4
    exact h5 _
  have h2 : S ≤ S.map (NN w D - lev w D α • LinearMap.id) := Submodule.span_le.2 fun h hh => by
    --> h : PX;  hh : h ∈ {h | ∃ t < lev w D α, (NN w D) h = t • h ∧ (t < Λ → l h = 0)}
    --> ⊢ h ∈ ↑(Submodule.map (NN w D - lev w D α • LinearMap.id) S)
    obtain ⟨t, a, b, _⟩ := id hh
    --> t : ℝ;  a : t < lev w D α;  b : (NN w D) h = t • h;  right✝ : t < Λ → l h = 0
    refine ⟨(t - lev w D α)⁻¹ • h, S.smul_mem _ (Submodule.subset_span hh), ?_⟩
    --> ⊢ (NN w D - lev w D α • LinearMap.id) ((t - lev w D α)⁻¹ • h) = h
    rw [map_smul, inv_smul_eq_iff₀ (sub_ne_zero.2 a.ne)]; /-> ⊢ (NN w D - lev w D α • LinearMap.id) h = (t - lev w D α) • h -/ simp [b, sub_smul]
  obtain ⟨q, hq, e⟩ := h2 h1
  --> q : PX;  hq : q ∈ ↑S
  --> e : (NN w D - lev w D α • LinearMap.id) q = (NN w D) ((monomial α) 1) - lev w D α • (monomial α) 1
  rw [← sub_add_cancel (monomial α 1) q]
  --> ⊢ (monomial α) 1 - q + q ∈ Submodule.span ℝ {h | ∃ t ≤ lev w D α, (NN w D) h = t • h ∧ (t < Λ → l h = 0)}
  refine Submodule.add_mem _ (Submodule.subset_span ⟨_, le_rfl, ?_, fun ht => ?_⟩)
    (Submodule.span_mono (by rintro h ⟨t, a, b⟩; exact ⟨t, a.le, b⟩) hq)
  --> ⊢ (NN w D) ((monomial α) 1 - q) = lev w D α • ((monomial α) 1 - q)
  · rw [map_sub, smul_sub]; simp only [LinearMap.sub_apply, LinearMap.smul_apply, LinearMap.id_apply] at e
    --> e : (NN w D) q - lev w D α • q = (NN w D) ((monomial α) 1) - lev w D α • (monomial α) 1
    --> ⊢ (NN w D) ((monomial α) 1) - (NN w D) q = lev w D α • (monomial α) 1 - lev w D α • q
    linear_combination -e
  --> ht : lev w D α < Λ  ⊢ l ((monomial α) 1 - q) = 0
  · have : S ≤ LinearMap.ker l := Submodule.span_le.2 (by rintro h ⟨t, a, _, b⟩; /-> h : PX;  t : ℝ;  a : t < lev w D α;  left✝ : (NN w D) h = t • h;  b : t < Λ → l h = 0  ⊢ h ∈ ↑l.ker -/ exact b (a.trans ht))
    rw [map_sub, hl α ht, this hq, sub_zero]

omit hw in
lemma zero_of_char {F : XX → ℝ} (hF : Integrable F) (h : ∀ L : XX →L[ℝ] ℝ, ∫ X, F X • Complex.exp (L X * Complex.I) = 0) : ∀ᵐ X, F X = 0 := by
  have hG : Integrable fun X => -F X := hF.neg
  have := isFiniteMeasure_withDensity_ofReal hF.2
  --> this : IsFiniteMeasure (volume.withDensity fun x => ENNReal.ofReal (F x))
  have := isFiniteMeasure_withDensity_ofReal hG.2
  --> this : IsFiniteMeasure (volume.withDensity fun x => ENNReal.ofReal (-F x))
  have e : volume.withDensity (fun X => ENNReal.ofReal (F X)) = volume.withDensity fun X => ENNReal.ofReal (-F X) := by
    refine Measure.ext_of_charFunDual (funext fun L => ?_)
    --> L : StrongDual ℝ XX
    --> ⊢ charFunDual … L = charFunDual (volume.withDensity fun X => ENNReal.ofReal (-F X)) L
    have hi {F : XX → ℝ} (hF : Integrable F) : Integrable fun X => (F X).toNNReal • Complex.exp (L X * Complex.I) :=
      hF.real_toNNReal.smul_bdd (f := fun X => Complex.exp (L X * Complex.I)) 1 (Continuous.aestronglyMeasurable (by fun_prop)) (.of_forall fun X => by simp)
    simp only [charFunDual_apply, ENNReal.ofReal]
    --> ⊢ (∫ (v : XX), Complex.exp (↑(L v) * Complex.I) ∂volume.withDensity fun X => ↑(F X).toNNReal) = ∫ (v : XX), Complex.exp (↑(L v) * Complex.I) ∂volume.withDensity fun X => ↑(-F X).toNNReal
    rw [integral_withDensity_eq_integral_smul₀ hF.aemeasurable.real_toNNReal, integral_withDensity_eq_integral_smul₀ hG.aemeasurable.real_toNNReal,
      ← sub_eq_zero, ← integral_sub (hi hF) (hi hG), ← h L]
    --> ⊢ ∫ (a : XX), (F a).toNNReal • Complex.exp (↑(L a) * Complex.I) - (-F a).toNNReal • Complex.exp (↑(L a) * Complex.I) = ∫ (X : XX), F X • Complex.exp (↑(L X) * Complex.I)
    simp only [NNReal.smul_def, ← sub_smul, Real.coe_toNNReal', max_zero_sub_eq_self]
  filter_upwards [(withDensity_eq_iff_of_sigmaFinite hF.aemeasurable.ennreal_ofReal hG.aemeasurable.ennreal_ofReal).1 e] with X hX
  --> X : XX;  hX : ENNReal.ofReal (F X) = ENNReal.ofReal (-F X)
  have := congrArg ENNReal.toReal hX
  --> this : (ENNReal.ofReal (F X)).toReal = (ENNReal.ofReal (-F X)).toReal
  rwa [ENNReal.toReal_ofReal', ENNReal.toReal_ofReal', ← sub_eq_zero, max_zero_sub_eq_self] at this
omit hw in
lemma Tm.l2 {f : XX → ℝ} (h : Tm 1 f) : MemLp f 2 :=
  (memLp_two_iff_integrable_sq h.1.aestronglyMeasurable).2 (by simpa only [sq] using (h.weak.mul h).int)

lemma complete {u : XX → ℝ} (hu : MemLp u 2) (h : ∀ p, ∫ X, pg w p X * u X = 0) : ∀ᵐ X, u X = 0 := by
  have hF : Integrable fun X => gs w X * u X := (gs_C1 hw).tm.l2.integrable_mul hu
  refine (zero_of_char hF fun L => ?_).mono fun X hX => (mul_eq_zero.1 hX).resolve_left (gs_pos w X).ne'
  --> L : XX →L[ℝ] ℝ  ⊢ ∫ (X : XX), (gs w X * u X) • Complex.exp (↑(L X) * Complex.I) = 0
  have hs (X : XX) : HasSum (fun n : ℕ => ‖gs w X * u X‖ * ((‖L‖ * ‖X‖) ^ n / n.factorial)) (‖gs w X * u X‖ * Real.exp (‖L‖ * ‖X‖)) := by
    generalize ‖L‖ * ‖X‖ = t; rw [Real.exp_eq_exp_ℝ]; /-> t : ℝ  ⊢ HasSum (fun n => ‖gs w X * u X‖ * (t ^ n / ↑n.factorial)) (‖gs w X * u X‖ * NormedSpace.exp t) -/ exact (NormedSpace.expSeries_div_hasSum_exp t).mul_left _
  have key := hasSum_integral_of_dominated_convergence (μ := volume) (F := fun (n : ℕ) X => (gs w X * u X) • ((L X * Complex.I) ^ n / n.factorial))
    (f := fun X => (gs w X * u X) • Complex.exp (L X * Complex.I)) (fun n X => ‖gs w X * u X‖ * ((‖L‖ * ‖X‖) ^ n / n.factorial))
    (fun n => hF.1.smul (Continuous.aestronglyMeasurable (by fun_prop)))
    (fun n => .of_forall fun X => by
      --> n : ℕ;  X : XX
      --> ⊢ ‖(gs w X * u X) • ((↑(L X) * Complex.I) ^ n / ↑n.factorial)‖ ≤ ‖gs w X * u X‖ * ((‖L‖ * ‖X‖) ^ n / ↑n.factorial)
      rw [norm_smul]; refine mul_le_mul_of_nonneg_left ?_ (norm_nonneg _)
      --> ⊢ ‖(↑(L X) * Complex.I) ^ n / ↑n.factorial‖ ≤ (‖L‖ * ‖X‖) ^ n / ↑n.factorial
      rw [norm_div, norm_pow, norm_mul, Complex.norm_I, mul_one, Complex.norm_real, Complex.norm_natCast]
      --> ⊢ ‖L X‖ ^ n / ↑n.factorial ≤ (‖L‖ * ‖X‖) ^ n / ↑n.factorial
      exact div_le_div_of_nonneg_right (pow_le_pow_left₀ (norm_nonneg _) (L.le_opNorm X) n) (Nat.cast_nonneg _))
    (.of_forall fun X => (hs X).summable)
    (((gs_tm hw (norm_nonneg L)).l2.integrable_mul hu).norm.congr (.of_forall fun X => by
      --> X : XX
      --> ⊢ (fun a => ‖((fun X => gs w X * Real.exp (‖L‖ * ‖X‖)) * u) a‖) X = (fun a => ∑' (n : ℕ), ‖gs w a * u a‖ * ((‖L‖ * ‖a‖) ^ n / ↑n.factorial)) X
      simp only [(hs X).tsum_eq]; simp; /-> ⊢ |gs w X| * Real.exp (‖L‖ * ‖X‖) * |u X| = |gs w X| * |u X| * Real.exp (‖L‖ * ‖X‖) -/ ring))
    (.of_forall fun X => by
      --> X : XX
      --> ⊢ HasSum (fun n => (gs w X * u X) • ((↑(L X) * Complex.I) ^ n / ↑n.factorial)) ((gs w X * u X) • Complex.exp (↑(L X) * Complex.I))
      generalize L X * Complex.I = t; generalize gs w X * u X = r; rw [Complex.exp_eq_exp_ℂ]; /-> t : ℂ;  r : ℝ  ⊢ HasSum (fun n => r • (t ^ n / ↑n.factorial)) (r • NormedSpace.exp t) -/ exact (NormedSpace.expSeries_div_hasSum_exp t).const_smul r)
  --> key : HasSum (fun n => ∫ (a : XX), (gs w a * u a) • ((↑(L a) * Complex.I) ^ n / ↑n.factorial)) (∫ (a : XX), (gs w a * u a) • Complex.exp (↑(L a) * Complex.I))
  refine key.unique (hasSum_zero.congr_fun fun n => ?_)
  --> n : ℕ  ⊢ ∫ (a : XX), (gs w a * u a) • ((↑(L a) * Complex.I) ^ n / ↑n.factorial) = 0
  have e (X : XX) : (gs w X * u X) • ((L X * Complex.I) ^ n / n.factorial) =
      (pg w ((∑ i, MvPolynomial.X i * .C (L (ei i))) ^ n) X * u X) • (Complex.I ^ n / n.factorial) := by
    have : ∑ i, xi i X * L (ei i) = L X := by simpa only [map_sum, map_smul, smul_eq_mul] using congrArg L (xi_sum X)
    simp only [pg, pe, map_pow, map_sum, map_mul, MvPolynomial.eval_X, MvPolynomial.eval_C, this]; simp; /-> ⊢ ↑(gs w X) * ↑(u X) * … = ↑(L X) ^ n * ↑(gs w X) * ↑(u X) * (Complex.I ^ n / ↑n.factorial) -/ ring
  simp only [e, integral_smul_const, h, zero_smul]

lemma dense_bound {v : XX → ℝ} (hv : C1 1 v) {b : ℝ}
    (h : ∀ p, 2 * (∫ X, pg w p X * v X) - (∫ X, pg w p X * pg w p X) ≤ b) : ∫ X, v X * v X ≤ b := by
  have hi {f : XX → ℝ} (hf : MemLp f 2) (g : Lp ℝ 2 (volume : Measure XX)) : ⟪hf.toLp f, g⟫ = ∫ X, f X * g X := by
    rw [L2.inner_def]; apply integral_congr_ae; filter_upwards [hf.coeFn_toLp] with X e; /-> X : XX;  e : ↑↑(MemLp.toLp f hf) X = f X  ⊢ ⟪↑↑(MemLp.toLp f hf) X, ↑↑g X⟫ = f X * ↑↑g X -/ simp [e, mul_comm]
  have hi2 {f g : XX → ℝ} (hf : MemLp f 2) (hg : MemLp g 2) : ⟪hf.toLp f, hg.toLp g⟫ = ∫ X, f X * g X := by
    rw [hi]; apply integral_congr_ae; filter_upwards [hg.coeFn_toLp] with X e; /-> X : XX;  e : ↑↑(MemLp.toLp g hg) X = g X  ⊢ f X * ↑↑(MemLp.toLp g hg) X = f X * g X -/ simp [e]
  let T : PX →ₗ[ℝ] Lp ℝ 2 (volume : Measure XX) :=
    { toFun p := (pg_C1 hw p).tm.l2.toLp _
      map_add' p q := by rw [← MemLp.toLp_add]; congr 1; ext X; /-> p q : PX;  X : XX  ⊢ pg w (p + q) X = (pg w p + pg w q) X -/ simp [pg, pe, add_mul]
      map_smul' c p := by rw [← MemLp.toLp_const_smul]; congr 1; ext X; simp [pg, pe, mul_assoc] }
  have hd : DenseRange T := by
    refine Submodule.dense_iff_topologicalClosure_eq_top (s := LinearMap.range T).2 (Submodule.topologicalClosure_eq_top_iff.2 ?_)
    --> ⊢ T.rangeᗮ = ⊥
    refine (Submodule.eq_bot_iff _).2 fun u hu => Lp.eq_zero_iff_ae_eq_zero.2 (complete hw (Lp.memLp u) fun p => ?_)
    --> u : ↥(Lp ℝ 2 volume);  hu : u ∈ T.rangeᗮ;  p : PX  ⊢ ∫ (X : XX), pg w p X * ↑↑u X = 0
    exact (hi (pg_C1 hw p).tm.l2 u).symm.trans (hu (T p) ⟨p, rfl⟩)
  have := hd.induction_on (p := fun u => 2 * ⟪u, hv.tm.l2.toLp v⟫ - ⟪u, u⟫ ≤ b) (hv.tm.l2.toLp v)
    (isClosed_le (by fun_prop) continuous_const) fun p => by simpa only [T, LinearMap.coe_mk, AddHom.coe_mk, hi2] using h p
  --> this : 2 * ⟪MemLp.toLp v ⋯, MemLp.toLp v ⋯⟫ - ⟪MemLp.toLp v ⋯, MemLp.toLp v ⋯⟫ ≤ b
  rw [hi2] at this; /-> this : (2 * ∫ (X : XX), v X * v X) - ∫ (X : XX), v X * v X ≤ b -/ linarith

lemma oscillator {D : Ix → ℝ} (hD : ∀ i, 0 < D i) {Λ : ℝ} (hΛ : 0 < Λ) {v : XX → ℝ} (hv : C1 1 v)
    (hl : ∀ α, lev w D α < Λ → ∫ X, pg w (monomial α 1) X * v X = 0) :
    Λ * ∫ X, v X * v X ≤ ∫ X, ∑ i, D i * (an w i v X * an w i v X) := by
  have hP := pg_C1 hw
  --> hP : ∀ (p : PX), C1 1 (pg w p)
  have iP (p : PX) {f : XX → ℝ} (hf : C1 1 f) := ((hP p).tm.weak.mul hf.tm).int
  --> iP : ∀ (p : PX) {f : XX → ℝ}, C1 1 f → Integrable (fun X => pg w p X * f X) volume
  have iB {f g : XX → ℝ} (hf : C1 1 f) (hg : C1 1 g) : Integrable fun X => ∑ i, D i * (an w i f X * an w i g X) :=
    (Tm.sum fun i _ => ((an_tm w i hf).weak.mul (an_tm w i hg)).smul _).int
  have hlin {f : XX → ℝ} (hf : C1 1 f) : ∃ l : PX →ₗ[ℝ] ℝ, ∀ p, ∫ X, pg w p X * f X = l p :=
    ⟨{ toFun p := ∫ X, pg w p X * f X
       map_add' p q := by rw [← integral_add (iP p hf) (iP q hf)]; /-> f : XX → ℝ;  hf : C1 1 f;  p q : PX  ⊢ ∫ (X : XX), pg w (p + q) X * f X = ∫ (a : XX), pg w p a * f a + pg w q a * f a -/ simp [pg, pe, add_mul]
       map_smul' c p := by simp [pg, pe, mul_assoc, integral_const_mul] }, fun _ => rfl⟩
  obtain ⟨l, el⟩ := hlin hv
  --> l : PX →ₗ[ℝ] ℝ;  el : ∀ (p : PX), ∫ (X : XX), pg w p X * v X = l p
  choose I eI using fun p => hlin (hP p)
  --> I : PX → PX →ₗ[ℝ] ℝ;  eI : ∀ (p p_1 : PX), ∫ (X : XX), pg w p_1 X * pg w p X = (I p) p_1
  have Is (p q : PX) : I p q = I q p := by simp only [← eI, mul_comm]
  have Ip (p : PX) : 0 ≤ I p p := eI p p ▸ integral_nonneg fun _ => mul_self_nonneg _
  have eB (p : PX) {f : XX → ℝ} (hf : C1 1 f) : ∫ X, pg w (NN w D p) X * f X = ∫ X, ∑ i, D i * (an w i (pg w p) X * an w i f X) := by
    have := (NN_null hw D p hf).2
    --> this : ∫ (X : XX), (fun X => ∑ i, D i * (an w i (pg w p) X * an w i f X) - pg w ((NN w D) p) X * f X) X = 0
    rw [integral_sub (iB (hP p) hf) (iP _ hf)] at this; /-> this : (∫ (a : XX), ∑ i, D i * (an w i (pg w p) a * an w i f a)) - ∫ (a : XX), pg w ((NN w D) p) a * f a = 0 -/ linarith
  have Ns (p q : PX) : I p (NN w D q) = I q (NN w D p) := by rw [← eI, ← eI, eB _ (hP _), eB _ (hP _)]; /-> ⊢ ∫ (X : XX), ∑ i, D i * (an w i (pg w q) X * an w i (pg w p) X) = ∫ (X : XX), ∑ i, D i * (an w i (pg w p) X * an w i (pg w q) X) -/ simp only [mul_comm]
  have hb (k : PX) : 2 * l (NN w D k) - I k (NN w D k) ≤ ∫ X, ∑ i, D i * (an w i v X * an w i v X) := by
    rw [← el, ← eI, eB _ hv, eB _ (hP _), ← integral_const_mul, ← integral_sub ((iB (hP k) hv).const_mul 2) (iB (hP k) (hP k))]
    --> ⊢ ∫ (a : XX), 2 * ∑ i, D i * (an w i (pg w k) a * an w i v a) - ∑ i, D i * (an w i (pg w k) a * an w i (pg w k) a) ≤ …
    refine integral_mono (((iB (hP k) hv).const_mul 2).sub (iB (hP k) (hP k))) (iB hv hv) fun X => ?_
    --> X : XX
    --> ⊢ 2 * ∑ i, D i * (an w i (pg w k) X * an w i v X) - ∑ i, D i * (an w i (pg w k) X * an w i (pg w k) X) ≤ …
    simp only [Finset.mul_sum, ← Finset.sum_sub_distrib]
    --> ⊢ ∑ x, (2 * (D x * (an w x (pg w k) X * an w x v X)) - D x * (an w x (pg w k) X * an w x (pg w k) X)) ≤ …
    exact Finset.sum_le_sum fun i _ => by nlinarith [mul_nonneg (hD i).le (sq_nonneg (an w i v X - an w i (pg w k) X))]
  rw [← le_div_iff₀' hΛ]
  --> ⊢ ∫ (X : XX), v X * v X ≤ (∫ (X : XX), ∑ i, D i * (an w i v X * an w i v X)) / Λ
  refine dense_bound hw hv fun p => ?_
  --> p : PX  ⊢ (2 * ∫ (X : XX), pg w p X * v X) - ∫ (X : XX), pg w p X * pg w p X ≤ …
  rw [el, eI, le_div_iff₀' hΛ]
  --> ⊢ Λ * (2 * l p - (I p) p) ≤ ∫ (X : XX), ∑ i, D i * (an w i v X * an w i v X)
  have hp : p ∈ Submodule.span ℝ {h | ∃ t, NN w D h = t • h ∧ (t < Λ → l h = 0)} := by
    induction p using MvPolynomial.induction_on' with
    | monomial α c =>
      --> α : Ix →₀ ℕ;  c : ℝ
      --> ⊢ (monomial α) c ∈ Submodule.span ℝ {h | ∃ t, (NN w D) h = t • h ∧ (t < Λ → l h = 0)}
      rw [show monomial α c = c • (monomial α 1 : PX) by simp [MvPolynomial.smul_monomial]]
      --> ⊢ c • (monomial α) 1 ∈ Submodule.span ℝ {h | ∃ t, (NN w D) h = t • h ∧ (t < Λ → l h = 0)}
      exact Submodule.smul_mem _ _ (Submodule.span_mono (by rintro h ⟨t, _, b⟩; exact ⟨t, b⟩) (mono_span hw hD l Λ (by simpa only [el] using hl) α))
    --> p q : MvPolynomial Ix ℝ;  hp : p ∈ Submodule.span ℝ {h | ∃ t, (NN w D) h = t • h ∧ (t < Λ → l h = 0)}
    --> hq : q ∈ Submodule.span ℝ {h | ∃ t, (NN w D) h = t • h ∧ (t < Λ → l h = 0)}
    --> ⊢ p + q ∈ Submodule.span ℝ {h | ∃ t, (NN w D) h = t • h ∧ (t < Λ → l h = 0)}
    | add p q hp hq => exact add_mem hp hq
  obtain ⟨n, c, h, rfl⟩ := Submodule.mem_span_set'.1 hp
  --> n : ℕ;  c : Fin n → ℝ;  h : Fin n → ↑{h | ∃ t, (NN w D) h = t • h ∧ (t < Λ → l h = 0)}
  --> hp : ∑ i, c i • ↑(h i) ∈ Submodule.span ℝ {h | ∃ t, (NN w D) h = t • h ∧ (t < Λ → l h = 0)}
  --> ⊢ Λ * (2 * l (∑ i, c i • ↑(h i)) - (I (∑ i, c i • ↑(h i))) (∑ i, c i • ↑(h i))) ≤ …
  choose t ht h0 using fun a => (h a).2
  --> t : Fin n → ℝ;  ht : ∀ (a : Fin n), (NN w D) ↑(h a) = t a • ↑(h a)
  --> h0 : ∀ (a : Fin n), t a < Λ → l ↑(h a) = 0
  have ex (x y : Fin n → ℝ) : I (∑ a, x a • (h a).1) (∑ a, y a • (h a).1) = ∑ a, ∑ b, y a * x b * I (h a) (h b) := by
    rw [map_sum]; refine Finset.sum_congr rfl fun a _ => ?_
    --> a : Fin n;  x✝ : a ∈ Finset.univ
    --> ⊢ (I (∑ a, x a • ↑(h a))) (y a • ↑(h a)) = ∑ b, y a * x b * (I ↑(h a)) ↑(h b)
    rw [map_smul, Is]; /-> ⊢ y a • (I ↑(h a)) (∑ a, x a • ↑(h a)) = ∑ b, y a * x b * (I ↑(h a)) ↑(h b) -/ simp [Finset.mul_sum, mul_assoc]
  have hτ (x : ℝ) : ∃ τ σ : ℝ, σ * σ = 1 - τ ∧ (τ * x = Λ ∨ τ = 0 ∧ x < Λ) := by
    by_cases hx : x < Λ
    --> hx : x < Λ
    · exact ⟨0, 1, by simp [hx]⟩
    --> hx : ¬x < Λ
    · have : 0 < x := by linarith
      exact ⟨Λ / x, _, Real.mul_self_sqrt (sub_nonneg.2 ((div_le_one this).2 (not_lt.1 hx))), .inl (by field_simp)⟩
  choose τ σ hσ hτ using hτ
  --> τ σ : ℝ → ℝ;  hσ : ∀ (x : ℝ), σ x * σ x = 1 - τ x;  hτ : ∀ (x : ℝ), τ x * x = Λ ∨ τ x = 0 ∧ x < Λ
  refine le_trans ?_ (hb (∑ a, (c a * τ (t a)) • (h a).1))
  --> ⊢ … ≤ 2 * l ((NN w D) (∑ a, (c a * τ (t a)) • ↑(h a))) - (I (∑ a, (c a * τ (t a)) • ↑(h a))) ((NN w D) (∑ a, (c a * τ (t a)) • ↑(h a)))
  have e1 : NN w D (∑ a, (c a * τ (t a)) • (h a).1) = ∑ a, (c a * (τ (t a) * t a)) • (h a).1 := by
    simp only [map_sum, map_smul, ht, smul_smul, mul_assoc]
  have e2 : l (∑ a, (c a * (τ (t a) * t a)) • (h a).1) = Λ * l (∑ a, c a • (h a).1) := by
    simp only [map_sum, map_smul, Finset.mul_sum, smul_eq_mul]
    --> ⊢ ∑ x, c x * (τ (t x) * t x) * l ↑(h x) = ∑ i, Λ * (c i * l ↑(h i))
    refine Finset.sum_congr rfl fun a _ => ?_
    --> a : Fin n;  x✝ : a ∈ Finset.univ  ⊢ c a * (τ (t a) * t a) * l ↑(h a) = Λ * (c a * l ↑(h a))
    rcases hτ (t a) with e | e
    --> e : τ (t a) * t a = Λ
    · rw [e]; /-> ⊢ c a * Λ * l ↑(h a) = Λ * (c a * l ↑(h a)) -/ ring
    --> e : τ (t a) = 0 ∧ t a < Λ
    · simp [h0 a e.2]
  have e3 := mul_nonneg hΛ.le (Ip (∑ a, (c a * σ (t a)) • (h a).1))
  --> e3 : 0 ≤ Λ * (I (∑ a, (c a * σ (t a)) • ↑(h a))) (∑ a, (c a * σ (t a)) • ↑(h a))
  rw [e1, e2]; simp only [ex] at e3 ⊢
  --> e3 : 0 ≤ Λ * ∑ a, ∑ b, c a * σ (t a) * (c b * σ (t b)) * (I ↑(h a)) ↑(h b)
  --> ⊢ Λ * (2 * l (∑ i, c i • ↑(h i)) - ∑ a, ∑ b, c a * c b * (I ↑(h a)) ↑(h b)) ≤ 2 * (Λ * l (∑ a, c a • ↑(h a))) - ∑ a, ∑ b, c a * (τ (t a) * t a) * (c b * τ (t b)) * (I ↑(h a)) ↑(h b)
  have e4 : Λ * (∑ a, ∑ b, c a * σ (t a) * (c b * σ (t b)) * I (h a) (h b)) +
      ∑ a, ∑ b, c a * (τ (t a) * t a) * (c b * τ (t b)) * I (h a) (h b) = Λ * ∑ a, ∑ b, c a * c b * I (h a) (h b) := by
    simp only [Finset.mul_sum, ← Finset.sum_add_distrib]
    --> ⊢ ∑ x, ∑ x_1, (Λ * (c x * σ (t x) * (c x_1 * σ (t x_1)) * (I ↑(h x)) ↑(h x_1)) + c x * (τ (t x) * t x) * (c x_1 * τ (t x_1)) * (I ↑(h x)) ↑(h x_1)) = ∑ x, ∑ i, Λ * (c x * c i * (I ↑(h x)) ↑(h i))
    refine Finset.sum_congr rfl fun a _ => Finset.sum_congr rfl fun b _ => ?_
    --> a : Fin n;  x✝¹ : a ∈ Finset.univ;  b : Fin n;  x✝ : b ∈ Finset.univ
    --> ⊢ Λ * (c a * σ (t a) * (c b * σ (t b)) * (I ↑(h a)) ↑(h b)) + c a * (τ (t a) * t a) * (c b * τ (t b)) * (I ↑(h a)) ↑(h b) = Λ * (c a * c b * (I ↑(h a)) ↑(h b))
    have := Ns (h a) (h b)
    --> this : (I ↑(h a)) ((NN w D) ↑(h b)) = (I ↑(h b)) ((NN w D) ↑(h a))
    rw [ht, ht, map_smul, map_smul, Is (h b), smul_eq_mul, smul_eq_mul, mul_eq_mul_right_iff] at this
    --> this : t b = t a ∨ (I ↑(h a)) ↑(h b) = 0
    rcases this with e | e
    --> e : t b = t a
    · have : τ (t a) * (τ (t a) * t a - Λ) = 0 := by rcases hτ (t a) with e | e <;> simp [e]
      rw [e]; /-> ⊢ Λ * (c a * σ (t a) * (c b * σ (t a)) * (I ↑(h a)) ↑(h b)) + c a * (τ (t a) * t a) * (c b * τ (t a)) * (I ↑(h a)) ↑(h b) = Λ * (c a * c b * (I ↑(h a)) ↑(h b)) -/ linear_combination (c a * c b * I (h a) (h b)) * (Λ * hσ (t a) + this)
    --> e : (I ↑(h a)) ↑(h b) = 0
    · simp [e]
  linarith

lemma oscillator' {D : Ix → ℝ} (hD : ∀ i, 0 < D i) {Λ : ℝ} (hΛ : 0 < Λ) {v : XX → ℝ} (hv : C1 1 v)
    (hl : ∀ α, lev w D α < Λ → ∫ X, pg w (monomial α 1) X * v X = 0) :
    ∃ F : XX → ℝ, Integrable F ∧ 0 ≤ ∫ X, F X ∧ ∀ X ∈ U, F X =
      ∑ i, D i * (fderiv ℝ v X (ei i) * fderiv ℝ v X (ei i)) + (∑ i, (D i * w i ^ 2 * xi i X ^ 2 - D i * w i) - Λ) * v X ^ 2 := by
  have i1 : Integrable fun X => ∑ i, D i * (an w i v X * an w i v X) := (Tm.sum fun i _ => ((an_tm w i hv).weak.mul (an_tm w i hv)).smul _).int
  have i2 := (hv.tm.weak.mul hv.tm).int.const_mul Λ
  --> i2 : Integrable (fun x => Λ * (v x * v x)) volume
  have n := Null.sum (s := Finset.univ) fun i _ => (((C1.clm (xi i)).mul (hv.weak.mul hv)).null (ei i)).smul (D i * w i)
  --> n : Null fun X => ∑ i, D i * w i * (fderiv ℝ (fun X => (xi i) X * (v X * v X)) X) (ei i)
  refine ⟨_, (i1.sub n.1).sub i2, ?_, fun X hX => ?_⟩
  --> ⊢ 0 ≤ ∫ (X : XX), (((fun X => ∑ i, D i * (an w i v X * an w i v X)) - fun X => ∑ i, D i * w i * (fderiv ℝ (fun X => (xi i) X * (v X * v X)) X) (ei i)) - fun x => Λ * (v x * v x)) X
  · rw [integral_sub' (i1.sub n.1) i2, integral_sub' i1 n.1, n.2, integral_const_mul]; /-> ⊢ 0 ≤ (∫ (a : XX), ∑ i, D i * (an w i v a * an w i v a)) - 0 - Λ * ∫ (a : XX), v a * v a -/ linarith [oscillator hw hD hΛ hv hl]
  --> X : XX;  hX : X ∈ U
  --> ⊢ (((fun X => ∑ i, D i * (an w i v X * an w i v X)) - fun X => ∑ i, D i * w i * (fderiv ℝ (fun X => (xi i) X * (v X * v X)) X) (ei i)) - fun x => Λ * (v x * v x)) X = …
  · simp only [Pi.sub_apply]
    --> ⊢ … - … - Λ * (v X * v X) = …
    rw [sub_mul, ← add_sub_assoc, Finset.sum_mul, ← Finset.sum_sub_distrib, ← Finset.sum_add_distrib]
    --> ⊢ ∑ x, (D x * (an w x v X * an w x v X) - D x * w x * (fderiv ℝ (fun X => (xi x) X * (v X * v X)) X) (ei x)) - Λ * (v X * v X) = ∑ x, (D x * ((fderiv ℝ v X) (ei x) * (fderiv ℝ v X) (ei x)) + (D x * w x ^ 2 * (xi x) X ^ 2 - D x * w x) * v X ^ 2) - Λ * v X ^ 2
    refine congrArg₂ _ (Finset.sum_congr rfl fun i _ => ?_) (by ring)
    --> i : Ix;  x✝ : i ∈ Finset.univ
    --> ⊢ D i * (an w i v X * an w i v X) - D i * w i * (fderiv ℝ (fun X => (xi i) X * (v X * v X)) X) (ei i) = D i * ((fderiv ℝ v X) (ei i) * (fderiv ℝ v X) (ei i)) + (D i * w i ^ 2 * (xi i) X ^ 2 - D i * w i) * v X ^ 2
    rw [(C1.clm (xi i)).dmul (hv.weak.mul hv) hX, hv.dmul hv hX]
    --> ⊢ D i * (an w i v X * an w i v X) - D i * w i * ((xi i) X • (v X • fderiv ℝ v X + v X • fderiv ℝ v X) + (v X * v X) • fderiv ℝ (fun X => (xi i) X) X) (ei i) = …
    simp [an, xi_ei]; /-> ⊢ D i * (((fderiv ℝ v X) (ei i) + w i * ((xi i) X * v X)) * ((fderiv ℝ v X) (ei i) + w i * ((xi i) X * v X))) - D i * w i * ((xi i) X * (v X * (fderiv ℝ v X) (ei i)) + (xi i) X * (v X * (fderiv ℝ v X) (ei i)) + v X * v X) = … -/ ring
end Hermite

def ell (a b : ℝ) (v : XX → ℝ) (k : Fin dd) : ℝ := ∫ X, pg (two a b) (.X (.inl k)) X * v X
lemma two_pos' {a b : ℝ} (ha : 0 < a) (hb : 0 < b) (i : Ix) : 0 < two a b i := by cases i <;> assumption

/-- An odd state lies one quantum up; if it is also orthogonal to that level, it lies higher still. -/
lemma odd_oscillator {A B a b Λ : ℝ} (hA : 0 < A) (hB : 0 < B) (ha : 0 < a) (hb : 0 < b) (hΛ : 0 < Λ) {v : XX → ℝ} (hv : C1 1 v) (ho : Anti v)
    (h : Λ ≤ 2 * A * a ∨ (Λ ≤ 6 * A * a ∧ Λ ≤ 2 * A * a + 2 * B * b) ∧ ∀ k, ell a b v k = 0) :
    ∃ F : XX → ℝ, Integrable F ∧ 0 ≤ ∫ X, F X ∧ ∀ X ∈ U, F X = G A B (fderiv ℝ v X) (fderiv ℝ v X) +
      (A * a ^ 2 * ‖X.1‖ ^ 2 + B * b ^ 2 * ‖X.2‖ ^ 2 - (dd * (A * a + B * b) + Λ)) * v X ^ 2 := by
  obtain ⟨F, h1, h2, h3⟩ := oscillator' (two_pos' ha hb) (two_pos' hA hB) hΛ hv fun α hα => by
    --> α : Ix →₀ ℕ;  hα : lev (two a b) (two A B) α < Λ
    --> ⊢ ∫ (X : XX), pg (two a b) ((MvPolynomial.monomial α) 1) X * v X = 0
    rcases Nat.even_or_odd (∑ k, α (.inl k)) with he | he
    --> he : Even (∑ k, α (Sum.inl k))
    · have e (X : XX) : pg (two a b) (MvPolynomial.monomial α 1) (sw X) = pg (two a b) (MvPolynomial.monomial α 1) X := by
        have : ∏ k, (-X.1 k) ^ α (.inl k) = ∏ k, X.1 k ^ α (.inl k) := by
          rw [Finset.prod_congr rfl fun k _ => neg_pow (X.1 k) _, Finset.prod_mul_distrib, Finset.prod_pow_eq_pow_sum, he.neg_one_pow, one_mul]
        simp [pg, pe, gs, MvPolynomial.eval_monomial, xi_l, xi_r, sw, this]
      have := int_sw fun X => pg (two a b) (MvPolynomial.monomial α 1) X * v X
      --> this : ∫ (X : XX), pg (two a b) ((MvPolynomial.monomial α) 1) (sw X) * v (sw X) = ∫ (X : XX), pg (two a b) ((MvPolynomial.monomial α) 1) X * v X
      simp only [e, ho _, mul_neg, integral_neg] at this; /-> this : -∫ (a_1 : XX), pg (two a b) ((MvPolynomial.monomial α) 1) a_1 * v a_1 = … -/ linarith
    --> he : Odd (∑ k, α (Sum.inl k))
    have e : lev (two a b) (two A B) α = 2 * A * a * (∑ k, α (.inl k) : ℕ) + 2 * B * b * (∑ k, α (.inr k) : ℕ) := by
      simp [lev, two, Finset.mul_sum]
    have hge (m n : ℕ) (hm : m ≤ ∑ k, α (.inl k)) (hn : n ≤ ∑ k, α (.inr k)) : 2 * A * a * m + 2 * B * b * n < Λ :=
      lt_of_le_of_lt (by rw [e]; gcongr) hα
    rw [Nat.odd_iff] at he
    --> he : (∑ k, α (Sum.inl k)) % 2 = 1
    rcases h with h | ⟨h, hk⟩
    --> h : Λ ≤ 2 * A * a
    · have := hge 1 0 (by omega) (by omega); push_cast at this; /-> this : 2 * A * a * 1 + 2 * B * b * 0 < Λ -/ linarith
    --> h : Λ ≤ 6 * A * a ∧ Λ ≤ 2 * A * a + 2 * B * b;  hk : ∀ (k : Fin dd), ell a b v k = 0
    have n1 : ∑ k, α (.inl k) = 1 := by
      by_contra; have := hge 3 0 (by omega) (by omega); push_cast at this; /-> this✝ : ¬∑ k, α (Sum.inl k) = 1;  this : 2 * A * a * 3 + 2 * B * b * 0 < Λ  ⊢ False -/ linarith
    have n2 : ∑ k, α (.inr k) = 0 := by
      by_contra; have := hge 1 1 (by omega) (by omega); push_cast at this; /-> this✝ : ¬∑ k, α (Sum.inr k) = 0;  this : 2 * A * a * 1 + 2 * B * b * 1 < Λ  ⊢ False -/ linarith
    obtain ⟨i, rfl⟩ := (Finsupp.sum_eq_one_iff α).1 (by rw [Finsupp.sum_fintype _ _ fun _ => rfl, Fintype.sum_sum_type, n1, n2])
    --> i : Ix;  hα : (lev (two a b) (two A B) fun₀ | i => 1) < Λ
    --> he : (∑ k, (fun₀ | i => 1) (Sum.inl k)) % 2 = 1
    --> e : (lev (two a b) (two A B) fun₀ | i => 1) = 2 * A * a * ↑(∑ k, (fun₀ | i => 1) (Sum.inl k)) + 2 * B * b * ↑(∑ k, (fun₀ | i => 1) (Sum.inr k))
    --> hge : ∀ (m n : ℕ), m ≤ ∑ k, (fun₀ | i => 1) (Sum.inl k) → n ≤ ∑ k, (fun₀ | i => 1) (Sum.inr k) → 2 * A * a * ↑m + 2 * B * b * ↑n < Λ
    --> n1 : ∑ k, (fun₀ | i => 1) (Sum.inl k) = 1;  n2 : ∑ k, (fun₀ | i => 1) (Sum.inr k) = 0
    --> ⊢ ∫ (X : XX), pg (two a b) ((MvPolynomial.monomial fun₀ | i => 1) 1) X * v X = 0
    rcases i with k | k
    --> k : Fin dd;  hα : (lev (two a b) (two A B) fun₀ | Sum.inl k => 1) < Λ
    --> he : (∑ k_1, (fun₀ | Sum.inl k => 1) (Sum.inl k_1)) % 2 = 1
    --> e : (lev (two a b) (two A B) fun₀ | Sum.inl k => 1) = 2 * A * a * ↑(∑ k_1, (fun₀ | Sum.inl k => 1) (Sum.inl k_1)) + 2 * B * b * ↑(∑ k_1, (fun₀ | Sum.inl k => 1) (Sum.inr k_1))
    --> hge : ∀ (m n : ℕ), m ≤ ∑ k_1, (fun₀ | Sum.inl k => 1) (Sum.inl k_1) → n ≤ ∑ k_1, (fun₀ | Sum.inl k => 1) (Sum.inr k_1) → 2 * A * a * ↑m + 2 * B * b * ↑n < Λ
    --> n1 : ∑ k_1, (fun₀ | Sum.inl k => 1) (Sum.inl k_1) = 1
    --> n2 : ∑ k_1, (fun₀ | Sum.inl k => 1) (Sum.inr k_1) = 0
    --> ⊢ ∫ (X : XX), pg (two a b) ((MvPolynomial.monomial fun₀ | Sum.inl k => 1) 1) X * v X = 0
    · exact hk k
    --> k : Fin dd;  hα : (lev (two a b) (two A B) fun₀ | Sum.inr k => 1) < Λ
    --> he : (∑ k_1, (fun₀ | Sum.inr k => 1) (Sum.inl k_1)) % 2 = 1
    --> e : (lev (two a b) (two A B) fun₀ | Sum.inr k => 1) = 2 * A * a * ↑(∑ k_1, (fun₀ | Sum.inr k => 1) (Sum.inl k_1)) + 2 * B * b * ↑(∑ k_1, (fun₀ | Sum.inr k => 1) (Sum.inr k_1))
    --> hge : ∀ (m n : ℕ), m ≤ ∑ k_1, (fun₀ | Sum.inr k => 1) (Sum.inl k_1) → n ≤ ∑ k_1, (fun₀ | Sum.inr k => 1) (Sum.inr k_1) → 2 * A * a * ↑m + 2 * B * b * ↑n < Λ
    --> n1 : ∑ k_1, (fun₀ | Sum.inr k => 1) (Sum.inl k_1) = 1
    --> n2 : ∑ k_1, (fun₀ | Sum.inr k => 1) (Sum.inr k_1) = 0
    --> ⊢ ∫ (X : XX), pg (two a b) ((MvPolynomial.monomial fun₀ | Sum.inr k => 1) 1) X * v X = 0
    · simp at n1
  --> F : XX → ℝ;  h1 : Integrable F volume;  h2 : 0 ≤ ∫ (X : XX), F X
  --> h3 : ∀ X ∈ U, F X = ∑ i, two A B i * ((fderiv ℝ v X) (ei i) * (fderiv ℝ v X) (ei i)) + (∑ i, (two A B i * two a b i ^ 2 * (xi i) X ^ 2 - two A B i * two a b i) - Λ) * v X ^ 2
  refine ⟨F, h1, h2, fun X hX => (h3 X hX).trans ?_⟩
  --> X : XX;  hX : X ∈ U
  --> ⊢ ∑ i, two A B i * ((fderiv ℝ v X) (ei i) * (fderiv ℝ v X) (ei i)) + (∑ i, (two A B i * two a b i ^ 2 * (xi i) X ^ 2 - two A B i * two a b i) - Λ) * v X ^ 2 = …
  congr 2
  --> ⊢ … - Λ = … - (↑dd * (A * a + B * b) + Λ)
  simp [two, xi_l, xi_r, EuclideanSpace.norm_sq_eq, ← Finset.mul_sum]; /-> ⊢ A * a ^ 2 * ∑ i, X.1.ofLp i ^ 2 + B * b ^ 2 * ∑ i, X.2.ofLp i ^ 2 - (↑dd * (A * a) + ↑dd * (B * b)) - Λ = A * a ^ 2 * ∑ x, X.1.ofLp x ^ 2 + B * b ^ 2 * ∑ x, X.2.ofLp x ^ 2 - (↑dd * (A * a + B * b) + Λ) -/ ring

/-! ## Divergences of vector fields that depend on the triangle's shape -/
def sv (X : XX) : ℝ := 1 / 2 * (rr 0 X + rr 1 X + rr 2 X)
lemma sv_C1 : C1 0 sv := (((C1.rr 0).add (C1.rr 1)).add (C1.rr 2)).smul _
lemma dsv {X : XX} (hX : X ∈ U) : fderiv ℝ sv X = (1 / 2 : ℝ) • (dr 0 X + dr 1 X + dr 2 X) :=
  ((((has_dr 0 hX).add (has_dr 1 hX)).add (has_dr 2 hX)).const_mul _).fderiv
lemma rr_le_sv (i : Fin 3) (X : XX) : rr i X ≤ sv X := by
  obtain ⟨h, k⟩ := tri X; rw [abs_le] at k
  --> h : rr 2 X ≤ rr 0 X + rr 1 X;  k : -rr 2 X ≤ rr 0 X - rr 1 X ∧ rr 0 X - rr 1 X ≤ rr 2 X
  fin_cases i <;> simp [sv] <;> linarith
lemma sv_pos {X : XX} (hX : X ∈ U) : 0 < sv X := (rr_pos hX 0).trans_le (rr_le_sv 0 X)
lemma norm_le_sv (X : XX) : ‖X‖ ≤ sv X := by
  refine max_le (le_of_eq_of_le (by simp [rr, vec, lin_apply, pp, qq]) (rr_le_sv 2 X)) ?_
  --> ⊢ ‖X.2‖ ≤ sv X
  have e : vec 0 X + vec 1 X = (2 : ℝ) • X.2 := by simp [vec, lin_apply, pp, qq]; /-> ⊢ 2⁻¹ • X.1 + X.2 + ((-1 / 2) • X.1 + X.2) = 2 • X.2 -/ module
  have h : ‖vec 0 X + vec 1 X‖ ≤ rr 0 X + rr 1 X := norm_add_le _ _
  rw [e, norm_smul, Real.norm_two] at h; /-> h : 2 * ‖X.2‖ ≤ rr 0 X + rr 1 X -/ linarith [rr_le_sv 0 X, rr_le_sv 1 X]
lemma Tm.int_sing {f : XX → ℝ} (h : Tm 1 f) (i : Fin 3) : Integrable fun X => f X / sv X / rr i X := by
  obtain ⟨C, δ, hC, hδ, hb⟩ := h.decay
  --> C δ : ℝ;  hC : 0 ≤ C;  hδ : 0 < δ;  hb : ∀ X ∈ U, |f X| ≤ C * Real.exp (-(δ * ‖X‖))
  obtain ⟨L, hL⟩ := vec_equiv i
  --> L : XX ≃L[ℝ] XX;  hL : ∀ (X : XX), (L X).1 = (vec i) X
  obtain ⟨K, hK, hb2⟩ := L.toContinuousLinearMap.bound
  --> K : ℝ;  hK : 0 < K;  hb2 : ∀ (x : XX), ‖↑L x‖ ≤ K * ‖x‖
  obtain ⟨_, _, hI⟩ := haar_equiv volume volume L
  --> left✝ : 0 < w✝
  --> hI : ∀ (f : XX → ℝ), ∫ (x : XX), f (L x) = w✝ * ∫ (y : XX), f y ∧ (Integrable f volume → Integrable (fun x => f (L x)) volume)
  have hε : 0 < δ / K / 2 := by positivity
  have h0 := Measure.addHaar_submodule (volume : Measure XX) (LinearMap.ker ((LinearMap.snd ℝ E E).comp L.toLinearMap)) fun h => by
    --> h : (LinearMap.snd ℝ E E ∘ₗ ↑↑L).ker = ⊤  ⊢ False
    have := Submodule.eq_top_iff'.1 h (L.symm (0, ek 0))
    --> this : L.symm (0, ek 0) ∈ (LinearMap.snd ℝ E E ∘ₗ ↑↑L).ker
    simp [ek] at this
  --> h0 : volume ↑(LinearMap.snd ℝ E E ∘ₗ ↑↑L).ker = 0
  refine (((hI _).2 ((int_radial hε le_rfl).mul_prod (int_radial hε le_rfl))).const_mul (C * K)).mono'
    ((h.1.div sv_C1.tm.1).div (rr_cont i).measurable).aestronglyMeasurable ?_
  --> ⊢ ∀ᵐ (a : XX), ‖f a / sv a / rr i a‖ ≤ C * K * (Real.exp (-(δ / K / 2 * ‖(L a).1‖)) / ‖(L a).1‖ ^ 1 * (Real.exp (-(δ / K / 2 * ‖(L a).2‖)) / ‖(L a).2‖ ^ 1))
  filter_upwards [aeU, measure_eq_zero_iff_ae_notMem.1 h0] with X hX h0
  --> X : XX;  hX : X ∈ U;  h0 : X ∉ ↑(LinearMap.snd ℝ E E ∘ₗ ↑↑L).ker
  --> ⊢ ‖f X / sv X / rr i X‖ ≤ C * K * (Real.exp (-(δ / K / 2 * ‖(L X).1‖)) / ‖(L X).1‖ ^ 1 * (Real.exp (-(δ / K / 2 * ‖(L X).2‖)) / ‖(L X).2‖ ^ 1))
  have h0 : 0 < ‖(L X).2‖ := norm_pos_iff.2 h0
  have h1 := rr_pos hX i
  --> h1 : 0 < rr i X
  have h5 : ‖(L X).2‖ ≤ K * ‖X‖ := (norm_snd_le _).trans (hb2 X)
  have h2 : δ / K / 2 * (‖(L X).1‖ + ‖(L X).2‖) ≤ δ / K / 2 * (K * ‖X‖ + K * ‖X‖) :=
    mul_le_mul_of_nonneg_left (add_le_add ((norm_fst_le _).trans (hb2 X)) h5) hε.le
  have h3 : δ / K / 2 * (K * ‖X‖ + K * ‖X‖) = δ * ‖X‖ := by field_simp; ring
  have h4 : ‖(L X).1‖ = rr i X := by rw [hL]; rfl
  rw [h4] at h2 ⊢
  --> h2 : δ / K / 2 * (rr i X + ‖(L X).2‖) ≤ δ / K / 2 * (K * ‖X‖ + K * ‖X‖)
  --> ⊢ ‖f X / sv X / rr i X‖ ≤ C * K * (Real.exp (-(δ / K / 2 * rr i X)) / rr i X ^ 1 * …)
  rw [norm_div, norm_div, Real.norm_of_nonneg h1.le, Real.norm_of_nonneg (sv_pos hX).le]
  --> ⊢ ‖f X‖ / sv X / rr i X ≤ …
  calc _ ≤ C * Real.exp (-(δ / K / 2 * rr i X) + -(δ / K / 2 * ‖(L X).2‖)) / (‖(L X).2‖ / K) / rr i X :=
        div_le_div_of_nonneg_right (div_le_div₀ (by positivity) ((hb X hX).trans (mul_le_mul_of_nonneg_left (Real.exp_le_exp.2 (by linarith)) hC))
          (div_pos h0 hK) (((div_le_iff₀' hK).2 h5).trans (norm_le_sv X))) h1.le
    _ = _ := by rw [Real.exp_add, div_div_eq_mul_div]; /-> ⊢ C * (Real.exp (-(δ / K / 2 * rr i X)) * Real.exp (-(δ / K / 2 * ‖(L X).2‖))) * K / ‖(L X).2‖ / rr i X = … -/ ring
lemma int_sv {f : XX → ℝ} (hm : Measurable f) (h : Integrable fun X => f X / rr 0 X) : Integrable fun X => f X / sv X :=
  h.mono (hm.div sv_C1.tm.1).aestronglyMeasurable (aeU.mono fun X hX => by
    --> ⊢ ‖f X / sv X‖ ≤ ‖f X / rr 0 X‖
    rw [norm_div, norm_div, Real.norm_of_nonneg (rr_nn 0 X), Real.norm_of_nonneg (sv_pos hX).le]
    --> ⊢ ‖f X‖ / sv X ≤ ‖f X‖ / rr 0 X
    exact div_le_div_of_nonneg_left (norm_nonneg _) (rr_pos hX 0) (rr_le_sv 0 X))

def sd (A B : ℝ) (p : XX →L[ℝ] ℝ) (l : ℝ) (f : XX → ℝ) (X : XX) : ℝ :=
  (G A B p (fderiv ℝ f X) + l * f X) / sv X - G A B p (fderiv ℝ sv X) * f X / sv X ^ 2
lemma lap_sing (A B : ℝ) (i : Fin 3) {f : XX → ℝ} (h : C1 1 f) :
    Null fun X => sd A B (dr i X) (mm A B i i * ee / rr i X) f X := by
  have ms := sv_C1.tm.1
  --> ms : Measurable sv
  have h1 (v : XX) : Null fun X => dr i X v * fderiv ℝ f X v / sv X + (‖vec i v‖ ^ 2 + -1 * (dr i X v * dr i X v)) * f X / sv X / rr i X
      - dr i X v * fderiv ℝ sv X v * f X / sv X / sv X := by
    have t0 := (dr_tm i v).mul h.tm
    --> t0 : Tm 1 fun X => (dr i X) v * f X
    have t1 := (dr_tm i v).mul (h.dtm v)
    --> t1 : Tm 1 fun X => (dr i X) v * (fderiv ℝ f X) v
    have t2 := ((Tm.const (‖vec i v‖ ^ 2)).add (((dr_tm i v).mul (dr_tm i v)).smul (-1))).mul h.tm
    --> t2 : Tm 1 fun X => (‖(vec i) v‖ ^ 2 + -1 * ((dr i X) v * (dr i X) v)) * f X
    have t3 := ((dr_tm i v).mul (sv_C1.dtm v)).mul h.tm
    --> t3 : Tm 1 fun X => (dr i X) v * (fderiv ℝ sv X) v * f X
    refine ibp v (int_sv t0.1 (t0.int_div 0)) (((int_sv t1.1 (t1.int_div 0)).add (t2.int_sing i)).sub (int_sv (t3.1.div ms) (t3.int_sing 0)))
      (((t1.1.div ms).add ((t2.1.div ms).div (rr_cont i).measurable)).sub ((t3.1.div ms).div ms)) (fun X hX => ?_) fun X hX => ?_
    --> X : XX;  hX : ∀ (i : Fin 3), (vec i) X ≠ 0  ⊢ ContinuousAt (fun X => (dr i X) v * f X / sv X) X
    · simp only [dr_apply]
      --> ⊢ ContinuousAt (fun X => ⟪(vec i) v, (vec i) X⟫ / rr i X * f X / sv X) X
      exact ((ContinuousAt.div (by fun_prop) (rr_cont i).continuousAt (norm_ne_zero_iff.2 (hX i))).mul h.cont.continuousAt).div
        sv_C1.cont.continuousAt ((norm_pos_iff.2 (hX i)).trans_le (rr_le_sv i X)).ne'
    --> X : XX;  hX : X ∈ U  ⊢ ∃ F, HasFDerivAt (fun X => (dr i X) v * f X / sv X) F X ∧ F v = …
    · have hr := (rr_pos hX i).ne'
      --> hr : rr i X ≠ 0
      have hs := (sv_pos hX).ne'
      --> hs : sv X ≠ 0
      simp only [dr_apply, div_eq_mul_inv]
      --> ⊢ ∃ F, HasFDerivAt (fun X => ⟪(vec i) v, (vec i) X⟫ * (rr i X)⁻¹ * f X * (sv X)⁻¹) F X ∧ F v = ⟪(vec i) v, (vec i) X⟫ * (rr i X)⁻¹ * (fderiv ℝ f X) v * (sv X)⁻¹ + (‖(vec i) v‖ ^ 2 + -1 * (⟪(vec i) v, (vec i) X⟫ * (rr i X)⁻¹ * (⟪(vec i) v, (vec i) X⟫ * (rr i X)⁻¹))) * f X * (sv X)⁻¹ * (rr i X)⁻¹ - ⟪(vec i) v, (vec i) X⟫ * (rr i X)⁻¹ * (fderiv ℝ sv X) v * f X * (sv X)⁻¹ * (sv X)⁻¹
      refine ⟨_, (((cov i (vec i v)).hasFDerivAt.mul ((hasDerivAt_inv hr).comp_hasFDerivAt X (has_dr i hX))).mul (h.diff X hX)).mul
        ((hasDerivAt_inv hs).comp_hasFDerivAt X (sv_C1.diff X hX)), ?_⟩
      --> ⊢ ((⇑(cov i ((vec i) v)) * (fun y => y⁻¹) ∘ rr i * f) X • -(sv X ^ 2)⁻¹ • fderiv ℝ sv X + (sv X)⁻¹ • ((⇑(cov i ((vec i) v)) * (fun y => y⁻¹) ∘ rr i) X • fderiv ℝ f X + f X • ((cov i ((vec i) v)) X • -(rr i X ^ 2)⁻¹ • dr i X + ((fun y => y⁻¹) ∘ rr i) X • cov i ((vec i) v)))) v = …
      simp [dr_apply, cov_apply]; field_simp; /-> ⊢ -(⟪(vec i) v, (vec i) X⟫ * rr i X ^ 2 * f X * (fderiv ℝ sv X) v) + sv X * (⟪(vec i) v, (vec i) X⟫ * rr i X ^ 2 * (fderiv ℝ f X) v + f X * (-⟪(vec i) v, (vec i) X⟫ ^ 2 + rr i X ^ 2 * ‖(vec i) v‖ ^ 2)) = sv X * (⟪(vec i) v, (vec i) X⟫ * rr i X ^ 2 * (fderiv ℝ f X) v + f X * (rr i X ^ 2 * ‖(vec i) v‖ ^ 2 + -⟪(vec i) v, (vec i) X⟫ ^ 2)) - ⟪(vec i) v, (vec i) X⟫ * rr i X ^ 2 * f X * (fderiv ℝ sv X) v -/ ring
  refine (Null.sum (s := Finset.univ) fun k _ => (h1 (ei k)).smul (two A B k)).congr fun X hX => ?_
  --> X : XX;  hX : X ∈ U
  --> ⊢ ∑ i_1, two A B i_1 * ((dr i X) (ei i_1) * (fderiv ℝ f X) (ei i_1) / sv X + (‖(vec i) (ei i_1)‖ ^ 2 + -1 * ((dr i X) (ei i_1) * (dr i X) (ei i_1))) * f X / sv X / rr i X - (dr i X) (ei i_1) * (fderiv ℝ sv X) (ei i_1) * f X / sv X / sv X) = …
  have hr := (rr_pos hX i).ne'
  --> hr : rr i X ≠ 0
  have h2 : ∑ k, two A B k * ‖vec i (ei k)‖ ^ 2 - G A B (dr i X) (dr i X) = mm A B i i * ee := by
    rw [G_dr, ← rr_sq]; simp [two, ei, vec, lin_apply, norm_smul, norm_ek, mm, ee]; field_simp
  rw [← h2]
  --> ⊢ … = sd A B (dr i X) ((∑ k, two A B k * ‖(vec i) (ei k)‖ ^ 2 - G A B (dr i X) (dr i X)) / rr i X) f X
  simp only [sd, G, ← Finset.sum_sub_distrib, Finset.sum_div, Finset.sum_mul, ← Finset.sum_add_distrib]
  --> ⊢ … = ∑ x, ((two A B x * ((dr i X) (ei x) * (fderiv ℝ f X) (ei x)) + (two A B x * ‖(vec i) (ei x)‖ ^ 2 - two A B x * ((dr i X) (ei x) * (dr i X) (ei x))) / rr i X * f X) / sv X - two A B x * ((dr i X) (ei x) * (fderiv ℝ sv X) (ei x)) * f X / sv X ^ 2)
  exact Finset.sum_congr rfl fun k _ => by ring

def tv (X : XX) : ℝ := rr 1 X - rr 0 X
def sg (X : XX) : ℝ := if 0 < tv X then 1 else -1
lemma tv_C1 : C1 0 tv := (C1.rr 1).sub (C1.rr 0)
lemma sg_cases (X : XX) : sg X = 1 ∨ sg X = -1 := by unfold sg; /-> ⊢ (if 0 < tv X then 1 else -1) = 1 ∨ (if 0 < tv X then 1 else -1) = -1 -/ split_ifs <;> simp
lemma sg_abs (X : XX) : |sg X| = 1 := by rcases sg_cases X with h | h <;> simp [h]
lemma sg_loc {X : XX} (h : tv X ≠ 0) : sg =ᶠ[𝓝 X] fun _ => sg X := by
  rcases h.lt_or_gt with h | h
  --> h : tv X < 0
  · filter_upwards [(tv_C1.cont.tendsto X).eventually_lt_const h] with Y hY; /-> Y : XX;  hY : tv Y < 0  ⊢ sg Y = sg X -/ simp [sg, h.not_gt, hY.not_gt]
  --> h : 0 < tv X
  · filter_upwards [(tv_C1.cont.tendsto X).eventually_const_lt h] with Y hY; /-> Y : XX;  hY : 0 < tv Y  ⊢ sg Y = sg X -/ simp [sg, h, hY]
lemma C1.dsg {b : ℕ} {f : XX → ℝ} (h : C1 b f) {X : XX} (hX : X ∈ U) : HasFDerivAt (fun X => sg X * f X) (sg X • fderiv ℝ f X) X :=
  ((h.diff X hX).const_mul (sg X)).congr_of_eventuallyEq ((sg_loc (sub_ne_zero.2 hX.2.symm)).mono fun Y e => by simp only [e])
lemma C1.sgn {b : ℕ} {f : XX → ℝ} (h : C1 b f) (h0 : ∀ X, tv X = 0 → f X = 0) : C1 b fun X => sg X * f X := by
  have t : Tm 0 sg := (Tm.const 1).mono (Measurable.ite (measurableSet_lt measurable_const tv_C1.tm.1) measurable_const measurable_const)
    fun X _ => by simp [sg_abs]
  refine .of (continuous_iff_continuousAt.2 fun X => ?_) (fun _ => h.dsg) (t.mul h.tm) fun v => t.mul (h.dtm v)
  --> X : XX  ⊢ ContinuousAt (fun X => sg X * f X) X
  by_cases e : tv X = 0
  --> e : tv X = 0
  · have := h.cont.abs.tendsto X
    --> this : Tendsto (fun x => |f x|) (𝓝 X) (𝓝 |f X|)
    rw [ContinuousAt, h0 X e, mul_zero, tendsto_zero_iff_norm_tendsto_zero]
    --> ⊢ Tendsto (fun x => ‖sg x * f x‖) (𝓝 X) (𝓝 0)
    simpa [sg_abs, h0 X e] using this
  --> e : ¬tv X = 0
  · exact (sg_loc e).continuousAt.mul h.cont.continuousAt

/-- The shape coordinates `X = r₁ + r₂ - R`, `Y = R - T` and `T = |r₂ - r₁|`. -/
def uu : Fin 3 → XX → ℝ := ![fun X => rr 0 X + rr 1 X - rr 2 X, fun X => rr 2 X - sg X * tv X, fun X => sg X * tv X]
def du (X : XX) : Fin 3 → XX →L[ℝ] ℝ := ![dr 0 X + dr 1 X - dr 2 X, dr 2 X - sg X • (dr 1 X - dr 0 X), sg X • (dr 1 X - dr 0 X)]
lemma fin3 {P : Fin 3 → Prop} (h0 : P 0) (h1 : P 1) (h2 : P 2) (i : Fin 3) : P i := by fin_cases i <;> assumption
lemma uu_C1 : ∀ i, C1 0 (uu i) :=
  fin3 (((C1.rr 0).add (C1.rr 1)).sub (C1.rr 2)) ((C1.rr 2).sub (tv_C1.sgn fun _ => id)) (tv_C1.sgn fun _ => id)
lemma duu {X : XX} (hX : X ∈ U) : ∀ i, fderiv ℝ (uu i) X = du X i := by
  have h := tv_C1.dsg hX
  --> h : HasFDerivAt (fun X => sg X * tv X) (sg X • fderiv ℝ tv X) X
  rw [show fderiv ℝ tv X = _ from ((has_dr 1 hX).sub (has_dr 0 hX)).fderiv] at h
  --> h : HasFDerivAt (fun X => sg X * tv X) (sg X • (dr 1 X - dr 0 X)) X
  exact fin3 (((has_dr 0 hX).add (has_dr 1 hX)).sub (has_dr 2 hX)).fderiv ((has_dr 2 hX).sub h).fderiv h.fderiv
lemma sg_tv (X : XX) : sg X * tv X = |rr 0 X - rr 1 X| := by
  rw [abs_sub_comm, ← tv, sg]; split_ifs with h
  --> h : 0 < tv X  ⊢ 1 * tv X = |tv X|
  · simp [abs_of_pos h]
  --> h : ¬0 < tv X  ⊢ -1 * tv X = |tv X|
  · simp [abs_of_nonpos (not_lt.1 h)]
lemma uu_nn (X : XX) : ∀ i, 0 ≤ uu i X := by refine fin3 ?_ ?_ ?_ <;> simp [uu, sg_tv, tri X]
lemma uu_sw (X : XX) : ∀ i, uu i (sw X) = uu i X := by refine fin3 ?_ ?_ ?_ <;> simp [uu, sg_tv, rr_sw, abs_sub_comm, add_comm]

abbrev P3 := MvPolynomial (Fin 3) ℝ
def ev (X : XX) : P3 →+* ℝ := MvPolynomial.eval fun i => uu i X
@[simp] lemma ev_smul (X : XX) (c : ℝ) (P : P3) : ev X (c • P) = c * ev X P := MvPolynomial.smul_eval _ _ _
@[simp] lemma ev_X (X : XX) (i : Fin 3) : ev X (.X i) = uu i X := MvPolynomial.eval_X _
def mo (c : ℝ) (i j k : ℕ) : P3 := c • (.X 0 ^ i * .X 1 ^ j * .X 2 ^ k : P3)
@[simp] lemma ev_mo (X : XX) (c : ℝ) (i j k : ℕ) : ev X (mo c i j k) = c * (uu 0 X ^ i * uu 1 X ^ j * uu 2 X ^ k) := by simp [mo]
def pJ  : P3 := mo (1) 2 1 0 + mo (1) 2 0 1 + mo (2) 1 2 0 + mo (4) 1 1 1 + mo (2) 1 0 2 + mo (1) 0 3 0 + mo (3) 0 2 1 + mo (2) 0 1 2
def pS  : P3 := mo (1/2) 1 0 0 + mo (1) 0 1 0 + mo (1) 0 0 1
def pV (e kap : ℝ) : P3 := mo (1) 2 1 0 + mo (1) 2 0 1 + mo (e*kap) 2 0 0 + mo (2) 1 2 0 + mo (4) 1 1 1 + mo (2*e*kap - 4*e) 1 1 0 + mo (2) 1 0 2 + mo (2*e*kap - 4*e) 1 0 1 + mo (1) 0 3 0 + mo (3) 0 2 1 + mo (e*kap - 4*e) 0 2 0 + mo (2) 0 1 2 + mo (2*e*kap - 8*e) 0 1 1 + mo (-4*e) 0 0 2
def pU (a b c : ℝ) : P3 := mo (b/4) 2 0 0 + mo (b/2) 1 1 0 + mo (b/2) 1 0 1 + mo (a) 0 2 0 + mo (2*a) 0 1 1 + mo (a + b/4) 0 0 2 + mo (-c) 0 0 0
def pG (A B : ℝ) : Fin 3 → Fin 3 → P3 := ![![mo (A + 4*B) 2 1 0 + mo (A + 4*B) 2 0 1 + mo (8*B) 1 2 0 + mo (16*B) 1 1 1 + mo (2*A + 8*B) 1 0 2,
  mo (-A) 2 1 0 + mo (-A) 1 2 0,
  mo (-A) 2 0 1 + mo (-2*A) 1 1 1 + mo (-2*A) 1 0 2],
  ![mo (-A) 2 1 0 + mo (-A) 1 2 0,
  mo (2*A) 2 1 0 + mo (4*A) 1 2 0 + mo (4*A) 1 1 1 + mo (A + 4*B) 0 3 0 + mo (3*A + 12*B) 0 2 1 + mo (2*A + 8*B) 0 1 2,
  mo (-A) 2 1 0 + mo (-2*A) 1 2 0 + mo (-2*A) 1 1 1 + mo (-4*B) 0 3 0 + mo (-12*B) 0 2 1 + mo (-8*B) 0 1 2],
  ![mo (-A) 2 0 1 + mo (-2*A) 1 1 1 + mo (-2*A) 1 0 2,
  mo (-A) 2 1 0 + mo (-2*A) 1 2 0 + mo (-2*A) 1 1 1 + mo (-4*B) 0 3 0 + mo (-12*B) 0 2 1 + mo (-8*B) 0 1 2,
  mo (A) 2 1 0 + mo (A) 2 0 1 + mo (2*A) 1 2 0 + mo (4*A) 1 1 1 + mo (2*A) 1 0 2 + mo (4*B) 0 3 0 + mo (12*B) 0 2 1 + mo (8*B) 0 1 2]]
def pL (e A B : ℝ) : Fin 3 → P3 := ![mo (-A*e) 2 0 0 + mo (-A*e + 4*B*e) 1 1 0 + mo (-A*e + 4*B*e) 1 0 1 + mo (4*B*e) 0 2 0 + mo (8*B*e) 0 1 1 + mo (A*e + 4*B*e) 0 0 2,
  mo (A*e) 2 0 0 + mo (2*A*e) 1 1 0 + mo (2*A*e) 1 0 1 + mo (A*e) 0 2 0 + mo (3*A*e + 4*B*e) 0 1 1 + mo (A*e + 4*B*e) 0 0 2,
  mo (-A*e - 4*B*e) 0 1 1 + mo (-A*e - 4*B*e) 0 0 2]
lemma pJ_eq (X : XX) : ev X pJ = 4 * (rr 0 X * rr 1 X * rr 2 X) := by
  rcases sg_cases X with h | h <;> simp [pJ, uu, tv, h] <;> ring
lemma pJ_pos {X : XX} (hX : X ∈ U) : 0 < ev X pJ := by
  have := rr_pos hX 0; have := rr_pos hX 1; have := rr_pos hX 2; rw [pJ_eq]; /-> this✝¹ : 0 < rr 0 X;  this✝ : 0 < rr 1 X;  this : 0 < rr 2 X  ⊢ 0 < 4 * (rr 0 X * rr 1 X * rr 2 X) -/ positivity
lemma pS_eq (X : XX) : ev X pS = sv X := by simp [pS, uu, sv]; /-> ⊢ 2⁻¹ * (rr 0 X + rr 1 X - rr 2 X) + (rr 2 X - sg X * tv X) + sg X * tv X = 2⁻¹ * (rr 0 X + rr 1 X + rr 2 X) -/ ring
lemma pV_eq (κ : ℝ) {X : XX} (hX : X ∈ U) : ev X (pV ee κ) = ev X pJ * Vp κ X := by
  have := rr_pos hX 0; have := rr_pos hX 1; have := rr_pos hX 2
  --> this✝¹ : 0 < rr 0 X;  this✝ : 0 < rr 1 X;  this : 0 < rr 2 X
  rw [pJ_eq]; /-> ⊢ (ev X) (pV ee κ) = 4 * (rr 0 X * rr 1 X * rr 2 X) * Vp κ X -/ rcases sg_cases X with h | h <;> simp [pV, Vp, uu, tv, h] <;> field_simp <;> ring
lemma pU_eq (a b c : ℝ) (X : XX) : ev X (pU a b c) = a * ‖X.1‖ ^ 2 + b * ‖X.2‖ ^ 2 - c := by
  have e : a * ‖X.1‖ ^ 2 + b * ‖X.2‖ ^ 2 = a * rr 2 X ^ 2 + b * ((rr 0 X ^ 2 + rr 1 X ^ 2) / 2 - rr 2 X ^ 2 / 4) := by
    simp only [rr_sq, vec_inner]; simp only [pp, qq, Matrix.cons_val]; /-> ⊢ a * ‖X.1‖ ^ 2 + b * ‖X.2‖ ^ 2 = a * (1 * 1 * ‖X.1‖ ^ 2 + (1 * 0 + 0 * 1) * ⟪X.1, X.2⟫ + 0 * 0 * ‖X.2‖ ^ 2) + b * ((1 / 2 * (1 / 2) * ‖X.1‖ ^ 2 + (1 / 2 * 1 + 1 * (1 / 2)) * ⟪X.1, X.2⟫ + 1 * 1 * ‖X.2‖ ^ 2 + (-1 / 2 * (-1 / 2) * ‖X.1‖ ^ 2 + (-1 / 2 * 1 + 1 * (-1 / 2)) * ⟪X.1, X.2⟫ + 1 * 1 * ‖X.2‖ ^ 2)) / 2 - (1 * 1 * ‖X.1‖ ^ 2 + (1 * 0 + 0 * 1) * ⟪X.1, X.2⟫ + 0 * 0 * ‖X.2‖ ^ 2) / 4) -/ ring
  rw [e]; /-> ⊢ (ev X) (pU a b c) = a * rr 2 X ^ 2 + b * ((rr 0 X ^ 2 + rr 1 X ^ 2) / 2 - rr 2 X ^ 2 / 4) - c -/ rcases sg_cases X with h | h <;> simp [pU, uu, tv, h] <;> ring
lemma pG_eq (A B : ℝ) {X : XX} (hX : X ∈ U) (i j : Fin 3) : ev X (pG A B i j) = ev X pJ * G A B (du X i) (du X j) := by
  have := rr_pos hX 0; have := rr_pos hX 1; have := rr_pos hX 2
  --> this✝¹ : 0 < rr 0 X;  this✝ : 0 < rr 1 X;  this : 0 < rr 2 X
  rw [pJ_eq]
  --> ⊢ (ev X) (pG A B i j) = 4 * (rr 0 X * rr 1 X * rr 2 X) * G A B (du X i) (du X j)
  cases i using fin3 <;> cases j using fin3 <;>
    simp only [pG, du, Matrix.cons_val, G_add, add_G, G_sub, sub_G, G_smul, smul_G, G_dr, vec_inner', mm, pp, qq, map_add, ev_mo, uu, tv] <;>
    rcases sg_cases X with h | h <;> simp only [h] <;> field_simp <;> ring
def lr (A B : ℝ) (i : Fin 3) (X : XX) : ℝ := mm A B i i * ee / rr i X
def lu (A B : ℝ) (X : XX) : Fin 3 → ℝ :=
  ![lr A B 0 X + lr A B 1 X - lr A B 2 X, lr A B 2 X - sg X * (lr A B 1 X - lr A B 0 X), sg X * (lr A B 1 X - lr A B 0 X)]
lemma pL_eq (A B : ℝ) {X : XX} (hX : X ∈ U) (i : Fin 3) : ev X (pL ee A B i) = ev X pJ * lu A B X i := by
  have := rr_pos hX 0; have := rr_pos hX 1; have := rr_pos hX 2
  --> this✝¹ : 0 < rr 0 X;  this✝ : 0 < rr 1 X;  this : 0 < rr 2 X
  rw [pJ_eq]
  --> ⊢ (ev X) (pL ee A B i) = 4 * (rr 0 X * rr 1 X * rr 2 X) * lu A B X i
  cases i using fin3 <;>
    simp only [pL, lu, lr, Matrix.cons_val, mm, pp, qq, map_add, ev_mo, uu, tv] <;>
    rcases sg_cases X with h | h <;> simp only [h] <;> field_simp <;> ring

def vf (a : Fin 3 → XX → ℝ) (X : XX) : XX →L[ℝ] ℝ := ∑ i, a i X • du X i
def RD (A B : ℝ) (a : Fin 3 → XX → ℝ) (X : XX) : ℝ := ∑ i, (G A B (du X i) (fderiv ℝ (a i) X) + lu A B X i * a i X)
/-- A field with no flux through the plane `r₁ = r₂`. -/
def Adm (a : Fin 3 → XX → ℝ) : Prop := (∀ i, C1 0 (a i)) ∧ ∀ X, tv X = 0 → a 2 X = a 1 X
lemma Adm.sing {a : Fin 3 → XX → ℝ} (ha : Adm a) (A B : ℝ) {f : XX → ℝ} (hf : C1 1 f) : Null fun X =>
    (RD A B a X * f X + G A B (vf a X) (fderiv ℝ f X)) / sv X - G A B (vf a X) (fderiv ℝ sv X) * f X / sv X ^ 2 := by
  have h (i : Fin 3) := (ha.1 i).mul hf
  --> h : ∀ (i : Fin 3), C1 1 fun X => a i X * f X
  have k := ((h 2).sub (h 1)).sgn fun X e => by rw [ha.2 X e, sub_self]
  --> k : C1 1 fun X => sg X * (a 2 X * f X - a 1 X * f X)
  refine ((((((lap_sing A B 0 (h 0)).add (lap_sing A B 1 (h 0))).add ((lap_sing A B 2 (h 0)).smul (-1))).add (lap_sing A B 2 (h 1))).add
    (lap_sing A B 1 k)).add ((lap_sing A B 0 k).smul (-1))).congr fun X hX => ?_
  --> X : XX;  hX : X ∈ U  ⊢ (long)
  simp only [sd, (((h 2).sub (h 1)).dsg hX).fderiv, (((h 2).diff X hX).fun_sub ((h 1).diff X hX)).fderiv, (ha.1 _).dmul hf hX,
    RD, vf, Fin.sum_univ_three, du, lu, lr, Matrix.cons_val, G_add, add_G, G_sub, sub_G, G_smul, smul_G]
  ring
lemma Adm.reg {a : Fin 3 → XX → ℝ} (ha : Adm a) (A B : ℝ) {f : XX → ℝ} (hf : C1 1 f) :
    Null fun X => RD A B a X * f X + G A B (vf a X) (fderiv ℝ f X) :=
  (ha.sing A B (sv_C1.mul hf)).congr fun X hX => by
    --> ⊢ (RD A B a X * (sv X * f X) + G A B (vf a X) (fderiv ℝ (fun X => sv X * f X) X)) / sv X - G A B (vf a X) (fderiv ℝ sv X) * (sv X * f X) / sv X ^ 2 = RD A B a X * f X + G A B (vf a X) (fderiv ℝ f X)
    have := sv_pos hX
    --> this : 0 < sv X
    simp only [sv_C1.dmul hf hX, G_add, G_smul]; field_simp; /-> ⊢ RD A B a X * sv X * f X + (sv X * G A B (vf a X) (fderiv ℝ f X) + f X * G A B (vf a X) (fderiv ℝ sv X)) - f X * G A B (vf a X) (fderiv ℝ sv X) = sv X * (RD A B a X * f X + G A B (vf a X) (fderiv ℝ f X)) -/ ring

def Ric (A B : ℝ) (a : Fin 3 → XX → ℝ) (X : XX) : ℝ :=
  RD A B a X / sv X - (G A B (vf a X) (fderiv ℝ sv X) + G A B (vf a X) (vf a X)) / sv X ^ 2
/-- `∫ W f² ≤ Q f`, without a claim that `W f²` is integrable. -/
def Above (κ μ : ℝ) (W f : XX → ℝ) : Prop := ∀ g : XX → ℝ, Integrable g → (∀ X ∈ U, g X ≤ W X * f X ^ 2) → ∫ X, g X ≤ Q κ μ f

lemma riccati {κ μ A B : ℝ} {a b : Fin 3 → XX → ℝ} {j f W H : XX → ℝ} (ha : Adm a) (hb : Adm b) (hj : C1 0 j) (hf : C1 1 f)
    (hdj : ∀ X ∈ U, fderiv ℝ j X = vf b X) (hj1 : ∀ X ∈ U, A * j X ^ 2 ≤ 2 * (1 - μ) ∧ B * j X ^ 2 ≤ (1 + μ) / 2)
    (hW : ∀ X ∈ U, W X ≤ Vp κ X + Ric (2 * (1 - μ)) ((1 + μ) / 2) a X +
      j X * (RD A B b X - 2 * G A B (vf b X) (vf a X) / sv X - j X * (H X + Ric A B a X)))
    (hF : ∃ F : XX → ℝ, Integrable F ∧ 0 ≤ ∫ X, F X ∧ ∀ X ∈ U,
      F X = G A B (fderiv ℝ (fun X => j X * f X) X) (fderiv ℝ (fun X => j X * f X) X) + H X * (j X * f X) ^ 2) : Above κ μ W f := by
  intro g hg hle
  --> g : XX → ℝ;  hg : Integrable g volume;  hle : ∀ X ∈ U, g X ≤ W X * f X ^ 2
  --> ⊢ ∫ (X : XX), g X ≤ Q κ μ f
  obtain ⟨F, F1, F2, F3⟩ := hF
  --> F : XX → ℝ;  F1 : Integrable F volume;  F2 : 0 ≤ ∫ (X : XX), F X
  --> F3 : ∀ X ∈ U, F X = G A B (fderiv ℝ (fun X => j X * f X) X) (fderiv ℝ (fun X => j X * f X) X) + H X * (j X * f X) ^ 2
  have f2 := hf.weak.mul hf
  --> f2 : C1 1 fun X => f X * f X
  have n := ((ha.sing (2 * (1 - μ)) ((1 + μ) / 2) f2).add (hb.reg A B (hj.mul f2))).add ((ha.sing A B (hj.mul (hj.mul f2))).smul (-1))
  have key := integral_mono_ae (hg.add F1) ((qf_int κ μ hf hf).add n.1) (aeU.mono fun X hX => by
    --> X : XX;  hX : X ∈ U  ⊢ (long)
    have sq := G_nn _ _ (fderiv ℝ f X + (f X / sv X) • vf a X) (sub_nonneg.2 (hj1 X hX).1) (sub_nonneg.2 (hj1 X hX).2)
    --> sq : 0 ≤ G (2 * (1 - μ) - A * j X ^ 2) ((1 + μ) / 2 - B * j X ^ 2) (fderiv ℝ f X + (f X / sv X) • vf a X) (fderiv ℝ f X + (f X / sv X) • vf a X)
    --> ⊢ (long)
    have e (A' B' t : ℝ) (p : XX →L[ℝ] ℝ) : G (A' - A * t) (B' - B * t) p p = G A' B' p p - t * G A B p p := by
      rw [G_split, G_split A', G_split A]; /-> ⊢ (A' - A * t) * G 1 0 p p + (B' - B * t) * G 0 1 p p = A' * G 1 0 p p + B' * G 0 1 p p - t * (A * G 1 0 p p + B * G 0 1 p p) -/ ring
    rw [e] at sq
    --> sq : 0 ≤ G (2 * (1 - μ)) ((1 + μ) / 2) … … - j X ^ 2 * G A B (fderiv ℝ f X + (f X / sv X) • vf a X) (fderiv ℝ f X + (f X / sv X) • vf a X)
    --> ⊢ (long)
    have h1 := (hle X hX).trans (mul_le_mul_of_nonneg_right (hW X hX) (sq_nonneg (f X)))
    --> h1 : g X ≤ (Vp κ X + Ric (2 * (1 - μ)) ((1 + μ) / 2) a X + j X * (RD A B b X - 2 * G A B (vf b X) (vf a X) / sv X - j X * (H X + Ric A B a X))) * f X ^ 2
    --> ⊢ (long)
    simp only [Pi.add_apply, F3 X hX, qf, hj.dmul (hj.mul f2) hX, hj.dmul f2 hX, hj.dmul hf hX, hf.dmul hf hX, hdj X hX, Ric,
      G_add, add_G, G_smul, smul_G, G_comm _ _ (fderiv ℝ f X) (vf _ X), G_comm _ _ (vf a X) (vf b X)] at sq h1 ⊢
    --> h1 : g X ≤ (Vp κ X + (RD (2 * (1 - μ)) ((1 + μ) / 2) a X / sv X - (G (2 * (1 - μ)) ((1 + μ) / 2) (vf a X) (fderiv ℝ sv X) + G (2 * (1 - μ)) ((1 + μ) / 2) (vf a X) (vf a X)) / sv X ^ 2) + j X * (… - j X * (H X + (RD A B a X / sv X - (G A B (vf a X) (fderiv ℝ sv X) + G A B (vf a X) (vf a X)) / sv X ^ 2)))) * f X ^ 2
    --> ⊢ (long)
    linear_combination sq + h1)
  rw [integral_add' hg F1, integral_add' (qf_int κ μ hf hf) n.1, n.2] at key
  --> key : ∫ (a : XX), g a ∂volume + ∫ (a : XX), F a ∂volume ≤ (∫ (a : XX), qf κ μ f f a) + 0
  unfold Q; /-> ⊢ ∫ (X : XX), g X ≤ ∫ (X : XX), qf κ μ f f X -/ linarith

/-! ### Rational fields -/
def S3 (f : Fin 3 → P3) : P3 := f 0 + f 1 + f 2
def pD (cx cr : ℝ) : P3 := 1 + cx • .X 0 + cr • (.X 1 + .X 2)
def dP (D : P3) (m : ℕ) (P : P3) (i : Fin 3) : P3 := D * MvPolynomial.pderiv i P - (m : ℝ) • (MvPolynomial.pderiv i D * P)
def dv (e A B : ℝ) (D : P3) (m : ℕ) (a : Fin 3 → P3) : P3 :=
  S3 (fun i => S3 fun j => pG A B i j * dP D m (a i) j) + D * S3 fun i => pL e A B i * a i
def gm (A B : ℝ) (a b : Fin 3 → P3) : P3 := S3 fun i => a i * S3 fun j => pG A B i j * b j
def ric (e A B : ℝ) (D : P3) (m : ℕ) (a : Fin 3 → P3) : P3 :=
  D ^ m * (pS * dv e A B D (m + 1) a - D * gm A B (fun i => MvPolynomial.pderiv i pS) a) - gm A B a a
/-- The numerator of the local inequality. -/
def bigN (e κ μ A B ε s0 : ℝ) (D H J : P3) (m mj k : ℕ) (a : Fin 3 → P3) : P3 :=
  D ^ (2 * mj) * ((pS + s0 • 1) * (pS * pS * D ^ (2 * (m + 1)) * pV e κ + ric e (2 * (1 - μ)) ((1 + μ) / 2) D m a) - (4 * ε) • (pS * pS * pS * D ^ k)) +
  (pS + s0 • 1) * J * (pS * D ^ m * (pS * D ^ m * dv e A B D (mj + 1) (dP D mj J) - (2 : ℝ) • gm A B (dP D mj J) a) -
    J * (pS * pS * D ^ (2 * (m + 1)) * (pJ * H) + ric e A B D m a))
def rf (D : P3) (m : ℕ) (P : P3) (X : XX) : ℝ := ev X P / ev X D ^ m
lemma ev_C1 (P : P3) : C1 0 fun X => ev X P := C1.poly uu_C1 P
lemma dev (P : P3) {X : XX} (hX : X ∈ U) : fderiv ℝ (fun X => ev X P) X = ∑ i, ev X (MvPolynomial.pderiv i P) • du X i :=
  ContinuousLinearMap.ext fun v => by simpa [duu hX, ev] using dpoly uu_C1 P hX v
section
variable {D : P3} (hD : ∀ X, 1 ≤ ev X D)
include hD
lemma has_rf (m : ℕ) (P : P3) {X : XX} (hX : X ∈ U) : HasFDerivAt (rf D m P) (vf (fun i => rf D (m + 1) (dP D m P i)) X) X := by
  have h0 : ev X D ≠ 0 := by linarith [hD X]
  have h := ((ev_C1 P).diff X hX).mul (((hasDerivAt_pow m (ev X D)).inv (pow_ne_zero _ h0)).comp_hasFDerivAt X ((ev_C1 D).diff X hX))
  --> h : HasFDerivAt ((fun X => (ev X) P) * (fun x => x ^ m)⁻¹ ∘ fun X => (ev X) D) ((ev X) P • (-(↑m * (ev X) D ^ (m - 1)) / ((ev X) D ^ m) ^ 2) • fderiv ℝ (fun X => (ev X) D) X + ((fun x => x ^ m)⁻¹ ∘ fun X => (ev X) D) X • fderiv ℝ (fun X => (ev X) P) X) X
  refine h.congr_fderiv ?_
  --> ⊢ (ev X) P • (-(↑m * (ev X) D ^ (m - 1)) / ((ev X) D ^ m) ^ 2) • fderiv ℝ (fun X => (ev X) D) X + ((fun x => x ^ m)⁻¹ ∘ fun X => (ev X) D) X • fderiv ℝ (fun X => (ev X) P) X = vf … X
  simp only [dev _ hX, vf, Finset.smul_sum, smul_smul, ← Finset.sum_add_distrib, ← add_smul]
  --> ⊢ ∑ x, ((ev X) P * (-(↑m * (ev X) D ^ (m - 1)) / ((ev X) D ^ m) ^ 2 * (ev X) ((MvPolynomial.pderiv x) D)) + … * (ev X) ((MvPolynomial.pderiv x) P)) • du X x = ∑ x, rf D (m + 1) (dP D m P x) X • du X x
  refine Finset.sum_congr rfl fun i _ => congrArg (· • _) ?_
  --> i : Fin 3;  x✝ : i ∈ Finset.univ
  --> ⊢ (ev X) P * (… * (ev X) ((MvPolynomial.pderiv i) D)) + … * (ev X) ((MvPolynomial.pderiv i) P) = rf D (m + 1) (dP D m P i) X
  cases m <;> simp [rf, dP] <;> field_simp; ring
lemma rf_tm (m : ℕ) (P : P3) : Tm 0 (rf D m P) :=
  (ev_C1 P).tm.mono ((ev_C1 P).tm.1.div ((ev_C1 D).tm.1.pow_const m)) fun X _ => by
    --> ⊢ |rf D m P X| ≤ |(ev X) P|
    rw [rf, abs_div]; /-> ⊢ |(ev X) P| / |(ev X) D ^ m| ≤ |(ev X) P| -/ exact div_le_self (abs_nonneg _) ((one_le_pow₀ (hD X)).trans (le_abs_self _))
lemma rf_C1 (m : ℕ) (P : P3) : C1 0 (rf D m P) := by
  refine .of (F := fun X => ∑ i, rf D (m + 1) (dP D m P i) X • fderiv ℝ (uu i) X)
    ((ev_C1 P).cont.div ((ev_C1 D).cont.pow m) fun X => pow_ne_zero _ (by linarith [hD X]))
    (fun X hX => by simpa only [duu hX, vf] using has_rf hD m P hX) (rf_tm hD m P) fun v => ?_
  --> v : XX  ⊢ Tm 0 fun X => (∑ i, rf D (m + 1) (dP D m P i) X • fderiv ℝ (uu i) X) v
  simpa using Tm.sum (s := Finset.univ) fun i _ => (rf_tm hD (m + 1) (dP D m P i)).mul ((uu_C1 i).dtm v)
lemma gm_eq (A B : ℝ) (m n : ℕ) (a b : Fin 3 → P3) {X : XX} (hX : X ∈ U) : ev X (gm A B a b) =
    ev X pJ * ev X D ^ m * ev X D ^ n * G A B (vf (fun i => rf D m (a i)) X) (vf (fun i => rf D n (b i)) X) := by
  have h0 : ev X D ≠ 0 := by linarith [hD X]
  simp only [gm, S3, map_add, map_mul, pG_eq A B hX, vf, rf, Fin.sum_univ_three, G_add, add_G, G_smul, smul_G]
  field_simp; ring
lemma dv_eq (A B : ℝ) (m : ℕ) (a : Fin 3 → P3) {X : XX} (hX : X ∈ U) :
    ev X (dv ee A B D m a) = ev X pJ * ev X D ^ (m + 1) * RD A B (fun i => rf D m (a i)) X := by
  have h0 : ev X D ≠ 0 := by linarith [hD X]
  simp only [RD, (has_rf hD m _ hX).fderiv]
  --> ⊢ (ev X) (dv ee A B D m a) = (ev X) pJ * (ev X) D ^ (m + 1) * ∑ x, (G A B (du X x) (vf (fun i => rf D (m + 1) (dP D m (a x) i)) X) + lu A B X x * rf D m (a x) X)
  simp only [dv, S3, map_add, map_mul, pG_eq A B hX, pL_eq A B hX, vf, rf, Fin.sum_univ_three, G_add, G_smul]
  field_simp; ring
lemma ric_eq (A B : ℝ) (m : ℕ) (a : Fin 3 → P3) {X : XX} (hX : X ∈ U) :
    ev X (ric ee A B D m a) = ev X pJ * sv X ^ 2 * ev X D ^ (2 * (m + 1)) * Ric A B (fun i => rf D (m + 1) (a i)) X := by
  have := sv_pos hX
  --> this : 0 < sv X
  have e : vf (fun i => rf D 0 (MvPolynomial.pderiv i pS)) X = fderiv ℝ sv X := by
    have := dev pS hX; simp only [pS_eq] at this; /-> this : fderiv ℝ (fun X => sv X) X = ∑ i, (ev X) ((MvPolynomial.pderiv i) pS) • du X i -/ simp [this, vf, rf]
  simp only [ric, Ric, map_sub, map_mul, map_pow, pS_eq, dv_eq hD _ _ _ _ hX]
  --> ⊢ (ev X) D ^ m * (sv X * ((ev X) pJ * (ev X) D ^ (m + 1 + 1) * RD A B (fun i => rf D (m + 1) (a i)) X) - (ev X) D * (ev X) (gm A B (fun i => (MvPolynomial.pderiv i) pS) a)) - (ev X) (gm A B a a) = … * (RD A B (fun i => rf D (m + 1) (a i)) X / sv X - (G A B (vf (fun i => rf D (m + 1) (a i)) X) (fderiv ℝ sv X) + G A B (vf (fun i => rf D (m + 1) (a i)) X) (vf (fun i => rf D (m + 1) (a i)) X)) / sv X ^ 2)
  rw [gm_eq hD A B 0 (m + 1) _ _ hX, gm_eq hD A B (m + 1) (m + 1) _ _ hX, e, G_comm]
  --> ⊢ (ev X) D ^ m * (… - (ev X) D * ((ev X) pJ * (ev X) D ^ 0 * (ev X) D ^ (m + 1) * …)) - (ev X) pJ * (ev X) D ^ (m + 1) * (ev X) D ^ (m + 1) * … = (ev X) pJ * sv X ^ 2 * (ev X) D ^ (2 * (m + 1)) * (RD A B (fun i => rf D (m + 1) (a i)) X / sv X - (G A B (vf (fun i => rf D (m + 1) (a i)) X) (fderiv ℝ sv X) + G A B (vf (fun i => rf D (m + 1) (a i)) X) (vf (fun i => rf D (m + 1) (a i)) X)) / sv X ^ 2)
  field_simp; /-> ⊢ (ev X) pJ * ((ev X) D ^ m * (sv X * (ev X) D ^ (m + 1 + 1) * … - (ev X) D * (ev X) D ^ (m + 1) * …) - ((ev X) D ^ (m + 1)) ^ 2 * …) = (ev X) pJ * (ev X) D ^ (2 * (m + 1)) * (sv X * … - …) -/ ring
lemma bigN_le {κ μ A B ε s0 : ℝ} {H J : P3} {m mj k l : ℕ} {a : Fin 3 → P3} {X : XX} (hX : X ∈ U) (hs : 0 ≤ s0) (hk : k + l = 2 * (m + 1))
    (h : 0 ≤ ev X (bigN ee κ μ A B ε s0 D H J m mj k a)) :
    ε * sv X / (rr 0 X * rr 1 X * rr 2 X * (sv X + s0) * ev X D ^ l) ≤ Vp κ X + Ric (2 * (1 - μ)) ((1 + μ) / 2) (fun i => rf D (m + 1) (a i)) X +
      rf D mj J X * (RD A B (fun i => rf D (mj + 1) (dP D mj J i)) X -
        2 * G A B (vf (fun i => rf D (mj + 1) (dP D mj J i)) X) (vf (fun i => rf D (m + 1) (a i)) X) / sv X -
        rf D mj J X * (ev X H + Ric A B (fun i => rf D (m + 1) (a i)) X)) := by
  have h0 : 0 < ev X D := by linarith [hD X]
  have := sv_pos hX; have := rr_pos hX 0; have := rr_pos hX 1; have := rr_pos hX 2
  --> this✝² : 0 < sv X;  this✝¹ : 0 < rr 0 X;  this✝ : 0 < rr 1 X;  this : 0 < rr 2 X
  have e : ev X D ^ k = ev X D ^ (2 * (m + 1)) / ev X D ^ l := by rw [← hk, pow_add]; /-> ⊢ (ev X) D ^ k = (ev X) D ^ k * (ev X) D ^ l / (ev X) D ^ l -/ field_simp
  simp only [bigN, map_add, map_sub, map_mul, map_pow, map_one, ev_smul, pS_eq, dv_eq hD _ _ _ _ hX, ric_eq hD _ _ _ _ hX,
    gm_eq hD A B (mj + 1) (m + 1) _ _ hX, pV_eq κ hX, pJ_eq, e] at h
  rw [← sub_nonneg]
  --> ⊢ 0 ≤ … - ε * sv X / (rr 0 X * rr 1 X * rr 2 X * (sv X + s0) * (ev X) D ^ l)
  refine (div_nonneg h (b := 4 * (rr 0 X * rr 1 X * rr 2 X) * (sv X + s0) * sv X ^ 2 * ev X D ^ (2 * (m + 1)) * ev X D ^ (2 * mj)) (by positivity)).trans_eq ?_
  rw [rf]
  generalize Ric (2 * (1 - μ)) _ _ X = t
  --> t : ℝ  ⊢ (long)
  field_simp; ring
end

/-! ## Tables of coefficients, and positivity from Bernstein coefficients -/
section Poly
open Finset (range)
open MvPolynomial (coeff monomial pderiv)
def tr (i j k : ℕ) : Fin 3 →₀ ℕ := Finsupp.equivFunOnFinite.symm ![i, j, k]
@[simp] lemma tr_apply (i j k : ℕ) (t : Fin 3) : tr i j k t = ![i, j, k] t := rfl
lemma fs_ext {α β : Fin 3 →₀ ℕ} : α = β ↔ α 0 = β 0 ∧ α 1 = β 1 ∧ α 2 = β 2 :=
  ⟨fun h => by simp [h], fun h => Finsupp.ext (fin3 h.1 h.2.1 h.2.2)⟩
@[simp] lemma tr_eta (α : Fin 3 →₀ ℕ) : tr (α 0) (α 1) (α 2) = α := by simp [fs_ext]
abbrev T3 := ℕ → ℕ → ℕ → ℝ
structure Rep (N : ℕ) (p : T3) (P : P3) : Prop where
  eq : ∀ i j k, coeff (tr i j k) P = p i j k
  deg : ∀ i j k, N < i + j + k → p i j k = 0
variable {N M K : ℕ} {p q : T3} {P R : P3}
lemma Rep.mono (h : Rep N p P) (l : N ≤ M) : Rep M p P := ⟨h.1, fun i j k e => h.2 i j k (by omega)⟩
lemma Rep.add (h : Rep N p P) (g : Rep N q R) : Rep N (fun i j k => p i j k + q i j k) (P + R) :=
  ⟨by simp [h.1, g.1], fun i j k e => by simp [h.2 i j k e, g.2 i j k e]⟩
lemma Rep.sub (h : Rep N p P) (g : Rep N q R) : Rep N (fun i j k => p i j k - q i j k) (P - R) :=
  ⟨by simp [h.1, g.1], fun i j k e => by simp [h.2 i j k e, g.2 i j k e]⟩
lemma Rep.smul (c : ℝ) (h : Rep N p P) : Rep N (fun i j k => c * p i j k) (c • P) :=
  ⟨by simp [h.1], fun i j k e => by simp [h.2 i j k e]⟩
lemma mo_eq (c : ℝ) (i j k : ℕ) : mo c i j k = monomial (tr i j k) c := by
  simp [mo, MvPolynomial.monomial_eq, Fin.prod_univ_three, MvPolynomial.smul_eq_C_mul]
lemma Rep.mo (t : ℝ) (a b c : ℕ) (h : a + b + c ≤ N) : Rep N (fun i j k => if (a = i ∧ b = j) ∧ c = k then t else 0) (mo t a b c) :=
  ⟨by simp [mo_eq, fs_ext, and_assoc], fun i j k e => if_neg (by omega)⟩
lemma Rep.congr (h : Rep N p P) (e : ∀ i j k, q i j k = p i j k) (e2 : R = P) : Rep N q R := by
  rwa [e2, show q = p by ext i j k; /-> i j k : ℕ  ⊢ q i j k = p i j k -/ exact e i j k]
lemma Rep.mul (h : Rep N p P) (g : Rep M q R) (l : N + M ≤ K) :
    Rep K (fun i j k => if i + j + k ≤ K then ∑ a ∈ range (min i N + 1), ∑ b ∈ range (min j N + 1), ∑ c ∈ range (min k N + 1),
      p a b c * q (i - a) (j - b) (k - c) else 0) (P * R) := by
  refine ⟨fun i j k => ?_, fun i j k e => by simp [e.not_ge]⟩
  --> i j k : ℕ  ⊢ coeff (tr i j k) (P * R) = …
  have : coeff (tr i j k) (P * R) = ∑ t ∈ range (min i N + 1) ×ˢ range (min j N + 1) ×ˢ range (min k N + 1),
      p t.1 t.2.1 t.2.2 * q (i - t.1) (j - t.2.1) (k - t.2.2) := by
    rw [MvPolynomial.coeff_mul]; symm
    --> ⊢ … = ∑ x ∈ Finset.HasAntidiagonal.antidiagonal (tr i j k), coeff x.1 P * coeff x.2 R
    refine Finset.sum_bij_ne_zero (fun t _ _ => (tr t.1 t.2.1 t.2.2, tr (i - t.1) (j - t.2.1) (k - t.2.2))) ?_ ?_ ?_ (by simp [h.1, g.1])
    --> ⊢ ∀ a ∈ …, p a.1 a.2.1 a.2.2 * q (i - a.1) (j - a.2.1) (k - a.2.2) ≠ 0 → (tr a.1 a.2.1 a.2.2, tr (i - a.1) (j - a.2.1) (k - a.2.2)) ∈ …
    · intro t ht _; simp [fs_ext] at ht ⊢; /-> t : ℕ × ℕ × ℕ;  h₂✝ : p t.1 t.2.1 t.2.2 * q (i - t.1) (j - t.2.1) (k - t.2.2) ≠ 0;  ht : (t.1 ≤ i ∧ t.1 ≤ N) ∧ (t.2.1 ≤ j ∧ t.2.1 ≤ N) ∧ t.2.2 ≤ k ∧ t.2.2 ≤ N  ⊢ t.1 + (i - t.1) = i ∧ t.2.1 + (j - t.2.1) = j ∧ t.2.2 + (k - t.2.2) = k -/ omega
    --> ⊢ ∀ a₁ ∈ …, p a₁.1 a₁.2.1 a₁.2.2 * q (i - a₁.1) (j - a₁.2.1) (k - a₁.2.2) ≠ 0 → ∀ a₂ ∈ Finset.range (min i N + 1) ×ˢ Finset.range (min j N + 1) ×ˢ Finset.range (min k N + 1), p a₂.1 a₂.2.1 a₂.2.2 * q (i - a₂.1) (j - a₂.2.1) (k - a₂.2.2) ≠ 0 → (tr a₁.1 a₁.2.1 a₁.2.2, tr (i - a₁.1) (j - a₁.2.1) (k - a₁.2.2)) = (tr a₂.1 a₂.2.1 a₂.2.2, tr (i - a₂.1) (j - a₂.2.1) (k - a₂.2.2)) → a₁ = a₂
    · intro t _ _ s _ _ e; simp [fs_ext, Prod.ext_iff] at e ⊢; omega
    --> ⊢ ∀ b ∈ …, coeff b.1 P * coeff b.2 R ≠ 0 → ∃ a, ∃ (_ : a ∈ Finset.range (min i N + 1) ×ˢ Finset.range (min j N + 1) ×ˢ Finset.range (min k N + 1)) (_ : p a.1 a.2.1 a.2.2 * q (i - a.1) (j - a.2.1) (k - a.2.2) ≠ 0), (tr a.1 a.2.1 a.2.2, tr (i - a.1) (j - a.2.1) (k - a.2.2)) = b
    · rintro ⟨α, β⟩ e n
      --> α β : Fin 3 →₀ ℕ;  e : (α, β) ∈ Finset.HasAntidiagonal.antidiagonal (tr i j k)
      --> n : coeff (α, β).1 P * coeff (α, β).2 R ≠ 0  ⊢ ∃ a, ∃ (_ : …) (_ : …), … = (α, β)
      rw [← tr_eta α, ← tr_eta β, h.1, g.1] at n
      --> n : p (α 0) (α 1) (α 2) * q (β 0) (β 1) (β 2) ≠ 0
      have := mt (h.2 _ _ _) (left_ne_zero_of_mul n)
      --> this : ¬N < α 0 + α 1 + α 2
      obtain ⟨rfl, rfl, rfl⟩ : α 0 + β 0 = i ∧ α 1 + β 1 = j ∧ α 2 + β 2 = k := by simpa [fs_ext] using e
      --> ⊢ ∃ a, ∃ (_ : a ∈ Finset.range (min (α 0 + β 0) N + 1) ×ˢ Finset.range (min (α 1 + β 1) N + 1) ×ˢ Finset.range (min (α 2 + β 2) N + 1)) (_ : p a.1 a.2.1 a.2.2 * q (α 0 + β 0 - a.1) (α 1 + β 1 - a.2.1) (α 2 + β 2 - a.2.2) ≠ 0), (tr a.1 a.2.1 a.2.2, tr (α 0 + β 0 - a.1) (α 1 + β 1 - a.2.1) (α 2 + β 2 - a.2.2)) = (α, β)
      exact ⟨(α 0, α 1, α 2), by simp; omega, by simpa using n, by simp⟩
  rw [this]; split_ifs with e
  --> e : i + j + k ≤ K
  --> ⊢ ∑ t ∈ Finset.range (min i N + 1) ×ˢ Finset.range (min j N + 1) ×ˢ Finset.range (min k N + 1), p t.1 t.2.1 t.2.2 * q (i - t.1) (j - t.2.1) (k - t.2.2) = …
  · simp only [Finset.sum_product]
  --> e : ¬i + j + k ≤ K
  --> ⊢ ∑ t ∈ Finset.range (min i N + 1) ×ˢ Finset.range (min j N + 1) ×ˢ Finset.range (min k N + 1), p t.1 t.2.1 t.2.2 * q (i - t.1) (j - t.2.1) (k - t.2.2) = 0
  · refine Finset.sum_eq_zero fun t _ => ?_
    --> t : ℕ × ℕ × ℕ
    --> x✝ : t ∈ Finset.range (min i N + 1) ×ˢ Finset.range (min j N + 1) ×ˢ Finset.range (min k N + 1)
    by_cases ht : N < t.1 + t.2.1 + t.2.2
    --> ht : N < t.1 + t.2.1 + t.2.2
    · rw [h.2 _ _ _ ht, zero_mul]
    --> ht : ¬N < t.1 + t.2.1 + t.2.2
    · rw [g.2 _ _ _ (by omega), mul_zero]
lemma coeff_pd (t : Fin 3) (α : Fin 3 →₀ ℕ) (P : P3) : coeff α (pderiv t P) = ((α t + 1 : ℕ) : ℝ) * coeff (α + Finsupp.single t 1) P := by
  rw [MvPolynomial.coeff_pderiv]; push_cast; /-> ⊢ coeff (α + fun₀ | t => 1) P * (↑(α t) + 1) = (↑(α t) + 1) * coeff (α + fun₀ | t => 1) P -/ ring
lemma Rep.d0 (h : Rep (N + 1) p P) : Rep N (fun i j k => ((i + 1 : ℕ) : ℝ) * p (i + 1) j k) (pderiv 0 P) :=
  ⟨fun i j k => by rw [coeff_pd, ← h.1]; congr 2; simp [fs_ext], fun i j k e => by rw [h.2 _ _ _ (by omega), mul_zero]⟩
lemma Rep.d1 (h : Rep (N + 1) p P) : Rep N (fun i j k => ((j + 1 : ℕ) : ℝ) * p i (j + 1) k) (pderiv 1 P) :=
  ⟨fun i j k => by rw [coeff_pd, ← h.1]; congr 2; simp [fs_ext], fun i j k e => by rw [h.2 _ _ _ (by omega), mul_zero]⟩
lemma Rep.d2 (h : Rep (N + 1) p P) : Rep N (fun i j k => ((k + 1 : ℕ) : ℝ) * p i j (k + 1)) (pderiv 2 P) :=
  ⟨fun i j k => by rw [coeff_pd, ← h.1]; congr 2; simp [fs_ext], fun i j k e => by rw [h.2 _ _ _ (by omega), mul_zero]⟩
lemma Rep.ex (h : ∀ i j k, N < i + j + k → p i j k = 0) : ∃ P, Rep N p P := by
  refine ⟨∑ α ∈ Finset.Iic (tr N N N), monomial α (p (α 0) (α 1) (α 2)), fun i j k => ?_, h⟩
  --> i j k : ℕ  ⊢ coeff (tr i j k) (∑ α ≤ tr N N N, (monomial α) (p (α 0) (α 1) (α 2))) = p i j k
  simp only [MvPolynomial.coeff_sum, MvPolynomial.coeff_monomial, Finset.sum_ite_eq']
  --> ⊢ (if tr i j k ∈ Finset.Iic (tr N N N) then p ((tr i j k) 0) ((tr i j k) 1) ((tr i j k) 2) else 0) = p i j k
  split_ifs with e
  --> e : tr i j k ∈ Finset.Iic (tr N N N)  ⊢ p ((tr i j k) 0) ((tr i j k) 1) ((tr i j k) 2) = p i j k
  · rfl
  --> e : tr i j k ∉ Finset.Iic (tr N N N)  ⊢ 0 = p i j k
  · exact (h i j k (by contrapose! e; exact Finset.mem_Iic.2 (fin3 (by simp; omega) (by simp; omega) (by simp; omega)))).symm
lemma Rep.eval (h : Rep N p P) (u : Fin 3 → ℝ) : MvPolynomial.eval u P =
    ∑ m ∈ range (N + 1), ∑ i ∈ range (m + 1), ∑ j ∈ range (m - i + 1), p i j (m - i - j) * (u 0 ^ i * u 1 ^ j * u 2 ^ (m - i - j)) := by
  simp only [MvPolynomial.eval_eq', Finset.sum_sigma', Fin.prod_univ_three]; symm
  --> ⊢ ∑ x ∈ (Finset.range (N + 1)).sigma fun a => (Finset.range (a + 1)).sigma fun a_1 => Finset.range (a - a_1 + 1), p x.snd.fst x.snd.snd (x.fst - x.snd.fst - x.snd.snd) * (u 0 ^ x.snd.fst * u 1 ^ x.snd.snd * u 2 ^ (x.fst - x.snd.fst - x.snd.snd)) = ∑ x ∈ MvPolynomial.support P, coeff x P * (u 0 ^ x 0 * u 1 ^ x 1 * u 2 ^ x 2)
  refine Finset.sum_bij_ne_zero (fun t _ _ => tr t.2.1 t.2.2 (t.1 - t.2.1 - t.2.2)) ?_ ?_ ?_ (by simp [h.1])
  --> ⊢ ∀ a ∈ …, p a.snd.fst a.snd.snd (a.fst - a.snd.fst - a.snd.snd) * (u 0 ^ a.snd.fst * u 1 ^ a.snd.snd * u 2 ^ (a.fst - a.snd.fst - a.snd.snd)) ≠ 0 → tr a.snd.fst a.snd.snd (a.fst - a.snd.fst - a.snd.snd) ∈ MvPolynomial.support P
  · intro t _ n; /-> t : (_ : ℕ) × (_ : ℕ) × ℕ;  h₁✝ : t ∈ (Finset.range (N + 1)).sigma fun a => (Finset.range (a + 1)).sigma fun a_1 => Finset.range (a - a_1 + 1);  n : p t.snd.fst t.snd.snd (t.fst - t.snd.fst - t.snd.snd) * (u 0 ^ t.snd.fst * u 1 ^ t.snd.snd * u 2 ^ (t.fst - t.snd.fst - t.snd.snd)) ≠ 0  ⊢ tr t.snd.fst t.snd.snd (t.fst - t.snd.fst - t.snd.snd) ∈ MvPolynomial.support P -/ simpa [h.1] using left_ne_zero_of_mul n
  · rintro ⟨a, b, c⟩ h1 _ ⟨a', b', c'⟩ h2 _ e; simp [fs_ext] at h1 h2 e ⊢; omega
  --> ⊢ ∀ b ∈ MvPolynomial.support P, coeff b P * (u 0 ^ b 0 * u 1 ^ b 1 * u 2 ^ b 2) ≠ 0 → ∃ a, ∃ (_ : a ∈ …) (_ : p a.snd.fst a.snd.snd (a.fst - a.snd.fst - a.snd.snd) * (u 0 ^ a.snd.fst * u 1 ^ a.snd.snd * u 2 ^ (a.fst - a.snd.fst - a.snd.snd)) ≠ 0), tr a.snd.fst a.snd.snd (a.fst - a.snd.fst - a.snd.snd) = b
  · intro α _ n
    --> α : Fin 3 →₀ ℕ;  a✝ : α ∈ MvPolynomial.support P
    --> n : coeff α P * (u 0 ^ α 0 * u 1 ^ α 1 * u 2 ^ α 2) ≠ 0  ⊢ ∃ a, ∃ (_ : …) (_ : …), … = α
    have e := h.1 (α 0) (α 1) (α 2); rw [tr_eta] at e; rw [e] at n
    --> n : p (α 0) (α 1) (α 2) * (u 0 ^ α 0 * u 1 ^ α 1 * u 2 ^ α 2) ≠ 0
    --> e : coeff α P = p (α 0) (α 1) (α 2)
    have := mt (h.2 _ _ _) (left_ne_zero_of_mul n)
    --> this : ¬N < α 0 + α 1 + α 2
    exact ⟨⟨α 0 + (α 1 + α 2), α 0, α 1⟩, by simp; omega, by simpa using n, by simp⟩
lemma Rep.plane (h : Rep N p P) (g : Rep N q R) (e : ∀ i < N + 1, ∀ j < N + 1, p i j 0 = q i j 0) (X : XX) (hX : tv X = 0) : ev X P = ev X R := by
  rw [ev, h.eval, g.eval]
  --> ⊢ ∑ m ∈ Finset.range (N + 1), ∑ i ∈ Finset.range (m + 1), ∑ j ∈ Finset.range (m - i + 1), p i j (m - i - j) * (uu 0 X ^ i * uu 1 X ^ j * uu 2 X ^ (m - i - j)) = ∑ m ∈ Finset.range (N + 1), ∑ i ∈ Finset.range (m + 1), ∑ j ∈ Finset.range (m - i + 1), q i j (m - i - j) * (uu 0 X ^ i * uu 1 X ^ j * uu 2 X ^ (m - i - j))
  refine Finset.sum_congr rfl fun m hm => Finset.sum_congr rfl fun i hi => Finset.sum_congr rfl fun j hj => ?_
  --> m : ℕ;  hm : m ∈ Finset.range (N + 1);  i : ℕ;  hi : i ∈ Finset.range (m + 1);  j : ℕ
  --> hj : j ∈ Finset.range (m - i + 1)
  --> ⊢ p i j (m - i - j) * (uu 0 X ^ i * uu 1 X ^ j * uu 2 X ^ (m - i - j)) = q i j (m - i - j) * (uu 0 X ^ i * uu 1 X ^ j * uu 2 X ^ (m - i - j))
  simp only [Finset.mem_range] at hm hi hj
  --> hm : m < N + 1;  hi : i < m + 1;  hj : j < m - i + 1
  by_cases h0 : m - i - j = 0
  --> h0 : m - i - j = 0
  · rw [h0, e i (by omega) j (by omega)]
  --> h0 : ¬m - i - j = 0
  · simp [show uu 2 X = 0 by simp [uu, hX], h0]

def bin (a b : ℝ) (n r : ℕ) : ℝ := (n.choose r : ℝ) * a ^ (n - r) * b ^ r
def bco (lo hi : ℝ) (N j k r : ℕ) : ℝ := ∑ a ∈ range (r + 1),
  (∑ b ∈ range (a + 1), bin lo hi j b * bin (1 - lo) (1 - hi) k (a - b)) * ((N - j - k).choose (r - a) : ℝ)
open Polynomial in
lemma bin_coeff (a b : ℝ) (n r : ℕ) : ((C b * X + C a) ^ n).coeff r = bin a b n r := by
  have : (C b * X + C a) ^ n = ((X + C a) ^ n).comp (C b * X) := by simp
  rw [this, comp_C_mul_X_coeff, coeff_X_add_C_pow, bin]; /-> ⊢ a ^ (n - r) * ↑(n.choose r) * b ^ r = ↑(n.choose r) * a ^ (n - r) * b ^ r -/ ring
open Polynomial in
lemma bco_sum (lo hi t : ℝ) {j k : ℕ} (h : j + k ≤ N) :
    (hi * t + lo) ^ j * ((1 - hi) * t + (1 - lo)) ^ k * (t + 1) ^ (N - j - k) = ∑ r ∈ Finset.range (N + 1), bco lo hi N j k r * t ^ r := by
  have := eval_eq_sum_range' (p := (C hi * X + C lo) ^ j * (C (1 - hi) * X + C (1 - lo)) ^ k * (X + 1) ^ (N - j - k)) (n := N + 1)
    ((natDegree_mul_le_of_le (natDegree_mul_le_of_le (natDegree_pow_le_of_le j natDegree_linear_le) (natDegree_pow_le_of_le k natDegree_linear_le))
      (natDegree_pow_le_of_le _ (natDegree_X_add_C 1).le)).trans_lt (by omega)) t
  --> this : eval t ((C hi * X + C lo) ^ j * (C (1 - hi) * X + C (1 - lo)) ^ k * (X + 1) ^ (N - j - k)) = ∑ i ∈ Finset.range (N + 1), ((C hi * X + C lo) ^ j * (C (1 - hi) * X + C (1 - lo)) ^ k * (X + 1) ^ (N - j - k)).coeff i * t ^ i
  simp only [Polynomial.coeff_mul, Finset.Nat.sum_antidiagonal_eq_sum_range_succ_mk, bin_coeff, coeff_X_add_one_pow] at this
  --> this : … = ∑ x ∈ Finset.range (N + 1), (∑ x_1 ∈ Finset.range x.succ, (∑ x ∈ Finset.range x_1.succ, bin lo hi j x * bin (1 - lo) (1 - hi) k (x_1 - x)) * ↑((N - j - k).choose (x - x_1))) * t ^ x
  exact Eq.trans (by simp) this
/-- Every `s^j (1-s)^k` is the same nonnegative combination of the rows of `B`. -/
def Bern (N n : ℕ) (B : T3) : Prop := ∀ s ∈ Ico (0 : ℝ) 1, ∃ (w : ℕ → ℝ) (row : ℕ → ℕ), (∀ r ∈ range (N + 1), 0 ≤ w r ∧ row r < n) ∧
  ∀ j k, j + k ≤ N → s ^ j * (1 - s) ^ k = ∑ r ∈ range (N + 1), w r * B (row r) j k
lemma bern_cells (N n : ℕ) (bp : ℕ → ℝ) (h0 : bp 0 ≤ 0) (h1 : 1 ≤ bp n) :
    Bern N (n * (N + 1)) fun r j k => bco (bp (r / (N + 1))) (bp (r / (N + 1) + 1)) N j k (r % (N + 1)) := by
  intro s hs
  --> s : ℝ;  hs : s ∈ Ico 0 1
  --> ⊢ ∃ w row, (∀ r ∈ Finset.range (N + 1), 0 ≤ w r ∧ row r < n * (N + 1)) ∧ ∀ (j k : ℕ), j + k ≤ N → s ^ j * (1 - s) ^ k = ∑ r ∈ Finset.range (N + 1), w r * (fun r j k => …) (row r) j k
  obtain ⟨c, hc, l1, l2⟩ : ∃ c < n, bp c ≤ s ∧ s < bp (c + 1) := by
    by_contra! h
    --> h : ∀ c < n, bp c ≤ s → bp (c + 1) ≤ s  ⊢ False
    have : ∀ c ≤ n, bp c ≤ s := fun c => by
      --> c : ℕ  ⊢ c ≤ n → bp c ≤ s
      induction c with
      --> ⊢ 0 ≤ n → bp 0 ≤ s
      | zero => exact fun _ => h0.trans hs.1
      --> ih : c ≤ n → bp c ≤ s  ⊢ c + 1 ≤ n → bp (c + 1) ≤ s
      | succ c ih => exact fun e => h c e (ih (by omega))
    linarith [this n le_rfl, hs.2]
  obtain ⟨t, ht, e⟩ : ∃ t : ℝ, 0 ≤ t ∧ t * (bp (c + 1) - s) = s - bp c :=
    ⟨_, div_nonneg (sub_nonneg.2 l1) (sub_pos.2 l2).le, div_mul_cancel₀ _ (sub_pos.2 l2).ne'⟩
  refine ⟨fun r => t ^ r / (t + 1) ^ N, fun r => r + c * (N + 1), fun r hr => ⟨by positivity, by have := Finset.mem_range.1 hr; nlinarith⟩, fun j k h => ?_⟩
  --> j k : ℕ;  h : j + k ≤ N
  --> ⊢ s ^ j * (1 - s) ^ k = ∑ r ∈ Finset.range (N + 1), (fun r => t ^ r / (t + 1) ^ N) r * … ((fun r => r + c * (N + 1)) r) j k
  have key := bco_sum (bp c) (bp (c + 1)) t h
  --> key : (bp (c + 1) * t + bp c) ^ j * ((1 - bp (c + 1)) * t + (1 - bp c)) ^ k * (t + 1) ^ (N - j - k) = ∑ r ∈ Finset.range (N + 1), bco (bp c) (bp (c + 1)) N j k r * t ^ r
  rw [show bp (c + 1) * t + bp c = s * (t + 1) by linarith, show (1 - bp (c + 1)) * t + (1 - bp c) = (1 - s) * (t + 1) by linarith] at key
  --> key : (s * (t + 1)) ^ j * ((1 - s) * (t + 1)) ^ k * (t + 1) ^ (N - j - k) = …
  trans (∑ r ∈ range (N + 1), bco (bp c) (bp (c + 1)) N j k r * t ^ r) / (t + 1) ^ N
  --> ⊢ s ^ j * (1 - s) ^ k = (∑ r ∈ Finset.range (N + 1), bco (bp c) (bp (c + 1)) N j k r * t ^ r) / (t + 1) ^ N
  · rw [← key, eq_div_iff (by positivity), mul_pow, mul_pow]
    --> ⊢ s ^ j * (1 - s) ^ k * (t + 1) ^ N = s ^ j * (t + 1) ^ j * ((1 - s) ^ k * (t + 1) ^ k) * (t + 1) ^ (N - j - k)
    obtain ⟨l, rfl⟩ := Nat.exists_eq_add_of_le h
    --> l : ℕ;  h : j + k ≤ j + k + l
    --> key : … * (t + 1) ^ (j + k + l - j - k) = ∑ r ∈ Finset.range (j + k + l + 1), bco (bp c) (bp (c + 1)) (j + k + l) j k r * t ^ r
    --> ⊢ s ^ j * (1 - s) ^ k * (t + 1) ^ (j + k + l) = … * (t + 1) ^ (j + k + l - j - k)
    rw [show j + k + l - j - k = l by omega]; generalize t + 1 = u; /-> u : ℝ  ⊢ s ^ j * (1 - s) ^ k * u ^ (j + k + l) = s ^ j * u ^ j * ((1 - s) ^ k * u ^ k) * u ^ l -/ ring
  --> ⊢ (∑ r ∈ Finset.range (N + 1), bco (bp c) (bp (c + 1)) N j k r * t ^ r) / (t + 1) ^ N = …
  · rw [Finset.sum_div]; refine Finset.sum_congr rfl fun r hr => ?_
    --> r : ℕ;  hr : r ∈ Finset.range (N + 1)  ⊢ … / (t + 1) ^ N = …
    have hr := Finset.mem_range.1 hr
    --> hr : r < N + 1
    simp only [Nat.add_mul_mod_self_right, Nat.mod_eq_of_lt hr, Nat.add_mul_div_right _ _ N.succ_pos, Nat.div_eq_of_lt hr, zero_add]; /-> ⊢ bco (bp c) (bp (c + 1)) N j k r * t ^ r / (t + 1) ^ N = t ^ r / (t + 1) ^ N * bco (bp c) (bp (c + 1)) N j k r -/ ring
lemma Bern.nonneg {n : ℕ} {B : T3} (h : Bern N n B) {s : ℝ} (hs : s ∈ Ico (0 : ℝ) 1) {ι : Type} (S : Finset ι) (c : ι → ℝ) (j k : ι → ℕ)
    (hd : ∀ t ∈ S, j t + k t ≤ N) (hp : ∀ r < n, 0 ≤ ∑ t ∈ S, c t * B r (j t) (k t)) : 0 ≤ ∑ t ∈ S, c t * (s ^ j t * (1 - s) ^ k t) := by
  obtain ⟨w, row, h1, h2⟩ := h s hs
  --> w : ℕ → ℝ;  row : ℕ → ℕ;  h1 : ∀ r ∈ Finset.range (N + 1), 0 ≤ w r ∧ row r < n
  --> h2 : ∀ (j k : ℕ), j + k ≤ N → s ^ j * (1 - s) ^ k = ∑ r ∈ Finset.range (N + 1), w r * B (row r) j k
  rw [Finset.sum_congr rfl fun t ht => by rw [h2 _ _ (hd t ht), Finset.mul_sum], Finset.sum_comm]
  --> ⊢ 0 ≤ ∑ y ∈ Finset.range (N + 1), ∑ x ∈ S, c x * (w y * B (row y) (j x) (k x))
  refine Finset.sum_nonneg fun r hr => ?_
  --> r : ℕ;  hr : r ∈ Finset.range (N + 1)  ⊢ 0 ≤ ∑ x ∈ S, c x * (w r * B (row r) (j x) (k x))
  simpa only [Finset.mul_sum, mul_left_comm] using mul_nonneg (h1 r hr).1 (hp _ (h1 r hr).2)
lemma Rep.nonneg (h : Rep N p P) {n2 : ℕ} {B2 : T3} (b2 : Bern N n2 B2)
    (hp : ∀ r2 < n2, ∃ n1 B1, Bern N n1 B1 ∧ ∀ r1 < n1, ∃ n0 B0, Bern N n0 B0 ∧ ∀ r0 < n0, 0 ≤ ∑ m ∈ range (N + 1), (∑ i ∈ range (m + 1),
      (∑ j ∈ range (m - i + 1), p i j (m - i - j) * B2 r2 j (m - i - j)) * B1 r1 i (m - i)) * B0 r0 m (N - m))
    (X : XX) (hX : X ∈ U) : 0 ≤ ev X P := by
  have sp {x y : ℝ} (hx : 0 ≤ x) (hy : 0 < y) : ∃ s ∈ Ico (0 : ℝ) 1, ∃ r, 0 < r ∧ x = r * s ∧ y = r * (1 - s) :=
    ⟨x / (x + y), ⟨by positivity, (div_lt_one (by positivity)).2 (by linarith)⟩, x + y, by positivity, by field_simp, by field_simp; /-> x y : ℝ;  hx : 0 ≤ x;  hy : 0 < y  ⊢ y = x + y - x -/ ring⟩
  obtain ⟨b, hb, R, hR, e1, e2⟩ := sp (uu_nn X 1) (y := uu 2 X) (by simpa [uu, sg_tv, sub_ne_zero] using hX.2)
  --> b : ℝ;  hb : b ∈ Ico 0 1;  R : ℝ;  hR : 0 < R;  e1 : uu 1 X = R * b;  e2 : uu 2 X = R * (1 - b)
  obtain ⟨a, ha, ρ, hρ, e0, rfl⟩ := sp (uu_nn X 0) hR
  --> a : ℝ;  ha : a ∈ Ico 0 1;  ρ : ℝ;  hρ : 0 < ρ;  e0 : uu 0 X = ρ * a;  hR : 0 < ρ * (1 - a)
  --> e1 : uu 1 X = ρ * (1 - a) * b;  e2 : uu 2 X = ρ * (1 - a) * (1 - b)
  obtain ⟨s, hs, t, ht, e3, e4⟩ := sp hρ.le one_pos
  --> s : ℝ;  hs : s ∈ Ico 0 1;  t : ℝ;  ht : 0 < t;  e3 : ρ = t * s;  e4 : 1 = t * (1 - s)
  have k0 (c : ℕ → ℝ) (hc : ∃ n0 B0, Bern N n0 B0 ∧ ∀ r < n0, 0 ≤ ∑ m ∈ range (N + 1), c m * B0 r m (N - m)) : 0 ≤ ∑ m ∈ range (N + 1), c m * ρ ^ m := by
    obtain ⟨n0, B0, b0, hc⟩ := hc
    --> n0 : ℕ;  B0 : T3;  b0 : Bern N n0 B0
    --> hc : ∀ r < n0, 0 ≤ ∑ m ∈ Finset.range (N + 1), c m * B0 r m (N - m)
    refine (mul_nonneg (pow_pos ht N).le (b0.nonneg hs _ c (fun m => m) (N - ·) (by simp; omega) hc)).trans_eq ?_
    --> ⊢ t ^ N * ∑ t ∈ Finset.range (N + 1), c t * (s ^ t * (1 - s) ^ (N - t)) = …
    rw [Finset.mul_sum]; refine Finset.sum_congr rfl fun m hm => ?_
    --> m : ℕ;  hm : m ∈ Finset.range (N + 1)  ⊢ t ^ N * (c m * (s ^ m * (1 - s) ^ (N - m))) = c m * ρ ^ m
    obtain ⟨l, rfl⟩ := Nat.exists_eq_add_of_le (Finset.mem_range_succ_iff.1 hm)
    --> l : ℕ;  h : Rep (m + l) p P;  b2 : Bern (m + l) n2 B2
    --> hp : ∀ r2 < n2, ∃ n1 B1, Bern (m + l) n1 B1 ∧ ∀ r1 < n1, ∃ n0 B0, Bern (m + l) n0 B0 ∧ ∀ r0 < n0, 0 ≤ ∑ m_1 ∈ Finset.range (m + l + 1), (∑ i ∈ Finset.range (m_1 + 1), (∑ j ∈ Finset.range (m_1 - i + 1), p i j (m_1 - i - j) * B2 r2 j (m_1 - i - j)) * B1 r1 i (m_1 - i)) * B0 r0 m_1 (m + l - m_1)
    --> b0 : Bern (m + l) n0 B0
    --> hc : ∀ r < n0, 0 ≤ ∑ m_1 ∈ Finset.range (m + l + 1), c m_1 * B0 r m_1 (m + l - m_1)
    --> hm : m ∈ Finset.range (m + l + 1)
    --> ⊢ t ^ (m + l) * (c m * (s ^ m * (1 - s) ^ (m + l - m))) = c m * ρ ^ m
    have : t ^ l * (1 - s) ^ l = 1 := by rw [← mul_pow, ← e4, one_pow]
    rw [e3, Nat.add_sub_cancel_left]; /-> ⊢ t ^ (m + l) * (c m * (s ^ m * (1 - s) ^ l)) = c m * (t * s) ^ m -/ linear_combination c m * t ^ m * s ^ m * this
  have := b2.nonneg hb ((range (N + 1)).sigma fun m => (range (m + 1)).sigma fun i => range (m - i + 1))
    (fun t => p t.2.1 t.2.2 (t.1 - t.2.1 - t.2.2) * ρ ^ t.1 * (a ^ t.2.1 * (1 - a) ^ (t.1 - t.2.1))) (·.2.2) (fun t => t.1 - t.2.1 - t.2.2)
    (by intro t h; simp at h ⊢; omega) fun r2 h2 => by
      --> r2 : ℕ;  h2 : r2 < n2
      --> ⊢ 0 ≤ ∑ t ∈ (Finset.range (N + 1)).sigma fun m => (Finset.range (m + 1)).sigma fun i => Finset.range (m - i + 1), p t.snd.fst t.snd.snd (t.fst - t.snd.fst - t.snd.snd) * ρ ^ t.fst * (a ^ t.snd.fst * (1 - a) ^ (t.fst - t.snd.fst)) * B2 r2 t.snd.snd (t.fst - t.snd.fst - t.snd.snd)
      obtain ⟨n1, B1, b1, hp⟩ := hp r2 h2
      --> n1 : ℕ;  B1 : T3;  b1 : Bern N n1 B1
      --> hp : ∀ r1 < n1, ∃ n0 B0, Bern N n0 B0 ∧ ∀ r0 < n0, 0 ≤ ∑ m ∈ Finset.range (N + 1), (∑ i ∈ Finset.range (m + 1), (∑ j ∈ Finset.range (m - i + 1), p i j (m - i - j) * B2 r2 j (m - i - j)) * B1 r1 i (m - i)) * B0 r0 m (N - m)
      have := b1.nonneg ha ((range (N + 1)).sigma fun m => range (m + 1))
        (fun t => (∑ j ∈ range (t.1 - t.2 + 1), p t.2 j (t.1 - t.2 - j) * B2 r2 j (t.1 - t.2 - j)) * ρ ^ t.1) (·.2) (fun t => t.1 - t.2)
        (by intro t h; simp at h ⊢; omega) fun r1 h1 => (k0 _ (hp r1 h1)).trans_eq (by
          --> r1 : ℕ;  h1 : r1 < n1
          --> ⊢ ∑ m ∈ Finset.range (N + 1), (∑ i ∈ Finset.range (m + 1), (∑ j ∈ Finset.range (m - i + 1), p i j (m - i - j) * B2 r2 j (m - i - j)) * B1 r1 i (m - i)) * ρ ^ m = ∑ t ∈ (Finset.range (N + 1)).sigma fun m => Finset.range (m + 1), (∑ j ∈ Finset.range (t.fst - t.snd + 1), p t.snd j (t.fst - t.snd - j) * B2 r2 j (t.fst - t.snd - j)) * ρ ^ t.fst * B1 r1 t.snd (t.fst - t.snd)
          rw [Finset.sum_sigma]; congr! 1; rw [Finset.sum_mul]; congr! 1; /-> a✝¹ : x✝¹ ∈ Finset.range (N + 1);  a✝ : x✝ ∈ Finset.range (x✝¹ + 1)  ⊢ (∑ j ∈ Finset.range (x✝¹ - x✝ + 1), p x✝ j (x✝¹ - x✝ - j) * B2 r2 j (x✝¹ - x✝ - j)) * B1 r1 x✝ (x✝¹ - x✝) * ρ ^ x✝¹ = (∑ j ∈ Finset.range (⟨x✝¹, x✝⟩.fst - ⟨x✝¹, x✝⟩.snd + 1), p ⟨x✝¹, x✝⟩.snd j (⟨x✝¹, x✝⟩.fst - ⟨x✝¹, x✝⟩.snd - j) * B2 r2 j (⟨x✝¹, x✝⟩.fst - ⟨x✝¹, x✝⟩.snd - j)) * ρ ^ ⟨x✝¹, x✝⟩.fst * B1 r1 ⟨x✝¹, x✝⟩.snd (⟨x✝¹, x✝⟩.fst - ⟨x✝¹, x✝⟩.snd) -/ ring)
      --> this : 0 ≤ ∑ t ∈ (Finset.range (N + 1)).sigma fun m => Finset.range (m + 1), (∑ j ∈ Finset.range (t.fst - t.snd + 1), p t.snd j (t.fst - t.snd - j) * B2 r2 j (t.fst - t.snd - j)) * ρ ^ t.fst * (a ^ t.snd * (1 - a) ^ (t.fst - t.snd))
      refine this.trans_eq ?_
      --> ⊢ ∑ t ∈ (Finset.range (N + 1)).sigma fun m => Finset.range (m + 1), (∑ j ∈ Finset.range (t.fst - t.snd + 1), p t.snd j (t.fst - t.snd - j) * B2 r2 j (t.fst - t.snd - j)) * ρ ^ t.fst * (a ^ t.snd * (1 - a) ^ (t.fst - t.snd)) = …
      simp only [Finset.sum_sigma, Finset.sum_mul]; congr! 3; /-> a✝² : x✝² ∈ Finset.range (N + 1);  a✝¹ : x✝¹ ∈ Finset.range (x✝² + 1);  a✝ : x✝ ∈ Finset.range (x✝² - x✝¹ + 1)  ⊢ p x✝¹ x✝ (x✝² - x✝¹ - x✝) * B2 r2 x✝ (x✝² - x✝¹ - x✝) * ρ ^ x✝² * (a ^ x✝¹ * (1 - a) ^ (x✝² - x✝¹)) = p x✝¹ x✝ (x✝² - x✝¹ - x✝) * ρ ^ x✝² * (a ^ x✝¹ * (1 - a) ^ (x✝² - x✝¹)) * B2 r2 x✝ (x✝² - x✝¹ - x✝) -/ ring
  --> this : 0 ≤ ∑ t ∈ (Finset.range (N + 1)).sigma fun m => (Finset.range (m + 1)).sigma fun i => Finset.range (m - i + 1), p t.snd.fst t.snd.snd (t.fst - t.snd.fst - t.snd.snd) * ρ ^ t.fst * (a ^ t.snd.fst * (1 - a) ^ (t.fst - t.snd.fst)) * (b ^ t.snd.snd * (1 - b) ^ (t.fst - t.snd.fst - t.snd.snd))
  refine this.trans_eq ?_
  --> ⊢ ∑ t ∈ (Finset.range (N + 1)).sigma fun m => (Finset.range (m + 1)).sigma fun i => Finset.range (m - i + 1), p t.snd.fst t.snd.snd (t.fst - t.snd.fst - t.snd.snd) * ρ ^ t.fst * (a ^ t.snd.fst * (1 - a) ^ (t.fst - t.snd.fst)) * (b ^ t.snd.snd * (1 - b) ^ (t.fst - t.snd.fst - t.snd.snd)) = (ev X) P
  simp only [ev, h.eval, Finset.sum_sigma, e0, e1, e2]
  --> ⊢ ∑ x ∈ Finset.range (N + 1), ∑ x_1 ∈ Finset.range (x + 1), ∑ x_2 ∈ Finset.range (x - x_1 + 1), p x_1 x_2 (x - x_1 - x_2) * ρ ^ x * (a ^ x_1 * (1 - a) ^ (x - x_1)) * (b ^ x_2 * (1 - b) ^ (x - x_1 - x_2)) = ∑ x ∈ Finset.range (N + 1), ∑ x_1 ∈ Finset.range (x + 1), ∑ x_2 ∈ Finset.range (x - x_1 + 1), p x_1 x_2 (x - x_1 - x_2) * ((ρ * a) ^ x_1 * (ρ * (1 - a) * b) ^ x_2 * (ρ * (1 - a) * (1 - b)) ^ (x - x_1 - x_2))
  refine Finset.sum_congr rfl fun m _ => Finset.sum_congr rfl fun i hi => Finset.sum_congr rfl fun j hj => ?_
  --> m : ℕ;  x✝ : m ∈ Finset.range (N + 1);  i : ℕ;  hi : i ∈ Finset.range (m + 1);  j : ℕ
  --> hj : j ∈ Finset.range (m - i + 1)
  --> ⊢ p i j (m - i - j) * ρ ^ m * (a ^ i * (1 - a) ^ (m - i)) * (b ^ j * (1 - b) ^ (m - i - j)) = p i j (m - i - j) * ((ρ * a) ^ i * (ρ * (1 - a) * b) ^ j * (ρ * (1 - a) * (1 - b)) ^ (m - i - j))
  simp only [Finset.mem_range] at hi hj
  --> hi : i < m + 1;  hj : j < m - i + 1
  obtain ⟨l, rfl⟩ : ∃ l, m = i + (j + l) := ⟨m - i - j, by omega⟩
  --> ⊢ p i j (i + (j + l) - i - j) * ρ ^ (i + (j + l)) * (a ^ i * (1 - a) ^ (i + (j + l) - i)) * (b ^ j * (1 - b) ^ (i + (j + l) - i - j)) = p i j (i + (j + l) - i - j) * ((ρ * a) ^ i * (ρ * (1 - a) * b) ^ j * (ρ * (1 - a) * (1 - b)) ^ (i + (j + l) - i - j))
  simp only [Nat.add_sub_cancel_left, mul_pow, pow_add]; /-> ⊢ p i j l * (ρ ^ i * (ρ ^ j * ρ ^ l)) * (a ^ i * ((1 - a) ^ j * (1 - a) ^ l)) * (b ^ j * (1 - b) ^ l) = p i j l * (ρ ^ i * a ^ i * (ρ ^ j * (1 - a) ^ j * b ^ j) * (ρ ^ l * (1 - a) ^ l * (1 - b) ^ l)) -/ ring
lemma Rep.tree (h : Rep N p P) (n : ℕ → ℕ) (bp span : ℕ → ℕ → ℝ) (wh ch : ℕ → ℕ → ℕ) (B : ℕ → T3)
    (hB : ∀ q r j k, j + k ≤ N → B q r j k = bco (span q 0) (span q 1) N j k r)
    (ok : ∀ t < K, bp t 0 ≤ 0 ∧ 1 ≤ bp t (n t) ∧ ∀ e < n t, span (wh t e) 0 = bp t e ∧ span (wh t e) 1 = bp t (e + 1) ∧ ch t e < K) (c : ℕ) (hc : c < K)
    (hp : ∀ e2 < n c, ∀ r2 < N + 1, ∀ e1 < n (ch c e2), ∀ r1 < N + 1, (∑ e0 ∈ range (n (ch (ch c e2) e1)), ∑ r0 ∈ range (N + 1),
      if 0 ≤ ∑ m ∈ range (N + 1), (∑ i ∈ range (m + 1), (∑ j ∈ range (m - i + 1), p i j (m - i - j) * B (wh c e2) r2 j (m - i - j)) *
        B (wh (ch c e2) e1) r1 i (m - i)) * B (wh (ch (ch c e2) e1) e0) r0 m (N - m) then 0 else 1 : ℕ) = 0) : ∀ X ∈ U, 0 ≤ ev X P := by
  have lt {r n : ℕ} (h : r < n * (N + 1)) : r / (N + 1) < n := (Nat.div_lt_iff_lt_mul N.succ_pos).2 h
  have md (r : ℕ) : r % (N + 1) < N + 1 := Nat.mod_lt _ N.succ_pos
  have b (t : ℕ) (ht : t < K) : Bern N (n t * (N + 1)) fun r => B (wh t (r / (N + 1))) (r % (N + 1)) := fun s hs => by
    --> t : ℕ;  ht : t < K;  s : ℝ;  hs : s ∈ Ico 0 1
    --> ⊢ ∃ w row, (∀ r ∈ Finset.range (N + 1), 0 ≤ w r ∧ row r < n t * (N + 1)) ∧ ∀ (j k : ℕ), j + k ≤ N → s ^ j * (1 - s) ^ k = ∑ r ∈ Finset.range (N + 1), w r * (fun r => B (wh t (r / (N + 1))) (r % (N + 1))) (row r) j k
    obtain ⟨h0, h1, h2⟩ := ok t ht
    --> h0 : bp t 0 ≤ 0;  h1 : 1 ≤ bp t (n t)
    --> h2 : ∀ e < n t, span (wh t e) 0 = bp t e ∧ span (wh t e) 1 = bp t (e + 1) ∧ ch t e < K
    obtain ⟨w, row, a, b⟩ := bern_cells N _ _ h0 h1 s hs
    --> w : ℕ → ℝ;  row : ℕ → ℕ;  a : ∀ r ∈ Finset.range (N + 1), 0 ≤ w r ∧ row r < n t * (N + 1)
    --> b : ∀ (j k : ℕ), j + k ≤ N → s ^ j * (1 - s) ^ k = ∑ r ∈ Finset.range (N + 1), w r * (fun r j k => bco (bp t (r / (N + 1))) (bp t (r / (N + 1) + 1)) N j k (r % (N + 1))) (row r) j k
    exact ⟨w, row, a, fun j k e => (b j k e).trans (Finset.sum_congr rfl fun r hr => by simp only [hB _ _ _ _ e, h2 _ (lt (a r hr).2)])⟩
  refine h.nonneg (b c hc) fun r2 h2 => ?_
  --> r2 : ℕ;  h2 : r2 < n c * (N + 1)
  --> ⊢ ∃ n1 B1, Bern N n1 B1 ∧ ∀ r1 < n1, ∃ n0 B0, Bern N n0 B0 ∧ ∀ r0 < n0, 0 ≤ ∑ m ∈ Finset.range (N + 1), (∑ i ∈ Finset.range (m + 1), (∑ j ∈ Finset.range (m - i + 1), p i j (m - i - j) * B (wh c (r2 / (N + 1))) (r2 % (N + 1)) j (m - i - j)) * B1 r1 i (m - i)) * B0 r0 m (N - m)
  have k1 := ((ok c hc).2.2 _ (lt h2)).2.2
  --> k1 : ch c (r2 / (N + 1)) < K
  refine ⟨_, _, b _ k1, fun r1 h1 => ⟨_, _, b _ ((ok _ k1).2.2 _ (lt h1)).2.2, fun r0 h0 => ?_⟩⟩
  --> r1 : ℕ;  h1 : r1 < n (ch c (r2 / (N + 1))) * (N + 1);  r0 : ℕ
  --> h0 : r0 < n (ch (ch c (r2 / (N + 1))) (r1 / (N + 1))) * (N + 1)
  --> ⊢ 0 ≤ ∑ m ∈ Finset.range (N + 1), (∑ i ∈ Finset.range (m + 1), … * B (wh (ch c (r2 / (N + 1))) (r1 / (N + 1))) (r1 % (N + 1)) i (m - i)) * B (wh (ch (ch c (r2 / (N + 1))) (r1 / (N + 1))) (r0 / (N + 1))) (r0 % (N + 1)) m (N - m)
  have := Finset.sum_eq_zero_iff.1 (Finset.sum_eq_zero_iff.1 (hp _ (lt h2) _ (md r2) _ (lt h1) _ (md r1)) _ (Finset.mem_range.2 (lt h0))) _ (Finset.mem_range.2 (md r0))
  --> this : (if 0 ≤ ∑ m ∈ Finset.range (N + 1), (∑ i ∈ Finset.range (m + 1), (∑ j ∈ Finset.range (m - i + 1), p i j (m - i - j) * B (wh c (r2 / (N + 1))) (r2 % (N + 1)) j (m - i - j)) * B (wh (ch c (r2 / (N + 1))) (r1 / (N + 1))) (r1 % (N + 1)) i (m - i)) * B (wh (ch (ch c (r2 / (N + 1))) (r1 / (N + 1))) (r0 / (N + 1))) (r0 % (N + 1)) m (N - m) then 0 else 1) = 0
  by_contra e; rw [if_neg e] at this; /-> this : 1 = 0;  e : ¬0 ≤ ∑ m ∈ Finset.range (N + 1), (∑ i ∈ Finset.range (m + 1), (∑ j ∈ Finset.range (m - i + 1), p i j (m - i - j) * B (wh c (r2 / (N + 1))) (r2 % (N + 1)) j (m - i - j)) * B (wh (ch c (r2 / (N + 1))) (r1 / (N + 1))) (r1 % (N + 1)) i (m - i)) * B (wh (ch (ch c (r2 / (N + 1))) (r1 / (N + 1))) (r0 / (N + 1))) (r0 % (N + 1)) m (N - m)  ⊢ False -/ exact one_ne_zero this
end Poly

lemma pD_ge {cx cr : ℝ} (hx : 0 ≤ cx) (hr : 0 ≤ cr) (X : XX) : 1 ≤ ev X (pD cx cr) := by
  have := uu_nn X 0; have := uu_nn X 1; have := uu_nn X 2
  --> this✝¹ : 0 ≤ uu 0 X;  this✝ : 0 ≤ uu 1 X;  this : 0 ≤ uu 2 X
  simp [pD, add_assoc]; /-> ⊢ 0 ≤ cx * uu 0 X + (cr * uu 1 X + cr * uu 2 X) -/ positivity
def Wt (ε s0 b : ℝ) (l : ℕ) (X : XX) : ℝ := ε * sv X / (rr 0 X * rr 1 X * rr 2 X * (sv X + s0) * (1 + b * sv X) ^ l)
/-- The local certificate gives a gap, for states whose localised part misses the oscillator's lowest odd level. -/
lemma gap_cert {κ μ A B α β Λ ε s0 cx cr b : ℝ} {J : P3} {a : Fin 3 → P3} {m mj k l : ℕ}
    (hp : 0 < A ∧ 0 < B ∧ 0 < α ∧ 0 < β ∧ 0 < Λ ∧ 0 ≤ ε ∧ A ≤ 2 * (1 - μ) ∧ B ≤ (1 + μ) / 2)
    (hc : 0 ≤ s0 ∧ 0 ≤ cx ∧ 0 ≤ cr ∧ 2 * cx ≤ b ∧ cr ≤ b ∧ k + l = 2 * (m + 1))
    (n1 : ∀ X, tv X = 0 → ev X (a 2) = ev X (a 1))
    (n2 : ∀ X, tv X = 0 → ev X (dP (pD cx cr) mj J 2) = ev X (dP (pD cx cr) mj J 1))
    (h1 : ∀ X ∈ U, 0 ≤ ev X (pD cx cr ^ (2 * mj) - J * J))
    (h2 : ∀ X ∈ U, 0 ≤ ev X (bigN ee κ μ A B ε s0 (pD cx cr) (pU (A * α ^ 2) (B * β ^ 2) (dd * (A * α + B * β) + Λ)) J m mj k a))
    {f : XX → ℝ} (hf : C1 1 f) (ho : Anti f)
    (h : Λ ≤ 2 * A * α ∨ (Λ ≤ 6 * A * α ∧ Λ ≤ 2 * A * α + 2 * B * β) ∧ ∀ k, ell α β (fun X => rf (pD cx cr) mj J X * f X) k = 0) :
    Above κ μ (Wt ε s0 b l) f := by
  obtain ⟨hA, hB, hα, hβ, hΛ, hε, lA, lB⟩ := hp
  --> hA : 0 < A;  hB : 0 < B;  hα : 0 < α;  hβ : 0 < β;  hΛ : 0 < Λ;  hε : 0 ≤ ε;  lA : A ≤ 2 * (1 - μ)
  --> lB : B ≤ (1 + μ) / 2
  obtain ⟨hs, hx, hr, bx, br, hk⟩ := hc
  --> hs : 0 ≤ s0;  hx : 0 ≤ cx;  hr : 0 ≤ cr;  bx : 2 * cx ≤ b;  br : cr ≤ b;  hk : k + l = 2 * (m + 1)
  have hD := pD_ge hx hr
  --> hD : ∀ (X : XX), 1 ≤ (ev X) (pD cx cr)
  have hj := rf_C1 hD mj J
  --> hj : C1 0 (rf (pD cx cr) mj J)
  refine riccati (A := A) (B := B) (a := fun i => rf (pD cx cr) (m + 1) (a i)) (b := fun i => rf (pD cx cr) (mj + 1) (dP (pD cx cr) mj J i))
    ⟨fun i => rf_C1 hD _ _, fun X e => by simp only [rf, n1 X e]⟩ ⟨fun i => rf_C1 hD _ _, fun X e => by simp only [rf, n2 X e]⟩ hj hf
    (fun X hX => (has_rf hD _ _ hX).fderiv) (fun X hX => ?_) (fun X hX => ?_)
    (odd_oscillator hA hB hα hβ hΛ (hj.mul hf) (fun X => by simp only [rf, ev, uu_sw, ho X, mul_neg]) h)
  --> X : XX;  hX : X ∈ U
  --> ⊢ A * rf (pD cx cr) mj J X ^ 2 ≤ 2 * (1 - μ) ∧ B * rf (pD cx cr) mj J X ^ 2 ≤ (1 + μ) / 2
  · have : rf (pD cx cr) mj J X ^ 2 ≤ 1 := by
      rw [rf, div_pow]; refine div_le_one_of_le₀ ?_ (sq_nonneg _)
      --> ⊢ (ev X) J ^ 2 ≤ ((ev X) (pD cx cr) ^ mj) ^ 2
      simpa [pow_mul', sq] using h1 X hX
    constructor <;> nlinarith
  --> X : XX;  hX : X ∈ U  ⊢ (long)
  · have key := bigN_le hD hX hs hk (h2 X hX)
    rw [pU_eq] at key
    refine le_trans ?_ key
    --> ⊢ Wt ε s0 b l X ≤ ε * sv X / (rr 0 X * rr 1 X * rr 2 X * (sv X + s0) * (ev X) (pD cx cr) ^ l)
    have := sv_pos hX; have := rr_pos hX 0; have := rr_pos hX 1; have := rr_pos hX 2
    --> this✝² : 0 < sv X;  this✝¹ : 0 < rr 0 X;  this✝ : 0 < rr 1 X;  this : 0 < rr 2 X
    have : 0 < ev X (pD cx cr) := by linarith [hD X]
    have : ev X (pD cx cr) ≤ 1 + b * sv X := by
      rw [← pS_eq]; simp [pD, pS]
      --> ⊢ 1 + cx * uu 0 X + (cr * uu 1 X + cr * uu 2 X) ≤ 1 + b * (2⁻¹ * uu 0 X + uu 1 X + uu 2 X)
      linarith [mul_le_mul_of_nonneg_right bx (uu_nn X 0), mul_le_mul_of_nonneg_right br (uu_nn X 1), mul_le_mul_of_nonneg_right br (uu_nn X 2)]
    unfold Wt; /-> ⊢ ε * sv X / (… * (1 + b * sv X) ^ l) ≤ ε * sv X / (rr 0 X * rr 1 X * rr 2 X * (sv X + s0) * (ev X) (pD cx cr) ^ l) -/ gcongr

/-! ## Integrals of functions of the shape, in perimetric coordinates -/
def px (X : XX) : ℝ := (rr 0 X + rr 1 X - rr 2 X) / 2
def py (X : XX) : ℝ := (rr 0 X - rr 1 X + rr 2 X) / 2
def pz (X : XX) : ℝ := (rr 1 X - rr 0 X + rr 2 X) / 2
def hh : ℝ := ((dd : ℝ) - 3) / 2

lemma polar (n : ℕ) (hn : n ≠ 0) : ∃ c : ℝ≥0, c ≠ 0 ∧ ∀ g : ℝ → ℝ≥0∞, Measurable g →
    ∫⁻ x : EuclideanSpace ℝ (Fin n), g ‖x‖ = c * ∫⁻ r in Ioi 0, ENNReal.ofReal (r ^ (n - 1)) * g r := by
  have : NeZero n := ⟨hn⟩
  let μ : Measure (EuclideanSpace ℝ (Fin n)) := volume
  refine ⟨(μ.toSphere univ).toNNReal, ENNReal.toNNReal_ne_zero.2 ⟨Measure.measure_univ_ne_zero.2 μ.toSphere_ne_zero, measure_ne_top _ _⟩, fun g hg => ?_⟩
  --> g : ℝ → ℝ≥0∞;  hg : Measurable g  ⊢ … = ↑(μ.toSphere univ).toNNReal * …
  have h := μ.measurePreserving_homeomorphUnitSphereProd.lintegral_comp (f := fun p => g p.2) (by fun_prop)
  --> h : ∫⁻ (a : ↑{0}ᶜ), g ↑((homeomorphUnitSphereProd (EuclideanSpace ℝ (Fin n))) a).2 ∂Measure.comap Subtype.val μ = ∫⁻ (b : ↑(Metric.sphere 0 1) × ↑(Ioi 0)), g ↑b.2 ∂μ.toSphere.prod (Measure.volumeIoiPow (Module.finrank ℝ (EuclideanSpace ℝ (Fin n)) - 1))
  simp only [homeomorphUnitSphereProd_apply_snd_coe] at h
  --> h : ∫⁻ (a : ↑{0}ᶜ), g ‖↑a‖ ∂Measure.comap Subtype.val μ = …
  rw [lintegral_subtype_comap (measurableSet_singleton _).compl fun x : EuclideanSpace ℝ (Fin n) => g ‖x‖, restrict_compl_singleton,
    lintegral_prod _ (Measurable.aemeasurable (by fun_prop))] at h
  --> h : ∫⁻ (x : EuclideanSpace ℝ (Fin n)), g ‖x‖ ∂μ = ∫⁻ (x : ↑(Metric.sphere 0 1)), ∫⁻ (y : ↑(Ioi 0)), g ↑(x, y).2 ∂Measure.volumeIoiPow … ∂μ.toSphere
  simp only [lintegral_const, finrank_euclideanSpace_fin] at h
  --> h : … = (∫⁻ (y : ↑(Ioi 0)), g ↑y ∂Measure.volumeIoiPow (n - 1)) * μ.toSphere univ
  rw [h, ENNReal.coe_toNNReal (measure_ne_top _ _), mul_comm, Measure.volumeIoiPow,
    lintegral_withDensity_eq_lintegral_mul _ (by fun_prop) (by fun_prop), ← lintegral_subtype_comap measurableSet_Ioi]; /-> ⊢ μ.toSphere univ * ∫⁻ (a : ↑(Ioi 0)), ((fun r => ENNReal.ofReal (↑r ^ (n - 1))) * fun y => g ↑y) a ∂Measure.comap Subtype.val volume = μ.toSphere univ * ∫⁻ (x : ↑(Ioi 0)), ENNReal.ofReal (↑x ^ (n - 1)) * g ↑x ∂Measure.comap Subtype.val volume -/ rfl

lemma cylinder' (n : ℕ) (hn : 2 ≤ n) : ∃ c : ℝ≥0, c ≠ 0 ∧ ∀ g : ℝ × ℝ → ℝ≥0∞, Measurable g → ∀ R : EuclideanSpace ℝ (Fin n),
    ∫⁻ a : EuclideanSpace ℝ (Fin n), g (‖a‖, ‖a - R‖) =
      c * ∫⁻ p : ℝ × ℝ in univ ×ˢ Ioi 0, ENNReal.ofReal (p.2 ^ (((n : ℝ) - 3) / 2) / 2) * g (√(p.1 ^ 2 + p.2), √((p.1 - ‖R‖) ^ 2 + p.2)) := by
  obtain ⟨m, rfl⟩ := Nat.exists_eq_add_of_le' hn
  --> m : ℕ;  hn : 2 ≤ m + 2
  --> ⊢ ∃ c, c ≠ 0 ∧ ∀ (g : ℝ × ℝ → ℝ≥0∞), Measurable g → ∀ (R : EuclideanSpace ℝ (Fin (m + 2))), ∫⁻ (a : EuclideanSpace ℝ (Fin (m + 2))), g (‖a‖, ‖a - R‖) = ↑c * ∫⁻ (p : ℝ × ℝ) in univ ×ˢ Ioi 0, ENNReal.ofReal (p.2 ^ ((↑(m + 2) - 3) / 2) / 2) * …
  obtain ⟨c, hc, h⟩ := polar (m + 1) (by omega)
  --> c : ℝ≥0;  hc : c ≠ 0
  --> h : ∀ (g : ℝ → ℝ≥0∞), Measurable g → ∫⁻ (x : EuclideanSpace ℝ (Fin (m + 1))), g ‖x‖ = ↑c * ∫⁻ (r : ℝ) in Ioi 0, ENNReal.ofReal (r ^ (m + 1 - 1)) * g r
  refine ⟨c, hc, fun g hg R => ?_⟩
  --> g : ℝ × ℝ → ℝ≥0∞;  hg : Measurable g;  R : EuclideanSpace ℝ (Fin (m + 2))
  obtain ⟨L, hL⟩ : ∃ L : EuclideanSpace ℝ (Fin (m + 2)) ≃ₗᵢ[ℝ] _, L (EuclideanSpace.single 0 ‖R‖) = R := ⟨_, Submodule.reflection_sub (by simp)⟩
  --> L : EuclideanSpace ℝ (Fin (m + 2)) ≃ₗᵢ[ℝ] EuclideanSpace ℝ (Fin (m + 2))
  --> hL : L (EuclideanSpace.single 0 ‖R‖) = R
  generalize ‖R‖ = r at hL ⊢
  --> r : ℝ;  hL : L (EuclideanSpace.single 0 r) = R
  --> ⊢ … = ↑c * ∫⁻ (p : ℝ × ℝ) in univ ×ˢ Ioi 0, … * g (√(p.1 ^ 2 + p.2), √((p.1 - r) ^ 2 + p.2))
  subst hL
  --> ⊢ ∫⁻ (a : EuclideanSpace ℝ (Fin (m + 2))), g (‖a‖, ‖a - L (EuclideanSpace.single 0 r)‖) = …
  rw [← L.measurePreserving.lintegral_comp (by fun_prop)]
  --> ⊢ ∫⁻ (a : EuclideanSpace ℝ (Fin (m + 2))), g (‖L a‖, ‖L a - L (EuclideanSpace.single 0 r)‖) ∂volume = …
  simp only [← map_sub, L.norm_map]
  --> ⊢ ∫⁻ (a : EuclideanSpace ℝ (Fin (m + 2))), g (‖a‖, ‖a - EuclideanSpace.single 0 r‖) ∂volume = …
  have mp := (PiLp.volume_preserving_toLp (Fin (m + 2))).comp ((volume_preserving_piFinSuccAbove (fun _ : Fin (m + 2) => ℝ) 0).symm.comp
    ((MeasurePreserving.id (volume : Measure ℝ)).prod (PiLp.volume_preserving_ofLp (Fin (m + 1)))))
  --> mp : MeasurePreserving (WithLp.toLp 2 ∘ ⇑(MeasurableEquiv.piFinSuccAbove (fun x => ℝ) 0).symm ∘ Prod.map id WithLp.ofLp) (volume.prod volume) volume
  rw [← mp.lintegral_comp (by fun_prop)]
  --> ⊢ ∫⁻ (a : ℝ × WithLp 2 (Fin (m + 1) → ℝ)), g (‖(WithLp.toLp 2 ∘ ⇑(MeasurableEquiv.piFinSuccAbove (fun x => ℝ) 0).symm ∘ Prod.map id WithLp.ofLp) a‖, ‖(WithLp.toLp 2 ∘ ⇑(MeasurableEquiv.piFinSuccAbove (fun x => ℝ) 0).symm ∘ Prod.map id WithLp.ofLp) a - EuclideanSpace.single 0 r‖) ∂volume.prod volume = …
  trans ∫⁻ p : ℝ × EuclideanSpace ℝ (Fin (m + 1)), g (√(p.1 ^ 2 + ‖p.2‖ ^ 2), √((p.1 - r) ^ 2 + ‖p.2‖ ^ 2))
  --> ⊢ … = ∫⁻ (p : ℝ × EuclideanSpace ℝ (Fin (m + 1))), g (√(p.1 ^ 2 + ‖p.2‖ ^ 2), √((p.1 - r) ^ 2 + ‖p.2‖ ^ 2))
  · refine lintegral_congr fun p => ?_
    --> p : ℝ × WithLp 2 (Fin (m + 1) → ℝ)  ⊢ g (‖… p‖, ‖… p - EuclideanSpace.single 0 r‖) = …
    rw [EuclideanSpace.norm_sq_eq]
    --> ⊢ … = g (√(p.1 ^ 2 + ∑ i, ‖p.2.ofLp i‖ ^ 2), √((p.1 - r) ^ 2 + ∑ i, ‖p.2.ofLp i‖ ^ 2))
    simp [EuclideanSpace.norm_eq, Fin.sum_univ_succ (n := m + 1), Fin.insertNthEquiv]
  --> ⊢ ∫⁻ (p : ℝ × EuclideanSpace ℝ (Fin (m + 1))), g (√(p.1 ^ 2 + ‖p.2‖ ^ 2), √((p.1 - r) ^ 2 + ‖p.2‖ ^ 2)) = …
  rw [Measure.volume_eq_prod, Measure.volume_eq_prod, ← Measure.prod_restrict, lintegral_prod _ (Measurable.aemeasurable (by fun_prop)),
    lintegral_prod _ (Measurable.aemeasurable (by fun_prop)), Measure.restrict_univ, ← lintegral_const_mul' _ _ ENNReal.coe_ne_top]
  --> ⊢ ∫⁻ (x : ℝ) (y : EuclideanSpace ℝ (Fin (m + 1))), g (√((x, y).1 ^ 2 + ‖(x, y).2‖ ^ 2), √(((x, y).1 - r) ^ 2 + ‖(x, y).2‖ ^ 2)) = ∫⁻ (a : ℝ), ↑c * ∫⁻ (y : ℝ) in Ioi 0, ENNReal.ofReal ((a, y).2 ^ ((↑(m + 2) - 3) / 2) / 2) * g (√((a, y).1 ^ 2 + (a, y).2), √(((a, y).1 - r) ^ 2 + (a, y).2))
  refine lintegral_congr fun a => (h (fun t => g (√(a ^ 2 + t ^ 2), √((a - r) ^ 2 + t ^ 2))) (by fun_prop)).trans (congrArg _ ?_)
  --> a : ℝ
  --> ⊢ ∫⁻ (r_1 : ℝ) in Ioi 0, ENNReal.ofReal (r_1 ^ (m + 1 - 1)) * g (√(a ^ 2 + r_1 ^ 2), √((a - r) ^ 2 + r_1 ^ 2)) = …
  have im : (fun t : ℝ => t ^ 2) '' Ioi 0 = Ioi 0 := Subset.antisymm (by rintro _ ⟨t, ht, rfl⟩; /-> t : ℝ;  ht : t ∈ Ioi 0  ⊢ (fun t => t ^ 2) t ∈ Ioi 0 -/ exact pow_pos (mem_Ioi.1 ht) 2)
    fun t ht => ⟨√t, Real.sqrt_pos.2 ht, Real.sq_sqrt (le_of_lt ht)⟩
  conv_rhs => rw [← im]
  --> ⊢ … = ∫⁻ (y : ℝ) in (fun t => t ^ 2) '' Ioi 0, …
  rw [lintegral_image_eq_lintegral_abs_deriv_mul measurableSet_Ioi (fun t _ => (hasDerivAt_pow 2 t).hasDerivWithinAt)
    fun x hx y hy e => (sq_eq_sq₀ (le_of_lt hx) (le_of_lt hy)).1 e]
  --> ⊢ … = ∫⁻ (x : ℝ) in Ioi 0, ENNReal.ofReal |↑2 * x ^ (2 - 1)| * (ENNReal.ofReal ((a, x ^ 2).2 ^ ((↑(m + 2) - 3) / 2) / 2) * g (√((a, x ^ 2).1 ^ 2 + (a, x ^ 2).2), √(((a, x ^ 2).1 - r) ^ 2 + (a, x ^ 2).2)))
  refine setLIntegral_congr_fun measurableSet_Ioi fun t (ht : 0 < t) => ?_
  --> t : ℝ;  ht : 0 < t
  --> ⊢ ENNReal.ofReal (t ^ (m + 1 - 1)) * g (√(a ^ 2 + t ^ 2), √((a - r) ^ 2 + t ^ 2)) = ENNReal.ofReal |↑2 * t ^ (2 - 1)| * (ENNReal.ofReal ((a, t ^ 2).2 ^ ((↑(m + 2) - 3) / 2) / 2) * g (√((a, t ^ 2).1 ^ 2 + (a, t ^ 2).2), √(((a, t ^ 2).1 - r) ^ 2 + (a, t ^ 2).2)))
  rw [← mul_assoc, ← ENNReal.ofReal_mul (abs_nonneg _), abs_of_pos (by positivity)]
  --> ⊢ … = ENNReal.ofReal (↑2 * t ^ (2 - 1) * …) * …
  congr 2
  --> ⊢ t ^ (m + 1 - 1) = ↑2 * t ^ (2 - 1) * ((a, t ^ 2).2 ^ ((↑(m + 2) - 3) / 2) / 2)
  have : (t ^ 2) ^ ((((m + 2 : ℕ) : ℝ) - 3) / 2) = t ^ m / t := by
    rw [← Real.rpow_natCast_mul ht.le, ← Real.rpow_natCast, ← Real.rpow_sub_one ht.ne']; congr 1; push_cast; /-> ⊢ 2 * ((↑m + 2 - 3) / 2) = ↑m - 1 -/ ring
  rw [this]; simp; /-> ⊢ t ^ m = 2 * t * (t ^ m / t / 2) -/ field_simp

lemma plane_cov {R : ℝ} (hR : 0 < R) (g : ℝ × ℝ → ℝ≥0∞) :
    ENNReal.ofReal (R ^ (dd - 1)) * ∫⁻ p : ℝ × ℝ in univ ×ˢ Ioi 0, ENNReal.ofReal (p.2 ^ hh / 2) * g (√(p.1 ^ 2 + p.2), √((p.1 - R) ^ 2 + p.2)) =
    ∫⁻ p : ℝ × ℝ in Ioi 0 ×ˢ Ioo 0 R, ENNReal.ofReal (2 * 4 ^ hh * ((p.1 + p.2) * (p.1 + (R - p.2)) * R * (p.1 * p.2 * (R - p.2) * (p.1 + R)) ^ hh)) *
      g (p.1 + p.2, p.1 + (R - p.2)) := by
  let Φ : ℝ × ℝ → ℝ × ℝ := fun p => (p.2 + p.1 * (2 / R * p.2 - 1), 4 / R ^ 2 * (p.1 * p.2 * (R - p.2) * (p.1 + R)))
  have e1 (p : ℝ × ℝ) : (Φ p).1 ^ 2 + (Φ p).2 = (p.1 + p.2) ^ 2 := by simp only [Φ]; field_simp; /-> ⊢ (p.2 * R + p.1 * (p.2 * 2 - R)) ^ 2 + p.2 * p.1 * 4 * (R - p.2) * (p.1 + R) = R ^ 2 * (p.1 + p.2) ^ 2 -/ ring
  have e2 (p : ℝ × ℝ) : ((Φ p).1 - R) ^ 2 + (Φ p).2 = (p.1 + (R - p.2)) ^ 2 := by simp only [Φ]; field_simp; /-> ⊢ (p.2 * R + p.1 * (p.2 * 2 - R) - R ^ 2) ^ 2 + p.2 * p.1 * 4 * (R - p.2) * (p.1 + R) = R ^ 2 * (p.1 + (R - p.2)) ^ 2 -/ ring
  have e3 : ∀ p ∈ Ioi (0 : ℝ) ×ˢ Ioo 0 R, (√((Φ p).1 ^ 2 + (Φ p).2), √(((Φ p).1 - R) ^ 2 + (Φ p).2)) = (p.1 + p.2, p.1 + (R - p.2)) := by
    rintro p ⟨h1 : 0 < p.1, h2, h3⟩; /-> p : ℝ × ℝ;  h1 : 0 < p.1;  h2 : 0 < p.2;  h3 : p.2 < R -/ rw [e1, e2, Real.sqrt_sq (by linarith), Real.sqrt_sq (by linarith)]
  have im : Φ '' (Ioi 0 ×ˢ Ioo 0 R) = univ ×ˢ Ioi 0 := by
    apply Subset.antisymm
    --> ⊢ Φ '' Ioi 0 ×ˢ Ioo 0 R ⊆ univ ×ˢ Ioi 0
    · rintro _ ⟨p, ⟨h1 : 0 < p.1, h2, h3⟩, rfl⟩
      --> p : ℝ × ℝ;  h1 : 0 < p.1;  h2 : 0 < p.2;  h3 : p.2 < R  ⊢ Φ p ∈ univ ×ˢ Ioi 0
      have := sub_pos.2 h3
      --> this : 0 < R - p.2
      exact ⟨trivial, by simp only [Φ, mem_Ioi]; /-> ⊢ 0 < 4 / R ^ 2 * (p.1 * p.2 * (R - p.2) * (p.1 + R)) -/ positivity⟩
    --> ⊢ univ ×ˢ Ioi 0 ⊆ Φ '' Ioi 0 ×ˢ Ioo 0 R
    · rintro ⟨a, t⟩ ⟨-, ht : 0 < t⟩
      --> a t : ℝ;  ht : 0 < t  ⊢ (a, t) ∈ Φ '' Ioi 0 ×ˢ Ioo 0 R
      have ex (a : ℝ) : ∃ u, u ^ 2 = a ^ 2 + t ∧ -u < a ∧ a < u := ⟨√(a ^ 2 + t), Real.sq_sqrt (by positivity), Real.sq_lt.1 (by linarith)⟩
      obtain ⟨u, u1, u2, u3⟩ := ex a
      --> u : ℝ;  u1 : u ^ 2 = a ^ 2 + t;  u2 : -u < a;  u3 : a < u
      obtain ⟨v, v1, v2, v3⟩ := ex (a - R)
      --> v : ℝ;  v1 : v ^ 2 = (a - R) ^ 2 + t;  v2 : -v < a - R;  v3 : a - R < v
      refine ⟨((u + v - R) / 2, (u - v + R) / 2), ⟨by simp; linarith, by simp only; nlinarith, by simp only; nlinarith⟩, ?_⟩
      --> ⊢ Φ ((u + v - R) / 2, (u - v + R) / 2) = (a, t)
      have f1 := e1 ((u + v - R) / 2, (u - v + R) / 2)
      --> f1 : (Φ ((u + v - R) / 2, (u - v + R) / 2)).1 ^ 2 + (Φ ((u + v - R) / 2, (u - v + R) / 2)).2 = (((u + v - R) / 2, (u - v + R) / 2).1 + ((u + v - R) / 2, (u - v + R) / 2).2) ^ 2
      have f2 := e2 ((u + v - R) / 2, (u - v + R) / 2)
      --> f2 : ((Φ ((u + v - R) / 2, (u - v + R) / 2)).1 - R) ^ 2 + (Φ ((u + v - R) / 2, (u - v + R) / 2)).2 = (((u + v - R) / 2, (u - v + R) / 2).1 + (R - ((u + v - R) / 2, (u - v + R) / 2).2)) ^ 2
      generalize Φ _ = q at f1 f2 ⊢
      --> q : ℝ × ℝ
      --> f1 : q.1 ^ 2 + q.2 = (((u + v - R) / 2, (u - v + R) / 2).1 + ((u + v - R) / 2, (u - v + R) / 2).2) ^ 2
      --> f2 : (q.1 - R) ^ 2 + q.2 = (((u + v - R) / 2, (u - v + R) / 2).1 + (R - ((u + v - R) / 2, (u - v + R) / 2).2)) ^ 2
      --> ⊢ q = (a, t)
      have : q.1 = a := mul_left_cancel₀ hR.ne' (by simp only at f1 f2; /-> f1 : q.1 ^ 2 + q.2 = ((u + v - R) / 2 + (u - v + R) / 2) ^ 2;  f2 : (q.1 - R) ^ 2 + q.2 = ((u + v - R) / 2 + (R - (u - v + R) / 2)) ^ 2  ⊢ R * q.1 = R * a -/ linarith)
      exact Prod.ext this (by rw [this] at f1; simp only at f1 ⊢; /-> f1 : a ^ 2 + q.2 = ((u + v - R) / 2 + (u - v + R) / 2) ^ 2  ⊢ q.2 = t -/ linarith)
  have hd (p : ℝ × ℝ) : ∃ L : ℝ × ℝ →L[ℝ] ℝ × ℝ, HasFDerivAt Φ L p ∧ L.det = -(4 * (p.1 + p.2) * (p.1 + (R - p.2)) / R) := by
    have x := hasFDerivAt_fst (𝕜 := ℝ) (p := p)
    --> x : HasFDerivAt Prod.fst (ContinuousLinearMap.fst ℝ ℝ ℝ) p
    have y := hasFDerivAt_snd (𝕜 := ℝ) (p := p)
    --> y : HasFDerivAt Prod.snd (ContinuousLinearMap.snd ℝ ℝ ℝ) p
    refine ⟨_, (y.fun_add (x.fun_mul ((y.const_mul (2 / R)).sub_const 1))).prodMk
      ((((x.fun_mul y).fun_mul (y.const_sub R)).fun_mul (x.add_const R)).const_mul (4 / R ^ 2)), ?_⟩
    --> ⊢ ((ContinuousLinearMap.snd ℝ ℝ ℝ + (p.1 • (2 / R) • ContinuousLinearMap.snd ℝ ℝ ℝ + (2 / R * p.2 - 1) • ContinuousLinearMap.fst ℝ ℝ ℝ)).prod ((4 / R ^ 2) • ((p.1 * p.2 * (R - p.2)) • ContinuousLinearMap.fst ℝ ℝ ℝ + (p.1 + R) • ((p.1 * p.2) • -ContinuousLinearMap.snd ℝ ℝ ℝ + (R - p.2) • (p.1 • ContinuousLinearMap.snd ℝ ℝ ℝ + p.2 • ContinuousLinearMap.fst ℝ ℝ ℝ))))).det = …
    rw [ContinuousLinearMap.det, ← LinearMap.det_toMatrix (Module.Basis.finTwoProd ℝ), Matrix.det_fin_two]
    simp [LinearMap.toMatrix_apply]; field_simp; /-> ⊢ (2 * p.2 - R) * p.1 * (p.1 + R) * (-p.2 + (R - p.2)) - p.2 * (R - p.2) * (R + 2 * p.1) * (p.1 + (p.1 + R)) = -(R ^ 2 * (p.1 + p.2) * (p.1 + (R - p.2))) -/ ring
  choose L hL hdet using hd
  --> L : ℝ × ℝ → ℝ × ℝ →L[ℝ] ℝ × ℝ;  hL : ∀ (p : ℝ × ℝ), HasFDerivAt Φ (L p) p
  --> hdet : ∀ (p : ℝ × ℝ), (L p).det = -(4 * (p.1 + p.2) * (p.1 + (R - p.2)) / R)
  have ms : MeasurableSet (Ioi (0 : ℝ) ×ˢ Ioo 0 R) := measurableSet_Ioi.prod measurableSet_Ioo
  have : (volume : Measure (ℝ × ℝ)).IsAddHaarMeasure := Measure.prod.instIsAddHaarMeasure _ _
  rw [← im, lintegral_image_eq_lintegral_abs_det_fderiv_mul volume ms (fun p _ => (hL p).hasFDerivWithinAt) (fun p hp q hq e => by
    --> p : ℝ × ℝ;  hp : p ∈ Ioi 0 ×ˢ Ioo 0 R;  q : ℝ × ℝ;  hq : q ∈ Ioi 0 ×ˢ Ioo 0 R;  e : Φ p = Φ q
    --> ⊢ p = q
    have := e3 p hp; rw [e, e3 q hq, Prod.mk.injEq] at this; /-> this : q.1 + q.2 = p.1 + p.2 ∧ q.1 + (R - q.2) = p.1 + (R - p.2) -/ apply Prod.ext <;> linarith [this.1, this.2]),
    ← lintegral_const_mul' _ _ ENNReal.ofReal_ne_top]
  --> ⊢ ∫⁻ (a : ℝ × ℝ) in Ioi 0 ×ˢ Ioo 0 R, ENNReal.ofReal (R ^ (dd - 1)) * (ENNReal.ofReal |(L a).det| * (ENNReal.ofReal ((Φ a).2 ^ hh / 2) * g (√((Φ a).1 ^ 2 + (Φ a).2), √(((Φ a).1 - R) ^ 2 + (Φ a).2)))) = …
  refine setLIntegral_congr_fun ms fun p hp => ?_
  --> p : ℝ × ℝ;  hp : p ∈ Ioi 0 ×ˢ Ioo 0 R
  --> ⊢ ENNReal.ofReal (R ^ (dd - 1)) * (ENNReal.ofReal |(L p).det| * (ENNReal.ofReal ((Φ p).2 ^ hh / 2) * g (√((Φ p).1 ^ 2 + (Φ p).2), √(((Φ p).1 - R) ^ 2 + (Φ p).2)))) = …
  rw [e3 p hp]
  --> ⊢ ENNReal.ofReal (R ^ (dd - 1)) * (ENNReal.ofReal |(L p).det| * (ENNReal.ofReal ((Φ p).2 ^ hh / 2) * g (p.1 + p.2, p.1 + (R - p.2)))) = …
  obtain ⟨h1 : 0 < p.1, h2, h3⟩ := hp
  --> h1 : 0 < p.1;  h2 : 0 < p.2;  h3 : p.2 < R
  have := sub_pos.2 h3
  --> this : 0 < R - p.2
  rw [← mul_assoc, ← mul_assoc, ← ENNReal.ofReal_mul (by positivity), ← ENNReal.ofReal_mul (by positivity), hdet, abs_neg, abs_of_pos (by positivity)]
  --> ⊢ ENNReal.ofReal (R ^ (dd - 1) * (4 * (p.1 + p.2) * (p.1 + (R - p.2)) / R) * ((Φ p).2 ^ hh / 2)) * g (p.1 + p.2, p.1 + (R - p.2)) = …
  congr 2
  --> ⊢ … * ((Φ p).2 ^ hh / 2) = 2 * 4 ^ hh * …
  have e : (R ^ 2) ^ hh = R ^ (dd - 1) / R ^ 2 := by
    rw [← Real.rpow_natCast_mul hR.le, ← Real.rpow_natCast, ← Real.rpow_sub_natCast hR.ne', Nat.cast_sub (by have := dd2; omega), hh]; congr 1; push_cast; /-> ⊢ 2 * ((↑dd - 3) / 2) = ↑dd - 1 - 2 -/ ring
  simp only [Φ]
  --> ⊢ … * ((4 / R ^ 2 * (p.1 * p.2 * (R - p.2) * (p.1 + R))) ^ hh / 2) = …
  rw [Real.mul_rpow (by positivity) (by positivity), Real.div_rpow (by positivity) (by positivity), e]
  --> ⊢ … * (4 ^ hh / (R ^ (dd - 1) / R ^ 2) * … / 2) = 2 * 4 ^ hh * ((p.1 + p.2) * (p.1 + (R - p.2)) * R * (p.1 * p.2 * (R - p.2) * (p.1 + R)) ^ hh)
  generalize (p.1 * p.2 * (R - p.2) * (p.1 + R)) ^ hh = w
  --> w : ℝ
  --> ⊢ … * (4 ^ hh / (R ^ (dd - 1) / R ^ 2) * w / 2) = 2 * 4 ^ hh * ((p.1 + p.2) * (p.1 + (R - p.2)) * R * w)
  field_simp; /-> ⊢ 4 * w = w * 2 ^ 2 -/ ring

def shape (X : XX) : ℝ × ℝ × ℝ := (px X, py X, pz X)
def jac (p : ℝ × ℝ × ℝ) : ℝ := (p.1 + p.2.1) * (p.1 + p.2.2) * (p.2.1 + p.2.2) * (p.1 * p.2.1 * p.2.2 * (p.1 + (p.2.1 + p.2.2))) ^ hh
def oct : Set (ℝ × ℝ × ℝ) := Ioi 0 ×ˢ Ioi 0 ×ˢ Ioi 0
lemma oct_meas : MeasurableSet oct := measurableSet_Ioi.prod (measurableSet_Ioi.prod measurableSet_Ioi)
@[fun_prop] lemma jac_meas : Measurable jac := by unfold jac; fun_prop
@[fun_prop] lemma shape_meas : Measurable shape := Continuous.measurable (by unfold shape px py pz; /-> ⊢ Continuous fun X => ((rr 0 X + rr 1 X - rr 2 X) / 2, (rr 0 X - rr 1 X + rr 2 X) / 2, (rr 1 X - rr 0 X + rr 2 X) / 2) -/ fun_prop)
lemma shape_map : ∃ c : ℝ≥0, c ≠ 0 ∧ Measure.map shape volume = c • (volume.restrict oct).withDensity fun p => ENNReal.ofReal (2 * 4 ^ hh * jac p) := by
  obtain ⟨c1, n1, h1⟩ := polar dd (NeZero.ne _)
  --> c1 : ℝ≥0;  n1 : c1 ≠ 0
  --> h1 : ∀ (g : ℝ → ℝ≥0∞), Measurable g → ∫⁻ (x : EuclideanSpace ℝ (Fin dd)), g ‖x‖ = ↑c1 * ∫⁻ (r : ℝ) in Ioi 0, ENNReal.ofReal (r ^ (dd - 1)) * g r
  obtain ⟨c2, n2, h2⟩ := cylinder' dd dd2
  --> c2 : ℝ≥0;  n2 : c2 ≠ 0
  --> h2 : ∀ (g : ℝ × ℝ → ℝ≥0∞), Measurable g → ∀ (R : EuclideanSpace ℝ (Fin dd)), ∫⁻ (a : EuclideanSpace ℝ (Fin dd)), g (‖a‖, ‖a - R‖) = ↑c2 * ∫⁻ (p : ℝ × ℝ) in univ ×ˢ Ioi 0, ENNReal.ofReal (p.2 ^ ((↑dd - 3) / 2) / 2) * g (√(p.1 ^ 2 + p.2), √((p.1 - ‖R‖) ^ 2 + p.2))
  refine ⟨c2 * c1, mul_ne_zero n2 n1, Measure.ext_of_lintegral _ fun F hF => ?_⟩
  --> F : ℝ × ℝ × ℝ → ℝ≥0∞;  hF : Measurable F
  --> ⊢ ∫⁻ (a : ℝ × ℝ × ℝ), F a ∂Measure.map shape volume = ∫⁻ (a : ℝ × ℝ × ℝ), F a ∂(c2 * c1) • …
  let g (R : ℝ) (p : ℝ × ℝ) := F ((p.1 + p.2 - R) / 2, (p.1 - p.2 + R) / 2, (p.2 - p.1 + R) / 2)
  let K (R : ℝ) := ∫⁻ p : ℝ × ℝ in univ ×ˢ Ioi 0, ENNReal.ofReal (p.2 ^ hh / 2) * g R (√(p.1 ^ 2 + p.2), √((p.1 - R) ^ 2 + p.2))
  have e1 (R : E) : ∫⁻ r : E, F (shape (R, r)) = c2 * K ‖R‖ := by
    refine Eq.trans ?_ (h2 (g ‖R‖) (by fun_prop) R)
    --> ⊢ ∫⁻ (r : E), F (shape (R, r)) = ∫⁻ (a : EuclideanSpace ℝ (Fin dd)), g ‖R‖ (‖a‖, ‖a - R‖)
    rw [← lintegral_add_left_eq_self (fun a => g ‖R‖ (‖a‖, ‖a - R‖)) ((1 / 2 : ℝ) • R)]
    --> ⊢ ∫⁻ (r : E), F (shape (R, r)) = ∫⁻ (x : E), g ‖R‖ (‖(1 / 2) • R + x‖, ‖(1 / 2) • R + x - R‖) ∂volume
    refine lintegral_congr fun r => ?_
    --> r : E  ⊢ F (shape (R, r)) = g ‖R‖ (‖(1 / 2) • R + r‖, ‖(1 / 2) • R + r - R‖)
    rw [show (1 / 2 : ℝ) • R + r - R = (-1 / 2 : ℝ) • R + r by module]
    --> ⊢ F (shape (R, r)) = g ‖R‖ (‖(1 / 2) • R + r‖, ‖(-1 / 2) • R + r‖)
    simp [g, shape, px, py, pz, rr, vec, pp, qq, lin_apply]
  let H := oct.indicator fun p => ENNReal.ofReal (2 * 4 ^ hh * jac p) * F p
  have hH : Measurable H := Measurable.indicator (by fun_prop) oct_meas
  have e2 (R : ℝ) : (Ioi 0).indicator (fun R => ENNReal.ofReal (R ^ (dd - 1)) * K R) R = ∫⁻ p : ℝ × ℝ, H (p.1, p.2, R - p.2) := by
    by_cases hR : 0 < R
    --> hR : 0 < R
    · rw [indicator_of_mem (mem_Ioi.2 hR), plane_cov hR, ← lintegral_indicator (measurableSet_Ioi.prod measurableSet_Ioo)]
      --> ⊢ ∫⁻ (a : ℝ × ℝ), (Ioi 0 ×ˢ Ioo 0 R).indicator (fun p => ENNReal.ofReal (2 * 4 ^ hh * ((p.1 + p.2) * (p.1 + (R - p.2)) * R * (p.1 * p.2 * (R - p.2) * (p.1 + R)) ^ hh)) * g R (p.1 + p.2, p.1 + (R - p.2))) a ∂volume = …
      exact lintegral_congr fun p => by
        --> p : ℝ × ℝ  ⊢ (Ioi 0 ×ˢ Ioo 0 R).indicator … p = H (p.1, p.2, R - p.2)
        have : g R (p.1 + p.2, p.1 + (R - p.2)) = F (p.1, p.2, R - p.2) := congrArg F (by ext <;> simp only <;> ring)
        simp [H, indicator, oct, jac, this]
    --> hR : ¬0 < R
    · have (p : ℝ × ℝ) : H (p.1, p.2, R - p.2) = 0 := indicator_of_notMem (by simp [oct]; intros; linarith) _
      simp [hR, this]
  rw [lintegral_map hF shape_meas, Measure.volume_eq_prod, lintegral_prod _ (Measurable.aemeasurable (by fun_prop)), lintegral_congr e1,
    lintegral_const_mul' _ _ ENNReal.coe_ne_top, h1 K (Measurable.lintegral_prod_right (by unfold Function.uncurry; /-> ⊢ Measurable fun a => (fun R p => ENNReal.ofReal (p.2 ^ hh / 2) * g R (√(p.1 ^ 2 + p.2), √((p.1 - R) ^ 2 + p.2))) a.1 a.2 -/ fun_prop)),
    ← lintegral_indicator measurableSet_Ioi, lintegral_congr e2, lintegral_lintegral_swap (f := fun (R : ℝ) (p : ℝ × ℝ) => H (p.1, p.2, R - p.2)) (Measurable.aemeasurable (by unfold Function.uncurry; clear_value H; /-> ⊢ Measurable fun a => (fun R p => H (p.1, p.2, R - p.2)) a.1 a.2 -/ fun_prop)),
    lintegral_smul_measure, lintegral_withDensity_eq_lintegral_mul _ (by fun_prop) hF, ← lintegral_indicator oct_meas, ← mul_assoc]
  --> ⊢ ↑c2 * ↑c1 * ∫⁻ (y : ℝ × ℝ), ∫⁻ (x : ℝ), H (y.1, y.2, x - y.2) ∂volume ∂volume = (c2 * c1) • ∫⁻ (a : ℝ × ℝ × ℝ), oct.indicator ((fun p => ENNReal.ofReal (2 * 4 ^ hh * jac p)) * F) a ∂volume
  rw [ENNReal.smul_def, smul_eq_mul, ENNReal.coe_mul]; congr 1
  --> ⊢ ∫⁻ (y : ℝ × ℝ), ∫⁻ (x : ℝ), H (y.1, y.2, x - y.2) ∂volume ∂volume = ∫⁻ (a : ℝ × ℝ × ℝ), oct.indicator ((fun p => ENNReal.ofReal (2 * 4 ^ hh * jac p)) * F) a ∂volume
  rw [lintegral_congr fun p : ℝ × ℝ => lintegral_sub_right_eq_self (fun z => H (p.1, p.2, z)) p.2]
  --> ⊢ ∫⁻ (a : ℝ × ℝ), ∫⁻ (x : ℝ), H (a.1, a.2, x) ∂volume ∂volume = …
  exact (lintegral_prod (fun q : (ℝ × ℝ) × ℝ => H (q.1.1, q.1.2, q.2)) (hH.comp (by fun_prop)).aemeasurable).symm.trans
    (volume_preserving_prodAssoc.lintegral_comp hH)

lemma shape_int : ∃ C : ℝ, 0 < C ∧ ∀ F : ℝ × ℝ × ℝ → ℝ, Measurable F → IntegrableOn (fun p => jac p * F p) oct →
    Integrable (fun X => F (shape X)) ∧ ∫ X, F (shape X) = C * ∫ p in oct, jac p * F p := by
  obtain ⟨c, hc, h⟩ := shape_map
  --> c : ℝ≥0;  hc : c ≠ 0
  --> h : Measure.map shape volume = c • (volume.restrict oct).withDensity fun p => ENNReal.ofReal (2 * 4 ^ hh * jac p)
  refine ⟨c * (2 * 4 ^ hh), by positivity, fun F hF hI => ?_⟩
  --> F : ℝ × ℝ × ℝ → ℝ;  hF : Measurable F;  hI : IntegrableOn (fun p => jac p * F p) oct volume
  --> ⊢ … ∧ ∫ (X : XX), F (shape X) = ↑c * (2 * 4 ^ hh) * …
  have e : (fun p => 2 * 4 ^ hh * (jac p * F p)) =ᵐ[volume.restrict oct] fun p => (2 * 4 ^ hh * jac p).toNNReal • F p :=
    ae_restrict_of_forall_mem oct_meas (by
      --> ⊢ ∀ x ∈ oct, (fun p => 2 * 4 ^ hh * (jac p * F p)) x = (fun p => (2 * 4 ^ hh * jac p).toNNReal • F p) x
      rintro p ⟨h1 : 0 < p.1, h2 : 0 < p.2.1, h3 : 0 < p.2.2⟩
      --> p : ℝ × ℝ × ℝ;  h1 : 0 < p.1;  h2 : 0 < p.2.1;  h3 : 0 < p.2.2
      --> ⊢ (fun p => 2 * 4 ^ hh * (jac p * F p)) p = (fun p => (2 * 4 ^ hh * jac p).toNNReal • F p) p
      simp only [NNReal.smul_def]; rw [Real.coe_toNNReal _ (by unfold jac; positivity), smul_eq_mul]; /-> ⊢ 2 * 4 ^ hh * (jac p * F p) = 2 * 4 ^ hh * jac p * F p -/ ring)
  constructor
  --> ⊢ Integrable (fun X => F (shape X)) volume
  · refine Integrable.comp_measurable (g := F) ?_ shape_meas
    --> ⊢ Integrable F (Measure.map shape volume)
    rw [h]; /-> ⊢ Integrable F (c • (volume.restrict oct).withDensity fun p => ENNReal.ofReal (2 * 4 ^ hh * jac p)) -/ exact ((integrable_withDensity_iff_integrable_smul (by fun_prop)).2 ((hI.const_mul _).congr e)).smul_measure_nnreal
  --> ⊢ ∫ (X : XX), F (shape X) = ↑c * (2 * 4 ^ hh) * ∫ (p : ℝ × ℝ × ℝ) in oct, jac p * F p
  · rw [← integral_map shape_meas.aemeasurable hF.aestronglyMeasurable, h, integral_smul_nnreal_measure]
    --> ⊢ (c • ∫ (x : ℝ × ℝ × ℝ), F x ∂(volume.restrict oct).withDensity fun p => ENNReal.ofReal (2 * 4 ^ hh * jac p)) = …
    simp only [ENNReal.ofReal]
    --> ⊢ (c • ∫ (x : ℝ × ℝ × ℝ), F x ∂(volume.restrict oct).withDensity fun p => ↑(2 * 4 ^ hh * jac p).toNNReal) = …
    rw [integral_withDensity_eq_integral_smul (by fun_prop), ← integral_congr_ae e, integral_const_mul, NNReal.smul_def, smul_eq_mul]; /-> ⊢ ↑c * (2 * 4 ^ hh * ∫ (a : ℝ × ℝ × ℝ) in oct, jac a * F a) = … -/ ring
def CC : ℝ := shape_int.choose
lemma CC_pos : 0 < CC := shape_int.choose_spec.1
def den (X : XX) : ℝ := rr 0 X * rr 1 X * rr 2 X * (px X + (py X + pz X)) ^ hh
def HasI (f : XX → ℝ) (I : ℝ) : Prop := Integrable (fun X => f X / den X) ∧ ∫ X, f X / den X = CC * I
lemma HasI.congr {f g : XX → ℝ} {I J : ℝ} (h : HasI f I) (e : ∀ X ∈ U, f X = g X) (e2 : I = J) : HasI g J := by
  have : (fun X => f X / den X) =ᵐ[volume] fun X => g X / den X := aeU.mono fun X hX => by simp only [e X hX]
  exact ⟨h.1.congr this, by rw [← integral_congr_ae this, h.2, e2]⟩
lemma HasI.add {f g : XX → ℝ} {I J : ℝ} (h : HasI f I) (k : HasI g J) : HasI (fun X => f X + g X) (I + J) := by
  simp only [HasI, add_div]; /-> ⊢ Integrable (fun X => f X / den X + g X / den X) volume ∧ ∫ (X : XX), f X / den X + g X / den X = CC * (I + J) -/ exact ⟨h.1.add k.1, by rw [integral_add h.1 k.1, h.2, k.2, mul_add]⟩
lemma HasI.smul {f : XX → ℝ} {I : ℝ} (h : HasI f I) (c : ℝ) : HasI (fun X => c * f X) (c * I) := by
  simp only [HasI, mul_div_assoc]; /-> ⊢ Integrable (fun X => c * (f X / den X)) volume ∧ ∫ (X : XX), c * (f X / den X) = CC * (c * I) -/ exact ⟨h.1.const_mul c, by rw [integral_const_mul, h.2]; /-> ⊢ c * (CC * I) = CC * (c * I) -/ ring⟩
lemma HasI.sum {f : ℕ → XX → ℝ} {I : ℕ → ℝ} (n : ℕ) (h : ∀ i < n, HasI (f i) (I i)) :
    HasI (fun X => ∑ i ∈ Finset.range n, f i X) (∑ i ∈ Finset.range n, I i) := by
  induction n with
  --> h : ∀ i < 0, HasI (f i) (I i)
  --> ⊢ HasI (fun X => ∑ i ∈ Finset.range 0, f i X) (∑ i ∈ Finset.range 0, I i)
  | zero => simp [HasI]
  --> ih : (∀ i < n, HasI (f i) (I i)) → HasI (fun X => ∑ i ∈ Finset.range n, f i X) (∑ i ∈ Finset.range n, I i)
  --> h : ∀ i < n + 1, HasI (f i) (I i)
  --> ⊢ HasI (fun X => ∑ i ∈ Finset.range (n + 1), f i X) (∑ i ∈ Finset.range (n + 1), I i)
  | succ n ih => simpa only [Finset.sum_range_succ] using (ih fun i hi => h i (by omega)).add (h n (by omega))
lemma p_sw (X : XX) : px (sw X) = px X ∧ py (sw X) = pz X ∧ pz (sw X) = py X := by simp [px, py, pz, rr_sw, add_comm]
lemma HasI.swap {f : XX → ℝ} {I : ℝ} (h : HasI f I) : HasI (fun X => f (sw X)) I := by
  have e (X : XX) : f (sw X) / den X = f (sw X) / den (sw X) := by simp only [den, rr_sw, p_sw, add_comm (pz X), mul_comm (rr 1 X)]
  simp only [HasI, e]
  --> ⊢ Integrable (fun X => f (sw X) / den (sw X)) volume ∧ ∫ (X : XX), f (sw X) / den (sw X) = CC * I
  exact ⟨sw_mp.integrable_comp_of_integrable h.1, (int_sw fun X => f X / den X).trans h.2⟩

/-- One-dimensional integrals against `t ^ hh`. -/
def Has1 (f : ℝ → ℝ) (I : ℝ) : Prop := Measurable f ∧ IntegrableOn (fun t => t ^ hh * f t) (Ioi 0) ∧ ∫ t in Ioi 0, t ^ hh * f t = I
lemma Has1.prod {f g h : ℝ → ℝ} {I J K : ℝ} (a : Has1 f I) (b : Has1 g J) (c : Has1 h K) :
    HasI (fun X => f (px X) * g (py X) * h (pz X)) (I * J * K) := by
  let F (p : ℝ × ℝ × ℝ) := f p.1 * g p.2.1 * h p.2.2 / ((p.1 + p.2.1) * (p.1 + p.2.2) * (p.2.1 + p.2.2) * (p.1 + (p.2.1 + p.2.2)) ^ hh)
  have e : EqOn (fun p => p.1 ^ hh * f p.1 * (p.2.1 ^ hh * g p.2.1 * (p.2.2 ^ hh * h p.2.2))) (fun p => jac p * F p) oct := by
    rintro ⟨x, y, z⟩ ⟨h1 : 0 < x, h2 : 0 < y, h3 : 0 < z⟩
    --> x y z : ℝ;  h1 : 0 < x;  h2 : 0 < y;  h3 : 0 < z  ⊢ … (x, y, z) = (fun p => jac p * F p) (x, y, z)
    simp only [jac, F]
    --> ⊢ x ^ hh * f x * (y ^ hh * g y * (z ^ hh * h z)) = (x + y) * (x + z) * (y + z) * (x * y * z * (x + (y + z))) ^ hh * (f x * g y * h z / ((x + y) * (x + z) * (y + z) * (x + (y + z)) ^ hh))
    rw [Real.mul_rpow (by positivity) (by positivity), Real.mul_rpow (by positivity) h3.le, Real.mul_rpow h1.le h2.le]; /-> ⊢ … = (x + y) * (x + z) * (y + z) * (x ^ hh * y ^ hh * z ^ hh * (x + (y + z)) ^ hh) * … -/ field_simp
  have em : volume.restrict oct = (volume.restrict (Ioi 0)).prod ((volume.restrict (Ioi 0)).prod (volume.restrict (Ioi 0))) := by
    simp only [Measure.prod_restrict]; /-> ⊢ volume.restrict oct = (volume.prod (volume.prod volume)).restrict (Ioi 0 ×ˢ Ioi 0 ×ˢ Ioi 0) -/ rfl
  have := shape_int.choose_spec.2 F (by have := a.1; have := b.1; have := c.1; /-> this✝¹ : Measurable f;  this✝ : Measurable g;  this : Measurable h  ⊢ Measurable F -/ fun_prop)
    (IntegrableOn.congr_fun (by rw [IntegrableOn, em]; exact a.2.1.mul_prod (b.2.1.mul_prod c.2.1)) e oct_meas)
  --> this : Integrable (fun X => F (shape X)) volume ∧ ∫ (X : XX), F (shape X) = shape_int.choose * ∫ (p : ℝ × ℝ × ℝ) in oct, jac p * F p
  have e2 (X : XX) : F (shape X) = f (px X) * g (py X) * h (pz X) / den X := by
    simp only [F, shape, den]; congr 2; simp only [px, py, pz]; /-> ⊢ ((rr 0 X + rr 1 X - rr 2 X) / 2 + (rr 0 X - rr 1 X + rr 2 X) / 2) * ((rr 0 X + rr 1 X - rr 2 X) / 2 + (rr 1 X - rr 0 X + rr 2 X) / 2) * ((rr 0 X - rr 1 X + rr 2 X) / 2 + (rr 1 X - rr 0 X + rr 2 X) / 2) = rr 0 X * rr 1 X * rr 2 X -/ ring
  rw [← CC, ← setIntegral_congr_fun oct_meas e, em, integral_prod_mul (fun t => t ^ hh * f t) fun p : ℝ × ℝ => p.1 ^ hh * g p.1 * (p.2 ^ hh * h p.2),
    integral_prod_mul (fun t => t ^ hh * g t) fun t => t ^ hh * h t, a.2.2, b.2.2, c.2.2, ← mul_assoc I] at this
  --> this : Integrable (fun X => F (shape X)) volume ∧ ∫ (X : XX), F (shape X) = CC * (I * J * K)
  simp only [e2] at this; /-> this : Integrable (fun X => f (px X) * g (py X) * h (pz X) / den X) volume ∧ ∫ (X : XX), f (px X) * g (py X) * h (pz X) / den X = CC * (I * J * K) -/ exact this
lemma Has1.add {f g : ℝ → ℝ} {I J : ℝ} (h : Has1 f I) (k : Has1 g J) : Has1 (fun t => f t + g t) (I + J) := by
  simp only [Has1, mul_add]; /-> ⊢ (Measurable fun t => f t + g t) ∧ IntegrableOn (fun t => t ^ hh * f t + t ^ hh * g t) (Ioi 0) volume ∧ ∫ (t : ℝ) in Ioi 0, t ^ hh * f t + t ^ hh * g t = I + J -/ exact ⟨h.1.add k.1, h.2.1.add k.2.1, by rw [integral_add h.2.1 k.2.1, h.2.2, k.2.2]⟩
lemma Has1.smul {f : ℝ → ℝ} {I : ℝ} (h : Has1 f I) (c : ℝ) : Has1 (fun t => c * f t) (c * I) := by
  simp only [Has1, mul_left_comm _ c]; /-> ⊢ (Measurable fun t => c * f t) ∧ IntegrableOn (fun t => c * (t ^ hh * f t)) (Ioi 0) volume ∧ ∫ (t : ℝ) in Ioi 0, c * (t ^ hh * f t) = c * I -/ exact ⟨h.1.const_mul c, h.2.1.const_mul c, by rw [integral_const_mul, h.2.2]⟩
lemma Has1.sum {f : ℕ → ℝ → ℝ} {I : ℕ → ℝ} (n : ℕ) (h : ∀ i < n, Has1 (f i) (I i)) :
    Has1 (fun t => ∑ i ∈ Finset.range n, f i t) (∑ i ∈ Finset.range n, I i) := by
  induction n with
  --> h : ∀ i < 0, Has1 (f i) (I i)
  --> ⊢ Has1 (fun t => ∑ i ∈ Finset.range 0, f i t) (∑ i ∈ Finset.range 0, I i)
  | zero => simp [Has1]
  --> ih : (∀ i < n, Has1 (f i) (I i)) → Has1 (fun t => ∑ i ∈ Finset.range n, f i t) (∑ i ∈ Finset.range n, I i)
  --> h : ∀ i < n + 1, Has1 (f i) (I i)
  --> ⊢ Has1 (fun t => ∑ i ∈ Finset.range (n + 1), f i t) (∑ i ∈ Finset.range (n + 1), I i)
  | succ n ih => simpa only [Finset.sum_range_succ] using (ih fun i hi => h i (by omega)).add (h n (by omega))
lemma Has1.congr {f g : ℝ → ℝ} {I J : ℝ} (h : Has1 f I) (hg : Measurable g) (e : ∀ t > 0, f t = g t) (e2 : I = J) : Has1 g J := by
  have : EqOn (fun t => t ^ hh * f t) (fun t => t ^ hh * g t) (Ioi 0) := fun t ht => by simp only [e t ht]
  exact ⟨hg, h.2.1.congr_fun this measurableSet_Ioi, by rw [← setIntegral_congr_fun measurableSet_Ioi this, h.2.2, e2]⟩
lemma Has1.gamma {a l : ℝ} (ha : 0 < hh + a + 1) (hl : 0 < l) :
    Has1 (fun t => t ^ a * Real.exp (-(l * t))) (Real.Gamma (hh + a + 1) / l ^ (hh + a + 1)) := by
  have : ∫ t in Ioi 0, t ^ hh * (t ^ a * Real.exp (-(l * t))) = Real.Gamma (hh + a + 1) / l ^ (hh + a + 1) := by
    rw [div_eq_inv_mul, ← Real.inv_rpow hl.le, ← one_div, ← Real.integral_rpow_mul_exp_neg_mul_Ioi ha hl]
    --> ⊢ … = ∫ (t : ℝ) in Ioi 0, t ^ (hh + a + 1 - 1) * Real.exp (-(l * t))
    exact setIntegral_congr_fun measurableSet_Ioi fun t ht => by rw [add_sub_cancel_right, Real.rpow_add ht, mul_assoc]
  exact ⟨by fun_prop, Integrable.of_integral_ne_zero (by rw [this]; positivity), this⟩

/-! ## Trial functions: tensor products of sums of exponentials -/
section Trial
open Finset (range)
inductive ES : (ℝ × ℝ × ℝ → ℝ) → Prop
  | zero : ES fun _ => 0
  | exp {a b c : ℝ} : 0 < a → 0 < b → 0 < c → ES fun p => Real.exp (-a * p.1 + -b * p.2.1 + -c * p.2.2)
  | add {f g} : ES f → ES g → ES fun p => f p + g p
  | smul {f} (c : ℝ) : ES f → ES fun p => c * f p
lemma ES.sum {n : ℕ} {f : ℕ → ℝ × ℝ × ℝ → ℝ} (h : ∀ i < n, ES (f i)) : ES fun p => ∑ i ∈ range n, f i p :=
  sum_closed ES .zero (fun _ _ => .add) _ f fun i hi => h i (Finset.mem_range.1 hi)
def cb (a b c : ℝ) (X : XX) : ℝ := a * rr 0 X + b * rr 1 X + c * rr 2 X
def dcb (a b c : ℝ) (X : XX) : XX →L[ℝ] ℝ := a • dr 0 X + b • dr 1 X + c • dr 2 X
lemma cb_C1 (a b c : ℝ) : C1 0 (cb a b c) := (((C1.rr 0).smul a).add ((C1.rr 1).smul b)).add ((C1.rr 2).smul c)
lemma has_cb (a b c : ℝ) {X : XX} (h : X ∈ U) : HasFDerivAt (cb a b c) (dcb a b c X) X :=
  (((has_dr 0 h).const_mul a).add ((has_dr 1 h).const_mul b)).add ((has_dr 2 h).const_mul c)
lemma p_cb : px = cb (1/2) (1/2) (-1/2) ∧ py = cb (1/2) (-1/2) (1/2) ∧ pz = cb (-1/2) (1/2) (1/2) := by
  refine ⟨?_, ?_, ?_⟩ <;> ext X <;> simp only [px, py, pz, cb] <;> ring
lemma rr_p (X : XX) : rr 0 X = px X + py X ∧ rr 1 X = px X + pz X ∧ rr 2 X = py X + pz X := by
  refine ⟨?_, ?_, ?_⟩ <;> simp only [px, py, pz] <;> ring
lemma p_nn (X : XX) : 0 ≤ px X ∧ 0 ≤ py X ∧ 0 ≤ pz X := by
  obtain ⟨h, k⟩ := tri X; rw [abs_le] at k
  --> h : rr 2 X ≤ rr 0 X + rr 1 X;  k : -rr 2 X ≤ rr 0 X - rr 1 X ∧ rr 0 X - rr 1 X ≤ rr 2 X
  refine ⟨?_, ?_, ?_⟩ <;> simp only [px, py, pz] <;> linarith
lemma sv_p (X : XX) : px X + (py X + pz X) = sv X := by simp only [px, py, pz, sv]; /-> ⊢ (rr 0 X + rr 1 X - rr 2 X) / 2 + ((rr 0 X - rr 1 X + rr 2 X) / 2 + (rr 1 X - rr 0 X + rr 2 X) / 2) = 1 / 2 * (rr 0 X + rr 1 X + rr 2 X) -/ ring
lemma exp_tm {a b c : ℝ} (ha : 0 < a) (hb : 0 < b) (hc : 0 < c) : Tm 1 fun X => Real.exp (-a * px X + -b * py X + -c * pz X) := by
  refine Tm.exp (Continuous.measurable (by unfold px py pz; fun_prop)) (lt_min ha (lt_min hb hc)) (C := 0) fun X => ?_
  --> X : XX  ⊢ -a * px X + -b * py X + -c * pz X ≤ 0 - min a (min b c) * ‖X‖
  obtain ⟨x, y, z⟩ := p_nn X
  --> x : 0 ≤ px X;  y : 0 ≤ py X;  z : 0 ≤ pz X
  have h1 : min a (min b c) * ‖X‖ ≤ min a (min b c) * sv X := by gcongr; /-> ⊢ ‖X‖ ≤ sv X -/ exact norm_le_sv X
  have h2 : min a (min b c) * sv X ≤ a * px X + (b * py X + c * pz X) := by rw [← sv_p, mul_add, mul_add]; /-> ⊢ min a (min b c) * px X + (min a (min b c) * py X + min a (min b c) * pz X) ≤ a * px X + (b * py X + c * pz X) -/ gcongr <;> simp
  linarith
lemma ES.c1 {f} (h : ES f) : C1 1 fun X => f (shape X) := by
  induction h with
  --> ⊢ C1 1 fun X => (fun x => 0) (shape X)
  | zero => exact .zero
  | exp ha hb hc =>
    --> a✝ b✝ c✝ : ℝ;  ha : 0 < a✝;  hb : 0 < b✝;  hc : 0 < c✝
    --> ⊢ C1 1 fun X => (fun p => Real.exp (-a✝ * p.1 + -b✝ * p.2.1 + -c✝ * p.2.2)) (shape X)
    refine C1.exp ?_ (exp_tm ha hb hc)
    --> ⊢ C1 0 fun X => -a✝ * (shape X).1 + -b✝ * (shape X).2.1 + -c✝ * (shape X).2.2
    simp only [shape, p_cb]; /-> ⊢ C1 0 fun X => -a✝ * cb (1 / 2) (1 / 2) (-1 / 2) X + -b✝ * cb (1 / 2) (-1 / 2) (1 / 2) X + -c✝ * cb (-1 / 2) (1 / 2) (1 / 2) X -/ exact (((cb_C1 ..).smul _).add ((cb_C1 ..).smul _)).add ((cb_C1 ..).smul _)
  --> a✝¹ : ES f✝;  a✝ : ES g✝;  a : C1 1 fun X => f✝ (shape X);  b : C1 1 fun X => g✝ (shape X)
  --> ⊢ C1 1 fun X => (fun p => f✝ p + g✝ p) (shape X)
  | add _ _ a b => exact a.add b
  --> c : ℝ;  a✝ : ES f✝;  a : C1 1 fun X => f✝ (shape X)  ⊢ C1 1 fun X => (fun p => c * f✝ p) (shape X)
  | smul c _ a => exact a.smul c

structure Bas where
  (nx n n0 nr : ℕ) (ax ay tw : ℕ → ℝ)
  hx : ∀ i < nx, 0 < ax i
  hy : ∀ r < nr, 0 < ay r
def Gr (f fx fy fz : XX → ℝ) : Prop := C1 1 f ∧ ∀ X ∈ U,
  fderiv ℝ f X = fx X • dcb (1/2) (1/2) (-1/2) X + fy X • dcb (1/2) (-1/2) (1/2) X + fz X • dcb (-1/2) (1/2) (1/2) X
def lcb (A B a b c : ℝ) (f : XX → ℝ) (X : XX) : ℝ :=
  G A B (dcb a b c X) (fderiv ℝ f X) + (a * lr A B 0 X + b * lr A B 1 X + c * lr A B 2 X) * f X
lemma weak1 (A B : ℝ) (l : XX →L[ℝ] ℝ) {f fx fy fz g : XX → ℝ} (h : Gr f fx fy fz) (hx : C1 1 fx) (hy : C1 1 fy) (hz : C1 1 fz) (hg : C1 1 g) :
    Null fun X => G A B (fderiv ℝ (fun X => l X * f X) X) (fderiv ℝ g X) + (2 * G A B l (fderiv ℝ f X) +
      l X * (lcb A B (1/2) (1/2) (-1/2) fx X + lcb A B (1/2) (-1/2) (1/2) fy X + lcb A B (-1/2) (1/2) (1/2) fz X)) * g X := by
  have lg := (C1.clm l).mul hg
  --> lg : C1 1 fun X => l X * g X
  have n (a b c : ℝ) {f : XX → ℝ} (hf : C1 1 f) := (((lap_rr A B 0 (hf.weak.mul lg)).smul a).add ((lap_rr A B 1 (hf.weak.mul lg)).smul b)).add
    ((lap_rr A B 2 (hf.weak.mul lg)).smul c)
  --> n : ∀ (a b c : ℝ) {f : XX → ℝ}, C1 1 f → Null fun X => a * (G A B (dr 0 X) (fderiv ℝ (fun X => f X * (l X * g X)) X) + mm A B 0 0 * ee / rr 0 X * (f X * (l X * g X))) + b * (G A B (dr 1 X) (fderiv ℝ (fun X => f X * (l X * g X)) X) + mm A B 1 1 * ee / rr 1 X * (f X * (l X * g X))) + c * (G A B (dr 2 X) (fderiv ℝ (fun X => f X * (l X * g X)) X) + mm A B 2 2 * ee / rr 2 X * (f X * (l X * g X)))
  have n0 : Null fun X => G A B l (fderiv ℝ (fun X => f X * g X) X) := Null.sum fun i _ => (((h.1.weak.mul hg).null _).smul _).smul _
  refine ((((n (1/2) (1/2) (-1/2) hx).add (n (1/2) (-1/2) (1/2) hy)).add (n (-1/2) (1/2) (1/2) hz)).add n0).congr fun X hX => ?_
  --> X : XX;  hX : X ∈ U  ⊢ (long)
  simp only [lcb, hx.dmul lg hX, hy.dmul lg hX, hz.dmul lg hX, (C1.clm l).dmul hg hX, (C1.clm l).dmul h.1 hX, h.1.dmul hg hX, h.2 X hX,
    show fderiv ℝ (fun X => l X) X = l from l.fderiv, dcb, lr, G_add, add_G, G_smul, smul_G, G_comm A B l (dr _ X)]
  ring
def Vv (F : ℝ × ℝ × ℝ → ℝ) (X : XX) : E := F (shape X) • vec 0 X - F (shape (sw X)) • vec 1 X
lemma Vv_inner (F : ℝ × ℝ × ℝ → ℝ) (c : E) (X : XX) : ⟪c, Vv F X⟫ = cov 0 c X * F (shape X) - cov 1 c X * F (shape (sw X)) := by
  simp [Vv, cov_apply, inner_sub_right, real_inner_smul_right, mul_comm]
lemma sw_sw (X : XX) : sw (sw X) = X := by simp [sw]
def r3 (X : XX) : ℝ := rr 0 X * rr 1 X * rr 2 X

namespace Bas
variable (B : Bas)
def V (r j : ℕ) : ℝ := if j < B.n0 then (if r = j then 1 else 0) else B.tw r * (-B.ay r) ^ (j - B.n0)
def fx (i : ℕ) (t : ℝ) : ℝ := Real.exp (-B.ax i * t)
def fy (j : ℕ) (t : ℝ) : ℝ := ∑ r ∈ range B.nr, B.V r j * Real.exp (-B.ay r * t)
def dy (j : ℕ) (t : ℝ) : ℝ := if j < B.n0 then -B.ay j * B.fy j t else B.fy (j + 1) t
lemma has_exp (a t : ℝ) : HasDerivAt (fun t => Real.exp (a * t)) (a * Real.exp (a * t)) t := by
  simpa [mul_comm] using ((hasDerivAt_id t).const_mul a).exp
lemma has_fy (j : ℕ) (t : ℝ) : HasDerivAt (B.fy j) (B.dy j t) t := by
  refine (HasDerivAt.fun_sum fun r _ => (has_exp (-B.ay r) t).const_mul (B.V r j)).congr_deriv ?_
  --> ⊢ ∑ i ∈ Finset.range B.nr, B.V i j * (-B.ay i * Real.exp (-B.ay i * t)) = B.dy j t
  unfold dy fy V; by_cases h : j < B.n0
  --> h : j < B.n0  ⊢ (long)
  · simp [h]; /-> ⊢ (-if j < B.nr then B.ay j * Real.exp (-(B.ay j * t)) else 0) = if j < B.nr then -(B.ay j * Real.exp (-(B.ay j * t))) else 0 -/ split_ifs <;> simp
  --> h : ¬j < B.n0  ⊢ (long)
  · simp [h, show ¬ j + 1 < B.n0 by omega, Nat.sub_add_comm (not_lt.1 h), pow_succ, mul_assoc]
def Dd (c : ℕ → ℝ) (j : ℕ) : ℝ := if j < B.n0 then -B.ay j * c j else if j = B.n0 then 0 else c (j - 1)
lemma sum_dy (c : ℕ → ℝ) (t : ℝ) (n : ℕ) :
    ∑ j ∈ range n, c j * B.dy j t = ∑ j ∈ range n, B.Dd c j * B.fy j t + if B.n0 < n then c (n - 1) * B.fy n t else 0 := by
  induction n with
  --> ⊢ ∑ j ∈ Finset.range 0, c j * B.dy j t = ∑ j ∈ Finset.range 0, B.Dd c j * B.fy j t + if B.n0 < 0 then c (0 - 1) * B.fy 0 t else 0
  | zero => simp
  | succ n ih =>
    --> ih : ∑ j ∈ Finset.range n, c j * B.dy j t = ∑ j ∈ Finset.range n, B.Dd c j * B.fy j t + if B.n0 < n then c (n - 1) * B.fy n t else 0
    --> ⊢ ∑ j ∈ Finset.range (n + 1), c j * B.dy j t = ∑ j ∈ Finset.range (n + 1), B.Dd c j * B.fy j t + if B.n0 < n + 1 then c (n + 1 - 1) * B.fy (n + 1) t else 0
    rw [Finset.sum_range_succ, Finset.sum_range_succ, ih]
    --> ⊢ (∑ j ∈ Finset.range n, B.Dd c j * B.fy j t + if B.n0 < n then c (n - 1) * B.fy n t else 0) + c n * B.dy n t = ∑ x ∈ Finset.range n, B.Dd c x * B.fy x t + B.Dd c n * B.fy n t + …
    generalize ∑ j ∈ range n, B.Dd c j * B.fy j t = s; simp only [dy, Dd, Nat.add_sub_cancel, Nat.cast_zero]
    --> s : ℝ
    --> ⊢ ((s + …) + c n * if n < B.n0 then -B.ay n * B.fy n t else B.fy (n + 1) t) = s + (if n < B.n0 then -B.ay n * c n else if n = B.n0 then 0 else c (n - 1)) * B.fy n t + if B.n0 < n + 1 then c n * B.fy (n + 1) t else 0
    split_ifs <;> first | omega | ring1
def Dx (C : T3) : T3 := fun i j k => -B.ax i * C i j k
def Dy (C : T3) : T3 := fun i j k => B.Dd (fun j => C i j k) j
def Dz (C : T3) : T3 := fun i j k => B.Dd (fun k => C i j k) k
def t3 (C : T3) (u v w : ℕ → ℝ) : ℝ := ∑ i ∈ range B.nx, ∑ j ∈ range B.n, ∑ k ∈ range B.n, C i j k * (u i * v j * w k)
def tf (C : T3) (p : ℝ × ℝ × ℝ) : ℝ := B.t3 C (B.fx · p.1) (B.fy · p.2.1) (B.fy · p.2.2)
def TF (C : T3) (X : XX) : ℝ := B.tf C (shape X)
lemma t3_sw (C : T3) (u v w : ℕ → ℝ) : B.t3 C u w v = B.t3 (fun i j k => C i k j) u v w := by
  unfold t3; congr! 1; rw [Finset.sum_comm]; congr! 2; /-> x✝² : ℕ;  a✝² : x✝² ∈ Finset.range B.nx;  x✝¹ : ℕ;  a✝¹ : x✝¹ ∈ Finset.range B.n;  x✝ : ℕ;  a✝ : x✝ ∈ Finset.range B.n  ⊢ C x✝² x✝ x✝¹ * (u x✝² * w x✝ * v x✝¹) = (fun i j k => C i k j) x✝² x✝¹ x✝ * (u x✝² * v x✝¹ * w x✝) -/ ring
lemma TF_sw (C : T3) (X : XX) : B.TF C (sw X) = B.TF (fun i j k => C i k j) X := by simp only [TF, tf, shape, p_sw]; /-> ⊢ (B.t3 C (fun x => B.fx x (px X)) (fun x => B.fy x (pz X)) fun x => B.fy x (py X)) = B.t3 (fun i j k => C i k j) (fun x => B.fx x (px X)) (fun x => B.fy x (py X)) fun x => B.fy x (pz X) -/ exact B.t3_sw ..
lemma tf_es (C : T3) : ES (B.tf C) := by
  refine ES.sum fun i hi => ES.sum fun j _ => ES.sum fun k _ => .smul _ ?_
  --> i : ℕ;  hi : i < B.nx;  j : ℕ;  x✝¹ : j < B.n;  k : ℕ;  x✝ : k < B.n
  --> ⊢ ES fun p => (fun x => B.fx x p.1) i * (fun x => B.fy x p.2.1) j * (fun x => B.fy x p.2.2) k
  simp only [fy, Finset.mul_sum, Finset.sum_mul]
  --> ⊢ ES fun p => ∑ x ∈ Finset.range B.nr, ∑ i_1 ∈ Finset.range B.nr, B.fx i p.1 * (B.V i_1 j * Real.exp (-B.ay i_1 * p.2.1)) * (B.V x k * Real.exp (-B.ay x * p.2.2))
  refine ES.sum fun s hs => ES.sum fun r hr => ?_
  --> s : ℕ;  hs : s < B.nr;  r : ℕ;  hr : r < B.nr
  --> ⊢ ES fun p => B.fx i p.1 * (B.V r j * Real.exp (-B.ay r * p.2.1)) * (B.V s k * Real.exp (-B.ay s * p.2.2))
  convert (ES.exp (B.hx i hi) (B.hy r hr) (B.hy s hs)).smul (B.V r j * B.V s k) using 2
  --> x✝ : ℝ × ℝ × ℝ
  --> ⊢ B.fx i x✝.1 * (B.V r j * Real.exp (-B.ay r * x✝.2.1)) * (B.V s k * Real.exp (-B.ay s * x✝.2.2)) = B.V r j * B.V s k * Real.exp (-B.ax i * x✝.1 + -B.ay r * x✝.2.1 + -B.ay s * x✝.2.2)
  simp only [fx, Real.exp_add]; /-> ⊢ Real.exp (-B.ax i * x✝.1) * … * … = B.V r j * B.V s k * (Real.exp (-B.ax i * x✝.1) * Real.exp (-B.ay r * x✝.2.1) * Real.exp (-B.ay s * x✝.2.2)) -/ ring
lemma TF_C1 (C : T3) : C1 1 (B.TF C) := (B.tf_es C).c1
def Sup (m : ℕ) (C : T3) : Prop := ∀ i j k, B.n ≤ j + m ∨ B.n ≤ k + m → C i j k = 0
lemma t3_dz {C : T3} (h : B.Sup 1 C) (u v : ℕ → ℝ) (t : ℝ) : B.t3 (B.Dz C) u v (B.fy · t) = B.t3 C u v (B.dy · t) := by
  unfold t3; congr! 2 with i _ j _
  --> i : ℕ;  a✝¹ : i ∈ Finset.range B.nx;  j : ℕ;  a✝ : j ∈ Finset.range B.n
  --> ⊢ ∑ k ∈ Finset.range B.n, B.Dz C i j k * (u i * v j * (fun x => B.fy x t) k) = ∑ k ∈ Finset.range B.n, C i j k * (u i * v j * (fun x => B.dy x t) k)
  simp only [mul_left_comm _ (u i * v j), ← Finset.mul_sum, sum_dy, h i j (B.n - 1) (by omega)]; /-> ⊢ u i * v j * ∑ i_1 ∈ Finset.range B.n, B.Dz C i j i_1 * B.fy i_1 t = u i * v j * (∑ j_1 ∈ Finset.range B.n, B.Dd (C i j) j_1 * B.fy j_1 t + if B.n0 < B.n then 0 * B.fy B.n t else 0) -/ simp [Dz]
lemma sup_sw {m : ℕ} {C : T3} (h : B.Sup m C) : B.Sup m fun i j k => C i k j := fun i j k e => h i k j e.symm
lemma gr {C : T3} (h : B.Sup 1 C) : Gr (B.TF C) (B.TF (B.Dx C)) (B.TF (B.Dy C)) (B.TF (B.Dz C)) := by
  refine ⟨B.TF_C1 C, fun X hX => HasFDerivAt.fderiv ?_⟩
  --> X : XX;  hX : X ∈ U
  --> ⊢ HasFDerivAt (B.TF C) (B.TF (B.Dx C) X • dcb (1 / 2) (1 / 2) (-1 / 2) X + B.TF (B.Dy C) X • dcb (1 / 2) (-1 / 2) (1 / 2) X + B.TF (B.Dz C) X • dcb (-1 / 2) (1 / 2) (1 / 2) X) X
  have e (u w : ℕ → ℝ) (t : ℝ) : B.t3 (B.Dy C) u (B.fy · t) w = B.t3 C u (B.dy · t) w := by
    rw [t3_sw, B.t3_sw C]; /-> ⊢ (B.t3 (fun i j k => B.Dy C i k j) u w fun x => B.fy x t) = B.t3 (fun i j k => C i k j) u w fun x => B.dy x t -/ exact B.t3_dz (B.sup_sw h) u w t
  unfold TF tf; rw [e, B.t3_dz h]
  simp only [t3, shape, p_cb, Finset.sum_smul, ← Finset.sum_add_distrib]
  refine HasFDerivAt.fun_sum fun i _ => HasFDerivAt.fun_sum fun j _ => HasFDerivAt.fun_sum fun k _ => ?_
  --> i : ℕ;  x✝² : i ∈ Finset.range B.nx;  j : ℕ;  x✝¹ : j ∈ Finset.range B.n;  k : ℕ
  --> x✝ : k ∈ Finset.range B.n  ⊢ (long)
  have := ((((has_exp (-B.ax i) _).comp_hasFDerivAt X (has_cb (1/2) (1/2) (-1/2) hX)).mul ((B.has_fy j _).comp_hasFDerivAt X (has_cb (1/2) (-1/2) (1/2) hX))).mul
    ((B.has_fy k _).comp_hasFDerivAt X (has_cb (-1/2) (1/2) (1/2) hX))).const_mul (C i j k)
  refine this.congr_fderiv ?_
  simp only [Pi.mul_apply, Function.comp, Dx, fx]; module
lemma sup_D {C : T3} (h : B.Sup 2 C) : B.Sup 1 C ∧ B.Sup 1 (B.Dx C) ∧ B.Sup 1 (B.Dy C) ∧ B.Sup 1 (B.Dz C) := by
  refine ⟨?_, ?_, ?_, ?_⟩ <;> intro i j k e <;> simp [Dx, Dy, Dz, Dd, h i j k (by omega), h i (j - 1) k (by omega), h i j (k - 1) (by omega)]
lemma D_comm (C : T3) : B.Dy (B.Dx C) = B.Dx (B.Dy C) ∧ B.Dz (B.Dx C) = B.Dx (B.Dz C) ∧ B.Dz (B.Dy C) = B.Dy (B.Dz C) := by
  refine ⟨?_, ?_, ?_⟩ <;> ext i j k <;> simp only [Dx, Dy, Dz, Dd] <;> split_ifs <;> ring
lemma D_sw (C : T3) : (fun i j k => B.Dx C i k j) = B.Dx (fun i j k => C i k j) ∧ (fun i j k => B.Dy C i k j) = B.Dz (fun i j k => C i k j) ∧
  (fun i j k => B.Dz C i k j) = B.Dy (fun i j k => C i k j) := ⟨rfl, rfl, rfl⟩
lemma TF_add (C D : T3) (X : XX) : B.TF (fun i j k => C i j k + D i j k) X = B.TF C X + B.TF D X := by simp only [TF, tf, t3, add_mul, Finset.sum_add_distrib]
lemma TF_sub (C D : T3) (X : XX) : B.TF (fun i j k => C i j k - D i j k) X = B.TF C X - B.TF D X := by simp only [TF, tf, t3, sub_mul, Finset.sum_sub_distrib]
lemma TF_smul (c : ℝ) (C : T3) (X : XX) : B.TF (fun i j k => c * C i j k) X = c * B.TF C X := by simp only [TF, tf, t3, mul_assoc, Finset.mul_sum]
lemma TF_zero (X : XX) : B.TF (fun _ _ _ => 0) X = 0 := by simp [TF, tf, t3]

/-- The coefficient of `x^a y^b z^c`, with `m = 9a + 3b + c`, in `r₁ r₂ R (H - E)` applied to the trial function. -/
def res (e kap mu : ℝ) (C : T3) (m : ℕ) : T3 := fun i j k =>
  if m = 2 then (-e/2 - 1) * (B.Dx C) i j k + (-e/2 - 1) * (B.Dy C) i j k + (e/2 + 1) * (B.Dz C) i j k + (-e) * C i j k + (mu) * (B.Dx C) i k j + (mu) * (B.Dz C) i k j + (-mu) * (B.Dy C) i k j else
  if m = 4 then (-e*mu - mu) * (B.Dx C) i j k + (e*mu - e + mu - 2) * (B.Dy C) i j k + (e*mu - e + mu) * (B.Dz C) i j k + (e*kap - 2*e) * C i j k + (1) * (B.Dx C) i k j + (2*mu - 1) * (B.Dz C) i k j + (-1) * (B.Dy C) i k j else
  if m = 5 then (-1) * (B.Dy (B.Dy C)) i j k + (2*mu) * (B.Dy (B.Dz C)) i j k + (-1) * (B.Dz (B.Dz C)) i j k + (1) * C i j k else
  if m = 6 then (-e/2) * (B.Dx C) i j k + (e/2) * (B.Dy C) i j k + (-e/2) * (B.Dz C) i j k + (-e) * C i j k else
  if m = 7 then (-1) * (B.Dy (B.Dy C)) i j k + (2*mu) * (B.Dy (B.Dz C)) i j k + (-1) * (B.Dz (B.Dz C)) i j k + (1) * C i j k else
  if m = 10 then (-e*mu - mu) * (B.Dx C) i j k + (e*mu - e + mu - 2) * (B.Dy C) i j k + (e*mu - e + mu) * (B.Dz C) i j k + (e*kap - 2*e) * C i j k + (1) * (B.Dx C) i k j + (2*mu - 1) * (B.Dz C) i k j + (-1) * (B.Dy C) i k j else
  if m = 11 then (-1) * (B.Dx (B.Dx C)) i j k + (2 - 2*mu) * (B.Dx (B.Dz C)) i j k + (2*mu - 2) * (B.Dz (B.Dz C)) i j k + (1) * C i j k else
  if m = 12 then (-e*mu - mu) * (B.Dx C) i j k + (e*mu - e + mu - 2) * (B.Dy C) i j k + (e*mu - e + mu) * (B.Dz C) i j k + (e*kap - 2*e) * C i j k + (1) * (B.Dx C) i k j + (2*mu - 1) * (B.Dz C) i k j + (-1) * (B.Dy C) i k j else
  if m = 13 then (-2*mu) * (B.Dx (B.Dx C)) i j k + (2*mu - 2) * (B.Dy (B.Dy C)) i j k + (2*mu - 2) * (B.Dz (B.Dz C)) i j k + (2) * C i j k else
  if m = 15 then (-1) * (B.Dx (B.Dx C)) i j k + (2 - 2*mu) * (B.Dx (B.Dy C)) i j k + (2*mu - 2) * (B.Dy (B.Dy C)) i j k + (1) * C i j k else
  if m = 18 then (-e*mu + e - mu + 1) * (B.Dx C) i j k + (e*mu - e + mu - 1) * (B.Dy C) i j k + (e*mu - e + mu - 1) * (B.Dz C) i j k + (e*kap) * C i j k + (1 - mu) * (B.Dx C) i k j + (mu - 1) * (B.Dz C) i k j + (mu - 1) * (B.Dy C) i k j else
  if m = 19 then (-1) * (B.Dx (B.Dx C)) i j k + (2 - 2*mu) * (B.Dx (B.Dz C)) i j k + (2*mu - 2) * (B.Dz (B.Dz C)) i j k + (1) * C i j k else
  if m = 21 then (-1) * (B.Dx (B.Dx C)) i j k + (2 - 2*mu) * (B.Dx (B.Dy C)) i j k + (2*mu - 2) * (B.Dy (B.Dy C)) i j k + (1) * C i j k else 0
def tp (n lo hi : ℕ) (A : ℕ → ℕ → ℕ → T3) (p : ℝ × ℝ × ℝ) : ℝ := ∑ b ∈ range n, ∑ a ∈ range n, ∑ c ∈ range n,
  if lo ≤ a + b + c ∧ a + b + c ≤ hi then p.1 ^ a * p.2.1 ^ b * p.2.2 ^ c * B.tf (A a b c) p else 0
lemma tp_shape (n lo hi : ℕ) (A : ℕ → ℕ → ℕ → T3) (X : XX) : B.tp n lo hi A (shape X) = ∑ b ∈ range n, ∑ a ∈ range n, ∑ c ∈ range n,
  if lo ≤ a + b + c ∧ a + b + c ≤ hi then px X ^ a * py X ^ b * pz X ^ c * B.TF (A a b c) X else 0 := rfl
def resT (e kap mu : ℝ) (C : T3) (a b c : ℕ) : T3 := B.res e kap mu C (9 * a + 3 * b + c)
lemma phi_C1 (C : T3) (c : E) : C1 1 fun X => ⟪c, Vv (B.tf C) X⟫ := by
  simp only [Vv_inner, ← TF.eq_1, TF_sw]; /-> ⊢ C1 1 fun X => (cov 0 c) X * B.TF C X - (cov 1 c) X * B.TF (fun i j k => C i k j) X -/ exact ((C1.clm _).mul (B.TF_C1 _)).sub ((C1.clm _).mul (B.TF_C1 _))
set_option maxHeartbeats 4000000 in
lemma weak (κ μ : ℝ) {C : T3} (h : B.Sup 2 C) (c : E) {g : XX → ℝ} (hg : C1 1 g) :
    Null fun X => qf κ μ (fun X => ⟪c, Vv (B.tf C) X⟫) g X - ⟪c, (r3 X)⁻¹ • Vv (B.tp 3 2 3 (B.resT ee κ μ C)) X⟫ * g X := by
  obtain ⟨S, hS⟩ : ∃ S : T3, (fun i j k => C i k j) = S := ⟨_, rfl⟩
  have hC : (fun i j k => S i k j) = C := by rw [← hS]
  obtain ⟨c0, c1, c2, c3⟩ := B.sup_D h
  --> c0 : B.Sup 1 C;  c1 : B.Sup 1 (B.Dx C);  c2 : B.Sup 1 (B.Dy C);  c3 : B.Sup 1 (B.Dz C)
  obtain ⟨s0, s1, s2, s3⟩ := B.sup_D (hS ▸ B.sup_sw h)
  --> s0 : B.Sup 1 S;  s1 : B.Sup 1 (B.Dx S);  s2 : B.Sup 1 (B.Dy S);  s3 : B.Sup 1 (B.Dz S)
  have w (l : XX →L[ℝ] ℝ) {C : T3} (h : B.Sup 1 C) := weak1 (2 * (1 - μ)) ((1 + μ) / 2) l (B.gr h) (B.TF_C1 _) (B.TF_C1 _) (B.TF_C1 _) hg
  refine ((w (cov 0 c) c0).add ((w (cov 1 c) s0).smul (-1))).congr fun X hX => ?_
  --> X : XX;  hX : X ∈ U  ⊢ (long)
  simp only [real_inner_smul_right, Vv_inner, ← TF.eq_1, tp_shape, qf]
  unfold resT res
  simp only [Finset.sum_range_succ, Finset.sum_range_zero, Nat.reduceAdd, Nat.reduceMul, Nat.reduceLeDiff, Nat.reduceEqDiff, le_refl, and_self, and_true, and_false,
    true_and, false_and, ↓reduceIte, TF_add, TF_smul, hS]
  simp only [(B.D_sw _).1, (B.D_sw _).2.1, (B.D_sw _).2.2, TF_sw, hS, hC, p_sw]
  rw [((((C1.clm (cov 0 c)).mul (B.TF_C1 C)).diff X hX).fun_sub (((C1.clm (cov 1 c)).mul (B.TF_C1 S)).diff X hX)).fderiv]
  simp only [lcb, (B.gr c0).2 X hX, (B.gr c1).2 X hX, (B.gr c2).2 X hX, (B.gr c3).2 X hX, (B.gr s0).2 X hX, (B.gr s1).2 X hX, (B.gr s2).2 X hX, (B.gr s3).2 X hX,
    D_comm, dcb, G_add, add_G, sub_G, G_smul, smul_G, G_dr, vec_inner', lr]
  simp only [dr, G_smul, G_cov, mm, pp, qq, Matrix.cons_val, cov_apply, vec2, inner_sub_right, r3, px, py, pz]
  have := rr_pos hX 0; have := rr_pos hX 1; have := rr_pos hX 2
  --> this✝¹ : 0 < rr 0 X;  this✝ : 0 < rr 1 X;  this : 0 < rr 2 X  ⊢ (long)
  unfold Vp
  generalize rr 0 X = a at *; generalize rr 1 X = b at *; generalize rr 2 X = r at *
  --> a : ℝ;  this✝¹ : 0 < a;  b : ℝ;  this✝ : 0 < b;  r : ℝ;  this : 0 < r  ⊢ (long)
  field_simp
  ring

def sh (A : ℕ → ℕ → ℕ → T3) (p q r a b c : ℕ) : T3 := fun i j k =>
  if (p ≤ a ∧ a < p + 3) ∧ (q ≤ b ∧ b < q + 3) ∧ r ≤ c ∧ c < r + 3 then A (a - p) (b - q) (c - r) i j k else 0
/-- The coefficients of `r₁² F - (a · b) F'`, where `F'` is `F` with the holes swapped. -/
def frm (A : ℕ → ℕ → ℕ → T3) (a b c : ℕ) : T3 := fun i j k =>
  sh A 2 0 0 a b c i j k + 2 * sh A 1 1 0 a b c i j k + sh A 0 2 0 a b c i j k
    - sh A 2 0 0 a c b i k j - sh A 1 1 0 a c b i k j - sh A 1 0 1 a c b i k j + sh A 0 1 1 a c b i k j
lemma frm_eq {lo hi : ℕ} (h : lo = 0 ∧ hi = 0 ∨ lo = 2 ∧ hi = 3) (A : ℕ → ℕ → ℕ → T3) (X : XX) :
    B.tp 5 (lo + 2) (hi + 2) (frm A) (shape X) = ⟪vec 0 X, Vv (B.tp 3 lo hi A) X⟫ := by
  simp only [Vv_inner, cov_apply, vec_inner', rr_p, pp, qq, Matrix.cons_val, tp_shape, TF_sw, p_sw]
  unfold frm sh
  rcases h with ⟨rfl, rfl⟩ | ⟨rfl, rfl⟩ <;>
  simp only [Finset.sum_range_succ, Finset.sum_range_zero, Nat.reduceAdd, Nat.reduceSub, Nat.reduceLeDiff, Nat.reduceLT, le_refl, and_self, and_true, and_false,
    true_and, false_and, ↓reduceIte, TF_add, TF_smul, TF_sub, TF_zero] <;> ring
lemma sh_eq (A : ℕ → ℕ → ℕ → T3) (X : XX) : B.tp 5 2 3 (sh A 0 0 0) (shape X) = B.tp 3 2 3 A (shape X) := by
  simp only [tp_shape]; unfold sh
  simp [Finset.sum_range_succ, TF_zero]

def pair (n lo hi lo' hi' : ℕ) (A A' : ℕ → ℕ → ℕ → T3) (Gx Gy : T3) : ℝ :=
  ∑ k' ∈ range B.n, ∑ b' ∈ range 5, ∑ a' ∈ range 5, ∑ c' ∈ range 5, if lo' ≤ a' + b' + c' ∧ a' + b' + c' ≤ hi' then
    ∑ i' ∈ range B.nx, ∑ j' ∈ range B.n, A' a' b' c' i' j' k' * ∑ b ∈ range n, ∑ j ∈ range B.n, (if a' + c' ≤ hi' then ∑ a ∈ range n, ∑ i ∈ range B.nx,
      (∑ c ∈ range n, if lo ≤ a + b + c ∧ a + b + c ≤ hi then ∑ k ∈ range B.n, A a b c i j k * Gy (c + c') k' k else 0) *
        Gx (a + a') i' i else 0) * Gy (b + b') j' j else 0
lemma pair_eq (n lo hi lo' hi' : ℕ) (A A' : ℕ → ℕ → ℕ → T3) {Gx Gy : T3} {w : ℝ → ℝ}
    (hx : ∀ p, ∀ i < B.nx, ∀ j < B.nx, Has1 (fun t => t ^ p * w t * B.fx i t * B.fx j t) (Gx p i j))
    (hy : ∀ p i j, Has1 (fun t => t ^ p * w t * B.fy i t * B.fy j t) (Gy p i j)) :
    HasI (fun X => B.tp 5 lo' hi' A' (shape X) * (B.tp n lo hi A (shape X) * (w (px X) * w (py X) * w (pz X)))) (B.pair n lo hi lo' hi' A A' Gx Gy) := by
  have ite (P : Prop) [Decidable P] {f : XX → ℝ} {I : ℝ} (h : HasI f I) : HasI (fun X => if P then f X else 0) (if P then I else 0) := by
    split_ifs; /-> h✝ : P  ⊢ HasI (fun X => f X) I -/ exacts [h, by simp [HasI]]
  have inner (a' b' c' i' j' k' : ℕ) (hi' : i' < B.nx) := HasI.congr
    (g := fun X => px X ^ a' * py X ^ b' * pz X ^ c' * (B.fx i' (px X) * B.fy j' (py X) * B.fy k' (pz X)) * (B.tp n lo hi A (shape X) * (w (px X) * w (py X) * w (pz X))))
    (J := ∑ b ∈ range n, ∑ j ∈ range B.n, (∑ a ∈ range n, ∑ i ∈ range B.nx,
      (∑ c ∈ range n, if lo ≤ a + b + c ∧ a + b + c ≤ hi then ∑ k ∈ range B.n, A a b c i j k * Gy (c + c') k' k else 0) * Gx (a + a') i' i) * Gy (b + b') j' j)
    (HasI.sum n fun b _ => HasI.sum B.n fun j _ => HasI.sum n fun a _ => HasI.sum B.nx fun i h => HasI.sum n fun c _ => ite (lo ≤ a + b + c ∧ a + b + c ≤ hi) <|
      HasI.sum B.n fun k _ => ((hx (a + a') i' hi' i h).prod (hy (b + b') j' j) (hy (c + c') k' k)).smul (A a b c i j k))
    (fun X _ => by
      --> a' b' c' i' j' k' : ℕ;  hi' : i' < B.nx;  X : XX;  x✝ : X ∈ U  ⊢ (long)
      simp only [tp_shape, Finset.sum_mul, Finset.mul_sum, Finset.sum_comm (s := range B.nx) (t := range n), Finset.sum_comm (s := range B.n) (t := range n)]
      congr! 3; split_ifs
      --> a✝² : x✝² ∈ Finset.range n;  a✝¹ : x✝¹ ∈ Finset.range n;  a✝ : x✝ ∈ Finset.range n
      --> h✝ : lo ≤ x✝¹ + x✝² + x✝ ∧ x✝¹ + x✝² + x✝ ≤ hi  ⊢ (long)
      · rw [Finset.sum_comm]; simp only [TF, tf, t3, shape, Finset.sum_mul, Finset.mul_sum]; congr! 3; /-> a✝⁵ : x✝⁵ ∈ Finset.range n;  a✝⁴ : x✝⁴ ∈ Finset.range n;  a✝³ : x✝³ ∈ Finset.range n;  h✝ : lo ≤ x✝⁴ + x✝⁵ + x✝³ ∧ x✝⁴ + x✝⁵ + x✝³ ≤ hi;  a✝² : x✝² ∈ Finset.range B.nx;  a✝¹ : x✝¹ ∈ Finset.range B.n;  a✝ : x✝ ∈ Finset.range B.n  ⊢ (long) -/ ring
      --> a✝² : x✝² ∈ Finset.range n;  a✝¹ : x✝¹ ∈ Finset.range n;  a✝ : x✝ ∈ Finset.range n
      --> h✝ : ¬(lo ≤ x✝¹ + x✝² + x✝ ∧ x✝¹ + x✝² + x✝ ≤ hi)
      --> ⊢ ∑ x ∈ Finset.range B.n, ∑ x ∈ Finset.range B.nx, 0 = px X ^ a' * py X ^ b' * pz X ^ c' * (B.fx i' (px X) * B.fy j' (py X) * B.fy k' (pz X)) * (0 * (w (px X) * w (py X) * w (pz X)))
      · simp)
    (by simp only [Finset.sum_mul, ite_mul, zero_mul]; congr! 7; ring)
  refine (HasI.sum B.n fun k _ => HasI.sum 5 fun b _ => HasI.sum 5 fun a _ => HasI.sum 5 fun c _ => ite (lo' ≤ a + b + c ∧ a + b + c ≤ hi') <|
    HasI.sum B.nx fun i h => HasI.sum B.n fun j _ => (inner a b c i j k h).smul (A' a b c i j k)).congr (fun X _ => ?_) (by
      unfold pair; congr! 4 with k _ b _ a _ c _
      --> k : ℕ;  a✝³ : k ∈ Finset.range B.n;  b : ℕ;  a✝² : b ∈ Finset.range 5;  a : ℕ
      --> a✝¹ : a ∈ Finset.range 5;  c : ℕ;  a✝ : c ∈ Finset.range 5  ⊢ (long)
      exact if_ctx_congr Iff.rfl (fun h => by simp only [if_pos (show a + c ≤ hi' by omega)]) fun _ => rfl)
  --> X : XX;  x✝ : X ∈ U  ⊢ (long)
  generalize B.tp n lo hi A (shape X) * _ = z
  --> z : ℝ
  --> ⊢ (∑ i ∈ Finset.range B.n, ∑ i_1 ∈ Finset.range 5, ∑ i_2 ∈ Finset.range 5, ∑ i_3 ∈ Finset.range 5, if lo' ≤ i_2 + i_1 + i_3 ∧ i_2 + i_1 + i_3 ≤ hi' then ∑ i_4 ∈ Finset.range B.nx, ∑ i_5 ∈ Finset.range B.n, A' i_2 i_1 i_3 i_4 i_5 i * (px X ^ i_2 * py X ^ i_1 * pz X ^ i_3 * (B.fx i_4 (px X) * B.fy i_5 (py X) * B.fy i (pz X)) * z) else 0) = B.tp 5 lo' hi' A' (shape X) * z
  simp only [tp_shape, Finset.sum_mul, Finset.sum_comm (s := range B.n) (t := range 5)]
  congr! 3; split_ifs
  --> a✝² : x✝² ∈ Finset.range 5;  a✝¹ : x✝¹ ∈ Finset.range 5;  a✝ : x✝ ∈ Finset.range 5
  --> h✝ : lo' ≤ x✝¹ + x✝² + x✝ ∧ x✝¹ + x✝² + x✝ ≤ hi'
  --> ⊢ ∑ x ∈ Finset.range B.n, ∑ i ∈ Finset.range B.nx, ∑ i_1 ∈ Finset.range B.n, A' x✝¹ x✝² x✝ i i_1 x * (px X ^ x✝¹ * py X ^ x✝² * pz X ^ x✝ * (B.fx i (px X) * B.fy i_1 (py X) * B.fy x (pz X)) * z) = px X ^ x✝¹ * py X ^ x✝² * pz X ^ x✝ * B.TF (A' x✝¹ x✝² x✝) X * z
  · rw [Finset.sum_comm]; simp only [TF, tf, t3, shape, Finset.sum_mul, Finset.mul_sum]; congr! 1; rw [Finset.sum_comm]; congr! 2; ring
  --> a✝² : x✝² ∈ Finset.range 5;  a✝¹ : x✝¹ ∈ Finset.range 5;  a✝ : x✝ ∈ Finset.range 5
  --> h✝ : ¬(lo' ≤ x✝¹ + x✝² + x✝ ∧ x✝¹ + x✝² + x✝ ≤ hi')  ⊢ ∑ x ∈ Finset.range B.n, 0 = 0 * z
  · simp
def gx (K : ℕ → ℝ → ℝ) : T3 := fun p i j => K p (B.ax i + B.ax j)
def gy (K : ℕ → ℝ → ℝ) : T3 := fun p i j => ∑ s ∈ range B.nr, B.V s j * ∑ r ∈ range B.nr, B.V r i * K p (B.ay s + B.ay r)
lemma pair_eq' (n lo hi lo' hi' : ℕ) (A A' : ℕ → ℕ → ℕ → T3) {K : ℕ → ℝ → ℝ} {w : ℝ → ℝ}
    (h : ∀ p, ∀ l > 0, Has1 (fun t => t ^ p * w t * Real.exp (-l * t)) (K p l)) :
    HasI (fun X => B.tp 5 lo' hi' A' (shape X) * (B.tp n lo hi A (shape X) * (w (px X) * w (py X) * w (pz X))))
      (B.pair n lo hi lo' hi' A A' (B.gx K) (B.gy K)) := by
  refine B.pair_eq _ _ _ _ _ _ _ (fun p i hi j hj => ?_) fun p i j => ?_
  --> p i : ℕ;  hi : i < B.nx;  j : ℕ;  hj : j < B.nx
  --> ⊢ Has1 (fun t => t ^ p * w t * B.fx i t * B.fx j t) (B.gx K p i j)
  · convert h p _ (add_pos (B.hx i hi) (B.hx j hj)) using 1
    --> ⊢ (fun t => t ^ p * w t * B.fx i t * B.fx j t) = fun t => t ^ p * w t * Real.exp (-(B.ax i + B.ax j) * t)
    · ext t; simp only [fx, neg_add, add_mul, Real.exp_add]; /-> t : ℝ  ⊢ t ^ p * w t * Real.exp (-B.ax i * t) * Real.exp (-B.ax j * t) = t ^ p * w t * (Real.exp (-B.ax i * t) * Real.exp (-B.ax j * t)) -/ ring
    --> ⊢ B.gx K p i j = K p (B.ax i + B.ax j)
    all_goals rfl
  --> p i j : ℕ  ⊢ Has1 (fun t => t ^ p * w t * B.fy i t * B.fy j t) (B.gy K p i j)
  · convert Has1.sum B.nr fun s hs => (Has1.sum B.nr fun r hr => (h p _ (add_pos (B.hy s hs) (B.hy r hr))).smul (B.V r i)).smul (B.V s j) using 1
    --> ⊢ … = fun t => ∑ i_1 ∈ Finset.range B.nr, B.V i_1 j * ∑ i_2 ∈ Finset.range B.nr, B.V i_2 i * (t ^ p * w t * Real.exp (-(B.ay i_1 + B.ay i_2) * t))
    · ext t; simp only [fy, neg_add, add_mul, Real.exp_add, Finset.mul_sum, Finset.sum_mul]; congr! 2; /-> t : ℝ;  a✝¹ : x✝¹ ∈ Finset.range B.nr;  a✝ : x✝ ∈ Finset.range B.nr  ⊢ t ^ p * w t * (B.V x✝ i * Real.exp (-B.ay x✝ * t)) * (B.V x✝¹ j * Real.exp (-B.ay x✝¹ * t)) = B.V x✝¹ j * (B.V x✝ i * (t ^ p * w t * (Real.exp (-B.ay x✝¹ * t) * Real.exp (-B.ay x✝ * t)))) -/ ring
    --> ⊢ B.gy K p i j = ∑ i_1 ∈ Finset.range B.nr, B.V i_1 j * ∑ i_2 ∈ Finset.range B.nr, B.V i_2 i * K p (B.ay i_1 + B.ay i_2)
    all_goals rfl
end Bas
end Trial

/-! ## Removing the centre of mass -/
def kin (d : ℕ) (mass : Fin 3 → ℝ) (ψ : (Fin 3 → EuclideanSpace ℝ (Fin d)) → ℝ) (x : Fin 3 → EuclideanSpace ℝ (Fin d)) : ℝ :=
  ∑ i, ∑ k, fderiv ℝ ψ x (Pi.single i (EuclideanSpace.single k 1)) ^ 2 / (2 * mass i)
def NBT (d : ℕ) (κ M : ℝ) : Prop :=
  ∀ ψ : (Fin 3 → EuclideanSpace ℝ (Fin d)) → ℝ, ContDiff ℝ (⊤ : ℕ∞) ψ → HasCompactSupport ψ → (∀ x, ψ (x ∘ Equiv.swap 0 1) = -ψ x) →
    -2 * (M / (M + 1)) / ((d : ℝ) - 1) ^ 2 * ∫ x, ψ x ^ 2 ≤
      ∫ x, (kin d ![M, M, 1] ψ x + (κ / ‖x 0 - x 1‖ - 1 / ‖x 0 - x 2‖ - 1 / ‖x 1 - x 2‖) * ψ x ^ 2)
lemma NBT_iff (M : ℝ) : NoBoundTriplet M ↔ NBT dd repulsion M := by rw [dd_eq]; /-> ⊢ NoBoundTriplet M ↔ NBT dimension repulsion M -/ rfl
lemma ee_pos : 0 < ee := by rcases dd23 with h | h <;> norm_num [ee, h]
instance haarEXX : (volume : Measure (E × XX)).IsAddHaarMeasure := Measure.prod.instIsAddHaarMeasure _ _
structure Sm {F : Type} [NormedAddCommGroup F] [NormedSpace ℝ F] (f : F → ℝ) : Prop where
  sm : ContDiff ℝ (⊤ : ℕ∞) f
  cs : HasCompactSupport f
section
variable {F : Type} [NormedAddCommGroup F] [NormedSpace ℝ F] {f : F → ℝ}
lemma Sm.has (h : Sm f) (x : F) : HasFDerivAt f (fderiv ℝ f x) x := (h.sm.differentiable (by simp) x).hasFDerivAt
lemma Sm.der (h : Sm f) (v : F) : Sm fun x => fderiv ℝ f x v := ⟨(h.sm.fderiv_right (by simp)).clm_apply contDiff_const, h.cs.fderiv_apply ℝ v⟩
lemma Sm.sq (h : Sm f) : Sm fun x => f x ^ 2 := ⟨h.sm.pow 2, h.cs.comp_left (g := fun t : ℝ => t ^ 2) (by simp)⟩
lemma Sm.int [MeasureSpace F] [BorelSpace F] [IsFiniteMeasureOnCompacts (volume : Measure F)] (h : Sm f) : Integrable f :=
  h.sm.continuous.integrable_of_hasCompactSupport h.cs
lemma Sm.decay (h : Sm f) : ∃ C, 0 ≤ C ∧ ∀ x, |f x| ≤ C * Real.exp (-‖x‖) := by
  obtain ⟨C, hC⟩ := (h.cs.mul_right (f' := fun x => Real.exp ‖x‖)).exists_bound_of_continuous (h.sm.continuous.mul (by fun_prop))
  --> C : ℝ;  hC : ∀ (x : F), ‖(f * fun x => Real.exp ‖x‖) x‖ ≤ C
  refine ⟨C, (norm_nonneg _).trans (hC 0), fun x => ?_⟩
  --> x : F
  rw [Real.exp_neg, le_mul_inv_iff₀ (Real.exp_pos _)]; /-> ⊢ |f x| * Real.exp ‖x‖ ≤ C -/ simpa using hC x
end
lemma Sm.tm {f : XX → ℝ} (h : Sm f) : Tm 1 f := by
  obtain ⟨C, h0, hC⟩ := h.decay
  --> C : ℝ;  h0 : 0 ≤ C;  hC : ∀ (x : XX), |f x| ≤ C * Real.exp (-‖x‖)
  exact ⟨h.sm.continuous.measurable, C, 0, 1, h0, one_pos, fun X _ => by simpa using hC X⟩
lemma Sm.c1 {f : XX → ℝ} (h : Sm f) : C1 1 f := ⟨h.sm.continuous, fun X _ => h.has X, h.tm, fun v => (h.der v).tm⟩

def qin (κ μ : ℝ) (F : E × XX → ℝ) (p : E × XX) : ℝ := qf κ μ (fun X => F (p.1, X)) (fun X => F (p.1, X)) p.2
def qcm (F : E × XX → ℝ) (p : E × XX) : ℝ := ∑ k, fderiv ℝ F p (ek k, 0) ^ 2
lemma qin_eq (κ μ : ℝ) {F : E × XX → ℝ} (h : Sm F) (p : E × XX) :
    qin κ μ F p = ∑ i, two (2 * (1 - μ)) ((1 + μ) / 2) i * fderiv ℝ F p (0, ei i) ^ 2 + Vp κ p.2 * F p ^ 2 := by
  have : fderiv ℝ (fun X => F (p.1, X)) p.2 = _ := ((h.has p).comp p.2 (hasFDerivAt_prodMk_right p.1 p.2)).fderiv
  --> this : fderiv ℝ (fun X => F (p.1, X)) p.2 = fderiv ℝ F p ∘SL ContinuousLinearMap.inr ℝ E XX
  simp only [qin, qf, G, this, sq]; /-> ⊢ ∑ x, two (2 * (1 - μ)) ((1 + μ) / 2) x * ((fderiv ℝ F p ∘SL ContinuousLinearMap.inr ℝ E XX) (ei x) * (fderiv ℝ F p ∘SL ContinuousLinearMap.inr ℝ E XX) (ei x)) + Vp κ p.2 * (F (p.1, p.2) * F (p.1, p.2)) = ∑ x, two (2 * (1 - μ)) ((1 + μ) / 2) x * ((fderiv ℝ F p) (0, ei x) * (fderiv ℝ F p) (0, ei x)) + Vp κ p.2 * (F p * F p) -/ rfl
lemma qin_int (κ μ : ℝ) {F : E × XX → ℝ} (h : Sm F) : Integrable (qin κ μ F) := by
  rw [funext (qin_eq κ μ h)]
  --> ⊢ Integrable (fun x => ∑ i, two (2 * (1 - μ)) ((1 + μ) / 2) i * (fderiv ℝ F x) (0, ei i) ^ 2 + Vp κ x.2 * F x ^ 2) volume
  refine (integrable_finset_sum _ fun i _ => (h.der _).sq.int.const_mul _).add ?_
  --> ⊢ Integrable (fun x => Vp κ x.2 * F x ^ 2) volume
  obtain ⟨C, h0, hC⟩ := h.sq.decay
  --> C : ℝ;  h0 : 0 ≤ C;  hC : ∀ (x : E × XX), |F x ^ 2| ≤ C * Real.exp (-‖x‖)
  have t : Tm 1 fun X => Real.exp (-(1 / 2 * ‖X‖)) := Tm.exp (by fun_prop) one_half_pos (C := 0) (by simp)
  refine (((int_radial one_half_pos zero_le_one).mul_prod (t.intV κ).abs).const_mul C).mono'
    (Measurable.mul (by unfold Vp; fun_prop) h.sq.sm.continuous.measurable).aestronglyMeasurable (.of_forall fun p => ?_)
  --> p : E × XX
  --> ⊢ ‖Vp κ p.2 * F p ^ 2‖ ≤ C * (Real.exp (-(1 / 2 * ‖p.1‖)) / ‖p.1‖ ^ 0 * |Vp κ p.2 * Real.exp (-(1 / 2 * ‖p.2‖))|)
  have : Real.exp (-‖p‖) ≤ Real.exp (-(1 / 2 * ‖p.1‖)) * Real.exp (-(1 / 2 * ‖p.2‖)) := by
    rw [← Real.exp_add, Real.exp_le_exp]; /-> ⊢ -‖p‖ ≤ -(1 / 2 * ‖p.1‖) + -(1 / 2 * ‖p.2‖) -/ linarith [norm_fst_le p, norm_snd_le p]
  rw [Real.norm_eq_abs, abs_mul, abs_mul, Real.abs_exp]
  --> ⊢ |Vp κ p.2| * |F p ^ 2| ≤ C * (… * (|Vp κ p.2| * Real.exp (-(1 / 2 * ‖p.2‖))))
  exact (mul_le_mul_of_nonneg_left ((hC p).trans (mul_le_mul_of_nonneg_left this h0)) (abs_nonneg _)).trans_eq (by ring)

def pos3 (M l : ℝ) : E × XX →ₗ[ℝ] Fin 3 → E := LinearMap.pi fun i => LinearMap.fst ℝ E XX +
  (lin (l * ![1/2, -1/2, 0] i) (l / (2 * M + 1) * ![1, 1, -2 * M] i)).toLinearMap.comp (LinearMap.snd ℝ E XX)
lemma pos3_apply (M l : ℝ) (p : E × XX) (i : Fin 3) :
  pos3 M l p i = p.1 + ((l * ![1/2, -1/2, 0] i) • p.2.1 + (l / (2 * M + 1) * ![1, 1, -2 * M] i) • p.2.2) := rfl
lemma reduce (κ : ℝ) {M : ℝ} (hM : 0 < M) : ∃ t : ℝ, 0 < t ∧ (NBT dd κ M ↔ ∀ F : E × XX → ℝ, Sm F → (∀ p : E × XX, F (p.1, sw p.2) = -F p) →
    0 ≤ (∫ p, qin κ (M / (M + 1)) F p) + t * ∫ p, qcm F p) := by
  have he := ee_pos
  --> he : 0 < ee
  obtain ⟨l, hl, el⟩ : ∃ l, 0 < l ∧ l = ee * (M + 1) / (2 * M) := ⟨_, by positivity, rfl⟩
  obtain ⟨u, hu, eu⟩ : ∃ u, 0 < u ∧ u = 2 * (M / (M + 1)) / ee ^ 2 := ⟨_, by positivity, rfl⟩
  have hv (p : E × XX) : pos3 M l p 0 - pos3 M l p 1 = l • vec 2 p.2 ∧ pos3 M l p 0 - pos3 M l p 2 = l • vec 0 p.2 ∧ pos3 M l p 1 - pos3 M l p 2 = l • vec 1 p.2 := by
    simp only [pos3_apply, vec, lin_apply, pp, qq, Matrix.cons_val]
    refine ⟨?_, ?_, ?_⟩ <;> match_scalars <;> (try field_simp) <;> ring
  obtain ⟨L, hL⟩ : ∃ L : (E × XX) ≃L[ℝ] (Fin 3 → E), ∀ p, L p = pos3 M l p :=
    ⟨((pos3 M l).linearEquivOfInjective ((injective_iff_map_eq_zero _).2 fun p e => by
      --> p : E × XX;  e : (pos3 M l) p = 0  ⊢ p = 0
      obtain ⟨a, b, -⟩ := hv p
      --> a : (pos3 M l) p 0 - (pos3 M l) p 1 = l • (vec 2) p.2
      --> b : (pos3 M l) p 0 - (pos3 M l) p 2 = l • (vec 0) p.2
      have a : p.2.1 = 0 := by simpa [e, vec, lin_apply, pp, qq, hl.ne'] using a.symm
      have b : p.2.2 = 0 := by simpa [e, vec, lin_apply, pp, qq, hl.ne', a] using b.symm
      exact Prod.ext (by simpa [pos3_apply, a, b] using congrFun e 0) (Prod.ext a b))
      (by simp [Module.finrank_pi_fintype]; ring)).toContinuousLinearEquiv, fun _ => rfl⟩
  have hs (p : E × XX) : L (p.1, sw p.2) = L p ∘ Equiv.swap 0 1 :=
    funext (by refine fin3 ?_ ?_ ?_ <;> simp [hL, pos3_apply, sw, Equiv.swap_apply_def] <;> module)
  obtain ⟨c, hc, hI⟩ := haar_equiv volume volume L
  --> c : ℝ;  hc : 0 < c
  --> hI : ∀ (f : (Fin 3 → E) → ℝ), ∫ (x : E × XX), f (L x) = c * ∫ (y : Fin 3 → E), f y ∧ (Integrable f volume → Integrable (fun x => f (L x)) volume)
  have key (ψ : (Fin 3 → E) → ℝ) (h : Sm ψ) (hF : Sm fun p => ψ (L p)) : (-2 * (M / (M + 1)) / ((dd : ℝ) - 1) ^ 2 * ∫ x, ψ x ^ 2 ≤
      ∫ x, (kin dd ![M, M, 1] ψ x + (κ / ‖x 0 - x 1‖ - 1 / ‖x 0 - x 2‖ - 1 / ‖x 1 - x 2‖) * ψ x ^ 2)) ↔
      0 ≤ (∫ p, qin κ (M / (M + 1)) (fun p => ψ (L p)) p) + 1 / (2 * (2 * M + 1) * u) * ∫ p, qcm (fun p => ψ (L p)) p := by
    have e (p : E × XX) : kin dd ![M, M, 1] ψ (L p) + (κ / ‖L p 0 - L p 1‖ - 1 / ‖L p 0 - L p 2‖ - 1 / ‖L p 1 - L p 2‖) * ψ (L p) ^ 2 =
        u * ((qin κ (M / (M + 1)) (fun p => ψ (L p)) p + 1 / (2 * (2 * M + 1) * u) * qcm (fun p => ψ (L p)) p) - ψ (L p) ^ 2) := by
      have d (a b c : ℝ) (k : Fin dd) : fderiv ℝ (fun p => ψ (L p)) p (a • ek k, b • ek k, c • ek k) =
          ∑ i, (a + l * ![1/2, -1/2, 0] i * b + l / (2 * M + 1) * ![1, 1, -2 * M] i * c) * fderiv ℝ ψ (L p) (Pi.single i (ek k)) := by
        rw [show fderiv ℝ (fun p => ψ (L p)) p = _ from ((h.has (L p)).comp p L.hasFDerivAt).fderiv]
        --> ⊢ (fderiv ℝ ψ (L p) ∘SL ↑L) (a • ek k, b • ek k, c • ek k) = …
        simp only [← smul_eq_mul _ (fderiv ℝ ψ _ _), ← map_smul, ← map_sum]
        --> ⊢ … = (fderiv ℝ ψ (L p)) (∑ x, (a + l * ![1 / 2, -1 / 2, 0] x * b + l / (2 * M + 1) * ![1, 1, -2 * M] x * c) • Pi.single x (ek k))
        refine congrArg (fderiv ℝ ψ (L p)) (funext fun i => ?_)
        --> i : Fin 3  ⊢ ↑↑L (a • ek k, b • ek k, c • ek k) i = … i
        simp only [ContinuousLinearMap.coe_coe, ContinuousLinearEquiv.coe_coe, hL, pos3_apply, Finset.sum_apply, Pi.smul_apply, Pi.single_apply, smul_ite, smul_zero, Finset.sum_ite_eq, Finset.mem_univ, if_true]
        --> ⊢ a • ek k + ((l * ![1 / 2, -1 / 2, 0] i) • b • ek k + (l / (2 * M + 1) * ![1, 1, -2 * M] i) • c • ek k) = (a + l * ![1 / 2, -1 / 2, 0] i * b + l / (2 * M + 1) * ![1, 1, -2 * M] i * c) • ek k
        module
      have d0 := d 1 0 0; have d1 := d 0 1 0; have d2 := d 0 0 1
      --> d0 : ∀ (k : Fin dd), (fderiv ℝ (fun p => ψ (L p)) p) (1 • ek k, 0 • ek k, 0 • ek k) = ∑ i, (1 + l * ![1 / 2, -1 / 2, 0] i * 0 + l / (2 * M + 1) * ![1, 1, -2 * M] i * 0) * (fderiv ℝ ψ (L p)) (Pi.single i (ek k))
      --> d1 : ∀ (k : Fin dd), (fderiv ℝ (fun p => ψ (L p)) p) (0 • ek k, 1 • ek k, 0 • ek k) = ∑ i, (0 + l * ![1 / 2, -1 / 2, 0] i * 1 + l / (2 * M + 1) * ![1, 1, -2 * M] i * 0) * (fderiv ℝ ψ (L p)) (Pi.single i (ek k))
      --> d2 : ∀ (k : Fin dd), (fderiv ℝ (fun p => ψ (L p)) p) (0 • ek k, 0 • ek k, 1 • ek k) = ∑ i, (0 + l * ![1 / 2, -1 / 2, 0] i * 0 + l / (2 * M + 1) * ![1, 1, -2 * M] i * 1) * (fderiv ℝ ψ (L p)) (Pi.single i (ek k))
      simp only [one_smul, zero_smul, Prod.mk_zero_zero] at d0 d1 d2
      --> d0 : ∀ (k : Fin dd), (fderiv ℝ (fun p => ψ (L p)) p) (ek k, 0) = …
      --> d1 : ∀ (k : Fin dd), (fderiv ℝ (fun p => ψ (L p)) p) (0, ek k, 0) = …
      --> d2 : ∀ (k : Fin dd), (fderiv ℝ (fun p => ψ (L p)) p) (0, 0, ek k) = …
      have e1 : kin dd ![M, M, 1] ψ (L p) = u * (∑ i, two (2 * (1 - M / (M + 1))) ((1 + M / (M + 1)) / 2) i * fderiv ℝ (fun p => ψ (L p)) p (0, ei i) ^ 2 +
          1 / (2 * (2 * M + 1) * u) * qcm (fun p => ψ (L p)) p) := by
        rw [kin, Finset.sum_comm]
        --> ⊢ ∑ y, ∑ x, (fderiv ℝ ψ (L p)) (Pi.single x (EuclideanSpace.single y 1)) ^ 2 / (2 * ![M, M, 1] x) = …
        simp only [qcm, Fintype.sum_sum_type, Finset.mul_sum, ← Finset.sum_add_distrib]
        --> ⊢ … = ∑ i, u * (two (2 * (1 - M / (M + 1))) ((1 + M / (M + 1)) / 2) (Sum.inl i) * (fderiv ℝ (fun p => ψ (L p)) p) (0, ei (Sum.inl i)) ^ 2 + two (2 * (1 - M / (M + 1))) ((1 + M / (M + 1)) / 2) (Sum.inr i) * (fderiv ℝ (fun p => ψ (L p)) p) (0, ei (Sum.inr i)) ^ 2 + 1 / (2 * (2 * M + 1) * u) * (fderiv ℝ (fun p => ψ (L p)) p) (ek i, 0) ^ 2)
        refine Finset.sum_congr rfl fun k _ => ?_
        --> k : Fin dd;  x✝ : k ∈ Finset.univ
        --> ⊢ ∑ x, (fderiv ℝ ψ (L p)) (Pi.single x (EuclideanSpace.single k 1)) ^ 2 / (2 * ![M, M, 1] x) = u * (two (2 * (1 - M / (M + 1))) ((1 + M / (M + 1)) / 2) (Sum.inl k) * (fderiv ℝ (fun p => ψ (L p)) p) (0, ei (Sum.inl k)) ^ 2 + two (2 * (1 - M / (M + 1))) ((1 + M / (M + 1)) / 2) (Sum.inr k) * (fderiv ℝ (fun p => ψ (L p)) p) (0, ei (Sum.inr k)) ^ 2 + 1 / (2 * (2 * M + 1) * u) * (fderiv ℝ (fun p => ψ (L p)) p) (ek k, 0) ^ 2)
        simp only [two, ei, Sum.elim_inl, Sum.elim_inr, d0, d1, d2, Fin.sum_univ_three, Matrix.cons_val]
        simp only [ek, el, eu]; field_simp; ring
      have e2 : κ / ‖L p 0 - L p 1‖ - 1 / ‖L p 0 - L p 2‖ - 1 / ‖L p 1 - L p 2‖ = u * (Vp κ p.2 - 1) := by
        have : l⁻¹ = u * ee := by rw [el, eu]; /-> ⊢ (ee * (M + 1) / (2 * M))⁻¹ = 2 * (M / (M + 1)) / ee ^ 2 * ee -/ field_simp
        simp only [hL, hv, norm_smul, Real.norm_of_nonneg hl.le, Vp, rr, div_eq_mul_inv, mul_inv, this]; /-> ⊢ κ * (u * ee * ‖(vec 2) p.2‖⁻¹) - 1 * (u * ee * ‖(vec 0) p.2‖⁻¹) - 1 * (u * ee * ‖(vec 1) p.2‖⁻¹) = u * (ee * (κ * ‖(vec 2) p.2‖⁻¹ - 1 * ‖(vec 0) p.2‖⁻¹ - 1 * ‖(vec 1) p.2‖⁻¹) + 1 - 1) -/ ring
      rw [e1, e2, qin_eq _ _ hF]; /-> ⊢ u * (∑ i, two (2 * (1 - M / (M + 1))) ((1 + M / (M + 1)) / 2) i * (fderiv ℝ (fun p => ψ (L p)) p) (0, ei i) ^ 2 + …) + u * (Vp κ p.2 - 1) * ψ (L p) ^ 2 = u * (∑ i, two (2 * (1 - M / (M + 1))) ((1 + M / (M + 1)) / 2) i * (fderiv ℝ (fun p => ψ (L p)) p) (0, ei i) ^ 2 + Vp κ p.2 * ψ (L p) ^ 2 + 1 / (2 * (2 * M + 1) * u) * qcm (fun p => ψ (L p)) p - ψ (L p) ^ 2) -/ ring
    have i2 : Integrable fun p => 1 / (2 * (2 * M + 1) * u) * qcm (fun p => ψ (L p)) p := (integrable_finset_sum _ fun k _ => (hF.der _).sq.int).const_mul _
    rw [← mul_le_mul_iff_of_pos_left hc, mul_left_comm, ← (hI _).1, ← (hI _).1]
    --> ⊢ -2 * (M / (M + 1)) / (↑dd - 1) ^ 2 * ∫ (x : E × XX), ψ (L x) ^ 2 ≤ ∫ (x : E × XX), kin dd ![M, M, 1] ψ (L x) + (κ / ‖L x 0 - L x 1‖ - 1 / ‖L x 0 - L x 2‖ - 1 / ‖L x 1 - L x 2‖) * ψ (L x) ^ 2 ↔ …
    simp only [e]
    --> ⊢ … ≤ ∫ (x : E × XX), u * (qin κ (M / (M + 1)) (fun p => ψ (L p)) x + 1 / (2 * (2 * M + 1) * u) * qcm (fun p => ψ (L p)) x - ψ (L x) ^ 2) ↔ …
    rw [integral_const_mul, integral_sub (by exact (qin_int _ _ hF).add i2) hF.sq.int, integral_add (qin_int _ _ hF) i2, integral_const_mul,
      show -2 * (M / (M + 1)) / ((dd : ℝ) - 1) ^ 2 = u * -1 by rw [eu, ee]; ring, mul_assoc, mul_le_mul_iff_of_pos_left hu]
    --> ⊢ -1 * ∫ (x : E × XX), ψ (L x) ^ 2 ≤ ((∫ (a : E × XX), qin κ (M / (M + 1)) (fun p => ψ (L p)) a) + 1 / (2 * (2 * M + 1) * u) * ∫ (a : E × XX), qcm (fun p => ψ (L p)) a) - ∫ (a : E × XX), ψ (L a) ^ 2 ↔ …
    constructor <;> intro <;> linarith
  refine ⟨1 / (2 * (2 * M + 1) * u), by positivity, fun h F hF ho => ?_, fun h ψ h1 h2 ho => ?_⟩
  --> h : NBT dd κ M;  F : E × XX → ℝ;  hF : Sm F;  ho : ∀ (p : E × XX), F (p.1, sw p.2) = -F p
  --> ⊢ 0 ≤ (∫ (p : E × XX), qin κ (M / (M + 1)) F p) + 1 / (2 * (2 * M + 1) * u) * ∫ (p : E × XX), qcm F p
  · have s : Sm fun x => F (L.symm x) := ⟨hF.sm.comp L.symm.contDiff, hF.cs.comp_homeomorph L.symm.toHomeomorph⟩
    simpa only [L.symm_apply_apply] using (key _ s (by simpa only [L.symm_apply_apply] using hF)).1 (h _ s.sm s.cs fun x => by
      --> x : Fin 3 → EuclideanSpace ℝ (Fin dd)  ⊢ F (L.symm (x ∘ ⇑(Equiv.swap 0 1))) = -F (L.symm x)
      obtain ⟨p, rfl⟩ := L.surjective x; /-> p : E × XX  ⊢ F (L.symm (L p ∘ ⇑(Equiv.swap 0 1))) = -F (L.symm (L p)) -/ simp only [← hs, L.symm_apply_apply, ho])
  --> h : ∀ (F : E × XX → ℝ), Sm F → (∀ (p : E × XX), F (p.1, sw p.2) = -F p) → 0 ≤ (∫ (p : E × XX), qin κ (M / (M + 1)) F p) + 1 / (2 * (2 * M + 1) * u) * ∫ (p : E × XX), qcm F p
  --> ψ : (Fin 3 → EuclideanSpace ℝ (Fin dd)) → ℝ;  h1 : ContDiff ℝ (↑⊤) ψ;  h2 : HasCompactSupport ψ
  --> ho : ∀ (x : Fin 3 → EuclideanSpace ℝ (Fin dd)), ψ (x ∘ ⇑(Equiv.swap 0 1)) = -ψ x
  --> ⊢ -2 * (M / (M + 1)) / (↑dd - 1) ^ 2 * ∫ (x : Fin 3 → EuclideanSpace ℝ (Fin dd)), ψ x ^ 2 ≤ ∫ (x : Fin 3 → EuclideanSpace ℝ (Fin dd)), kin dd ![M, M, 1] ψ x + (κ / ‖x 0 - x 1‖ - 1 / ‖x 0 - x 2‖ - 1 / ‖x 1 - x 2‖) * ψ x ^ 2
  · have s : Sm fun p => ψ (L p) := ⟨h1.comp L.contDiff, h2.comp_homeomorph L.toHomeomorph⟩
    exact (key ψ ⟨h1, h2⟩ s).2 (h _ s fun p => by simp only [hs, ho])

lemma lower {κ M : ℝ} (hM : 0 < M) (h : Pos κ (M / (M + 1))) : NBT dd κ M := by
  obtain ⟨t, ht, e⟩ := reduce κ hM
  --> t : ℝ;  ht : 0 < t
  --> e : NBT dd κ M ↔ ∀ (F : E × XX → ℝ), Sm F → (∀ (p : E × XX), F (p.1, sw p.2) = -F p) → 0 ≤ (∫ (p : E × XX), qin κ (M / (M + 1)) F p) + t * ∫ (p : E × XX), qcm F p
  refine e.2 fun F hF ho => add_nonneg ?_ (mul_nonneg ht.le (integral_nonneg fun p => by unfold qcm; /-> F : E × XX → ℝ;  hF : Sm F;  ho : ∀ (p : E × XX), F (p.1, sw p.2) = -F p;  p : E × XX  ⊢ 0 p ≤ ∑ k, (fderiv ℝ F p) (ek k, 0) ^ 2 -/ positivity))
  --> F : E × XX → ℝ;  hF : Sm F;  ho : ∀ (p : E × XX), F (p.1, sw p.2) = -F p
  --> ⊢ 0 ≤ ∫ (p : E × XX), qin κ (M / (M + 1)) F p
  rw [Measure.volume_eq_prod, integral_prod _ (qin_int _ _ hF)]
  --> ⊢ 0 ≤ ∫ (x : E) (y : XX), qin κ (M / (M + 1)) F (x, y)
  refine integral_nonneg fun Z => h (fun X => F (Z, X)) (Sm.c1 ⟨hF.sm.comp (by fun_prop), ?_⟩) fun X => ho (Z, X)
  --> Z : E  ⊢ HasCompactSupport fun X => F (Z, X)
  exact .of_support_subset_isCompact (hF.cs.image continuous_snd) fun X hX => ⟨(Z, X), subset_tsupport _ hX, rfl⟩

def bump : ContDiffBump (0 : E) := ⟨1, 2, one_pos, one_lt_two⟩
lemma bump_sm : Sm bump := ⟨bump.contDiff, bump.hasCompactSupport⟩
lemma bump_sm' {ε : ℝ} (h : ε ≠ 0) : Sm fun Z : E => bump (ε • Z) := ⟨bump_sm.sm.comp (by fun_prop), bump_sm.cs.comp_smul h⟩
lemma upper_sm {κ M : ℝ} (hM : 0 < M) (h : NBT dd κ M) {f : XX → ℝ} (hf : Sm f) (ho : Anti f) : 0 ≤ Q κ (M / (M + 1)) f := by
  obtain ⟨t, ht, e⟩ := reduce κ hM
  --> t : ℝ;  ht : 0 < t
  --> e : NBT dd κ M ↔ ∀ (F : E × XX → ℝ), Sm F → (∀ (p : E × XX), F (p.1, sw p.2) = -F p) → 0 ≤ (∫ (p : E × XX), qin κ (M / (M + 1)) F p) + t * ∫ (p : E × XX), qcm F p
  have h := e.1 h
  --> h : ∀ (F : E × XX → ℝ), Sm F → (∀ (p : E × XX), F (p.1, sw p.2) = -F p) → 0 ≤ (∫ (p : E × XX), qin κ (M / (M + 1)) F p) + t * ∫ (p : E × XX), qcm F p
  generalize M / (M + 1) = μ at h ⊢
  --> μ : ℝ
  --> h : ∀ (F : E × XX → ℝ), Sm F → … → 0 ≤ (∫ (p : E × XX), qin κ μ F p) + t * ∫ (p : E × XX), qcm F p
  --> ⊢ 0 ≤ Q κ μ f
  have I0 : 0 < ∫ Z, bump Z ^ 2 := bump_sm.sq.sm.continuous.integral_pos_of_hasCompactSupport_nonneg_nonzero bump_sm.sq.cs (fun _ => sq_nonneg _) (x := 0)
    (by simp [bump.one_of_mem_closedBall (Metric.mem_closedBall_self bump.rIn_pos.le)])
  have key (ε : ℝ) (hε : 0 < ε) : 0 ≤ (∫ Z, bump Z ^ 2) * Q κ μ f + ε ^ 2 * (t * (∫ Z, ∑ k, fderiv ℝ bump Z (ek k) ^ 2) * ∫ X, f X ^ 2) := by
    have b := bump_sm' hε.ne'
    --> b : Sm fun Z => ↑bump (ε • Z)
    have := h (fun p => bump (ε • p.1) * f p.2) ⟨(b.sm.comp contDiff_fst).mul (hf.sm.comp contDiff_snd),
      .of_support_subset_isCompact (IsCompact.prod b.cs hf.cs) fun p hp => ⟨subset_tsupport _ (left_ne_zero_of_mul hp), subset_tsupport _ (right_ne_zero_of_mul hp)⟩⟩
      fun p => by simp only [ho _, mul_neg]
    --> this : 0 ≤ (∫ (p : E × XX), qin κ μ (fun p => ↑bump (ε • p.1) * f p.2) p) + t * ∫ (p : E × XX), qcm (fun p => ↑bump (ε • p.1) * f p.2) p
    have e1 (p : E × XX) : qin κ μ (fun p => bump (ε • p.1) * f p.2) p = bump (ε • p.1) ^ 2 * qf κ μ f f p.2 := by
      simp only [qin, qf, ((hf.has p.2).const_mul _).fderiv, G_smul, smul_G]; /-> ⊢ ↑bump (ε • p.1) * (↑bump (ε • p.1) * G (2 * (1 - μ)) ((1 + μ) / 2) (fderiv ℝ f p.2) (fderiv ℝ f p.2)) + Vp κ p.2 * (↑bump (ε • p.1) * f p.2 * (↑bump (ε • p.1) * f p.2)) = ↑bump (ε • p.1) ^ 2 * (G (2 * (1 - μ)) ((1 + μ) / 2) (fderiv ℝ f p.2) (fderiv ℝ f p.2) + Vp κ p.2 * (f p.2 * f p.2)) -/ ring
    have e2 (p : E × XX) : qcm (fun p => bump (ε • p.1) * f p.2) p = (∑ k, fderiv ℝ bump (ε • p.1) (ek k) ^ 2) * (ε ^ 2 * f p.2 ^ 2) := by
      have d := ((bump_sm.has (ε • p.1)).comp p ((hasFDerivAt_fst (p := p)).const_smul ε)).mul ((hf.has p.2).comp p hasFDerivAt_snd)
      --> d : HasFDerivAt (↑bump ∘ (ε • Prod.fst) * f ∘ Prod.snd) ((↑bump ∘ (ε • Prod.fst)) p • fderiv ℝ f p.2 ∘SL ContinuousLinearMap.snd ℝ E XX + (f ∘ Prod.snd) p • fderiv ℝ (↑bump) (ε • p.1) ∘SL (ε • ContinuousLinearMap.fst ℝ E XX)) p
      rw [qcm, show fderiv ℝ (fun p : E × XX => bump (ε • p.1) * f p.2) p = _ from d.fderiv, Finset.sum_mul]
      --> ⊢ ∑ k, ((↑bump ∘ (ε • Prod.fst)) p • fderiv ℝ f p.2 ∘SL ContinuousLinearMap.snd ℝ E XX + (f ∘ Prod.snd) p • fderiv ℝ (↑bump) (ε • p.1) ∘SL (ε • ContinuousLinearMap.fst ℝ E XX)) (ek k, 0) ^ 2 = ∑ i, (fderiv ℝ (↑bump) (ε • p.1)) (ek i) ^ 2 * (ε ^ 2 * f p.2 ^ 2)
      congr! 1; simp; /-> x✝ : Fin dd;  a✝ : x✝ ∈ Finset.univ  ⊢ (f p.2 * (ε * (fderiv ℝ (↑bump) (ε • p.1)) (ek x✝))) ^ 2 = (fderiv ℝ (↑bump) (ε • p.1)) (ek x✝) ^ 2 * (ε ^ 2 * f p.2 ^ 2) -/ ring
    simp only [e1, e2] at this
    --> this : 0 ≤ (∫ (p : E × XX), ↑bump (ε • p.1) ^ 2 * qf κ μ f f p.2) + t * ∫ (p : E × XX), (∑ k, (fderiv ℝ (↑bump) (ε • p.1)) (ek k) ^ 2) * (ε ^ 2 * f p.2 ^ 2)
    rw [Measure.volume_eq_prod, integral_prod_mul (fun Z : E => bump (ε • Z) ^ 2) (qf κ μ f f),
      integral_prod_mul (fun Z : E => ∑ k, fderiv ℝ bump (ε • Z) (ek k) ^ 2) (fun X => ε ^ 2 * f X ^ 2), integral_const_mul,
      Measure.integral_comp_smul volume (fun Z => bump Z ^ 2), Measure.integral_comp_smul volume (fun Z => ∑ k, fderiv ℝ bump Z (ek k) ^ 2)] at this
    --> this : 0 ≤ (|(ε ^ Module.finrank ℝ E)⁻¹| • ∫ (x : E), ↑bump x ^ 2) * ∫ (y : XX), qf κ μ f f y ∂volume + t * ((|(ε ^ Module.finrank ℝ E)⁻¹| • ∫ (x : E), ∑ k, (fderiv ℝ (↑bump) x) (ek k) ^ 2) * (ε ^ 2 * ∫ (a : XX), f a ^ 2 ∂volume))
    refine nonneg_of_mul_nonneg_right (this.trans_eq ?_) (by positivity : 0 < |(ε ^ Module.finrank ℝ E)⁻¹|)
    --> ⊢ (|(ε ^ Module.finrank ℝ E)⁻¹| • ∫ (x : E), ↑bump x ^ 2) * ∫ (y : XX), qf κ μ f f y ∂volume + t * ((|(ε ^ Module.finrank ℝ E)⁻¹| • ∫ (x : E), ∑ k, (fderiv ℝ (↑bump) x) (ek k) ^ 2) * (ε ^ 2 * ∫ (a : XX), f a ^ 2 ∂volume)) = |(ε ^ Module.finrank ℝ E)⁻¹| * ((∫ (Z : E), ↑bump Z ^ 2) * Q κ μ f + …)
    simp only [smul_eq_mul, Q]; /-> ⊢ (|(ε ^ Module.finrank ℝ E)⁻¹| * ∫ (x : E), ↑bump x ^ 2) * ∫ (y : XX), qf κ μ f f y ∂volume + t * ((|(ε ^ Module.finrank ℝ E)⁻¹| * …) * …) = |(ε ^ Module.finrank ℝ E)⁻¹| * (((∫ (x : E), ↑bump x ^ 2) * ∫ (y : XX), qf κ μ f f y) + ε ^ 2 * ((t * ∫ (x : E), ∑ k, (fderiv ℝ (↑bump) x) (ek k) ^ 2) * ∫ (a : XX), f a ^ 2)) -/ ring
  generalize t * _ * _ = K at key
  --> K : ℝ;  key : ∀ (ε : ℝ), 0 < ε → 0 ≤ (∫ (Z : E), ↑bump Z ^ 2) * Q κ μ f + ε ^ 2 * K
  refine nonneg_of_mul_nonneg_right (ge_of_tendsto (x := 𝓝[>] (0 : ℝ)) (tendsto_nhdsWithin_of_tendsto_nhds ?_) (eventually_nhdsWithin_of_forall key)) I0
  --> ⊢ Tendsto (fun x => (∫ (Z : E), ↑bump Z ^ 2) * Q κ μ f + x ^ 2 * K) (𝓝 0) (𝓝 ((∫ (Z : E), ↑bump Z ^ 2) * Q κ μ f))
  exact Continuous.tendsto' (by fun_prop) _ _ (by simp)

/-! ## Smoothing the trial function, for the upper bound -/
def Cv (b : ℕ) (F : ℕ → XX → ℝ) (f : XX → ℝ) : Prop :=
  (∀ X ∈ U, Tendsto (fun n => F n X) atTop (𝓝 (f X))) ∧ ∃ g, Tm b g ∧ ∀ n, ∀ X ∈ U, |F n X| ≤ g X
structure Ap (b : ℕ) (F : ℕ → XX → ℝ) (f : XX → ℝ) : Prop where
  sm : ∀ n, ContDiff ℝ (⊤ : ℕ∞) (F n)
  c1 : C1 b f
  cv : Cv b F f
  dcv : ∀ v, Cv b (fun n X => fderiv ℝ (F n) X v) fun X => fderiv ℝ f X v
section
variable {b : ℕ} {F H : ℕ → XX → ℝ} {f g : XX → ℝ}
lemma Cv.const (h : Tm b f) : Cv b (fun _ => f) f := ⟨fun _ _ => tendsto_const_nhds, _, h.mono h.1.abs (by simp), fun _ _ _ => le_rfl⟩
lemma Cv.add (h : Cv b F f) (k : Cv b H g) : Cv b (fun n X => F n X + H n X) fun X => f X + g X := by
  obtain ⟨h, p, hp, h2⟩ := h; obtain ⟨k, q, hq, k2⟩ := k
  --> h : ∀ X ∈ U, Tendsto (fun n => F n X) atTop (𝓝 (f X));  p : XX → ℝ;  hp : Tm b p
  --> h2 : ∀ (n : ℕ), ∀ X ∈ U, |F n X| ≤ p X;  k : ∀ X ∈ U, Tendsto (fun n => H n X) atTop (𝓝 (g X))
  --> q : XX → ℝ;  hq : Tm b q;  k2 : ∀ (n : ℕ), ∀ X ∈ U, |H n X| ≤ q X
  exact ⟨fun X hX => (h X hX).add (k X hX), _, hp.add hq, fun n X hX => (abs_add_le _ _).trans (add_le_add (h2 n X hX) (k2 n X hX))⟩
lemma Cv.mul {c : ℕ} (h : Cv c F f) (k : Cv b H g) : Cv b (fun n X => F n X * H n X) fun X => f X * g X := by
  obtain ⟨h, p, hp, h2⟩ := h; obtain ⟨k, q, hq, k2⟩ := k
  --> h : ∀ X ∈ U, Tendsto (fun n => F n X) atTop (𝓝 (f X));  p : XX → ℝ;  hp : Tm c p
  --> h2 : ∀ (n : ℕ), ∀ X ∈ U, |F n X| ≤ p X;  k : ∀ X ∈ U, Tendsto (fun n => H n X) atTop (𝓝 (g X))
  --> q : XX → ℝ;  hq : Tm b q;  k2 : ∀ (n : ℕ), ∀ X ∈ U, |H n X| ≤ q X
  exact ⟨fun X hX => (h X hX).mul (k X hX), _, hp.weak.mul hq, fun n X hX =>
    (abs_mul _ _).trans_le (mul_le_mul (h2 n X hX) (k2 n X hX) (abs_nonneg _) ((abs_nonneg _).trans (h2 n X hX)))⟩
lemma Cv.sum {ι : Type} (s : Finset ι) {F : ι → ℕ → XX → ℝ} {f : ι → XX → ℝ} (h : ∀ i, Cv b (F i) (f i)) :
    Cv b (fun n X => ∑ i ∈ s, F i n X) fun X => ∑ i ∈ s, f i X := by
  induction s using Finset.cons_induction with
  --> ⊢ Cv b (fun n X => ∑ i ∈ ∅, F i n X) fun X => ∑ i ∈ ∅, f i X
  | empty => exact .const .zero
  --> i : ι;  hi : i ∉ s;  ih : Cv b (fun n X => ∑ i ∈ s, F i n X) fun X => ∑ i ∈ s, f i X
  --> ⊢ Cv b (fun n X => ∑ i ∈ Finset.cons i s hi, F i n X) fun X => ∑ i ∈ Finset.cons i s hi, f i X
  | cons i s hi ih => simpa only [Finset.sum_cons] using (h i).add ih
lemma Ap.has (h : Ap b F f) (n : ℕ) (X : XX) : HasFDerivAt (F n) (fderiv ℝ (F n) X) X := ((h.sm n).differentiable (by simp) X).hasFDerivAt
lemma Ap.of {D : ℕ → XX → XX →L[ℝ] ℝ} {d : XX → XX →L[ℝ] ℝ} (sm : ∀ n, ContDiff ℝ (⊤ : ℕ∞) (F n)) (c1 : C1 b f) (cv : Cv b F f)
    (hD : ∀ n X, HasFDerivAt (F n) (D n X) X) (hd : ∀ X ∈ U, HasFDerivAt f (d X) X) (h : ∀ v, Cv b (fun n X => D n X v) fun X => d X v) : Ap b F f :=
  ⟨sm, c1, cv, fun v => by simp only [(hD _ _).fderiv]; /-> ⊢ Cv b (fun n X => (D n X) v) fun X => (fderiv ℝ f X) v -/ exact ⟨fun X hX => by simpa only [(hd X hX).fderiv] using (h v).1 X hX, (h v).2⟩⟩
lemma Ap.const (h : C1 b f) (s : ContDiff ℝ (⊤ : ℕ∞) f) : Ap b (fun _ => f) f := ⟨fun _ => s, h, .const h.tm, fun v => .const (h.dtm v)⟩
lemma Ap.add (h : Ap b F f) (k : Ap b H g) : Ap b (fun n X => F n X + H n X) fun X => f X + g X :=
  .of (fun n => (h.sm n).add (k.sm n)) (h.c1.add k.c1) (h.cv.add k.cv) (fun n X => (h.has n X).add (k.has n X))
    (fun X hX => (h.c1.diff X hX).add (k.c1.diff X hX)) fun v => (h.dcv v).add (k.dcv v)
lemma Ap.mul (h : Ap 0 F f) (k : Ap b H g) : Ap b (fun n X => F n X * H n X) fun X => f X * g X :=
  .of (fun n => (h.sm n).mul (k.sm n)) (h.c1.mul k.c1) (h.cv.mul k.cv) (fun n X => (h.has n X).mul (k.has n X))
    (fun X hX => (h.c1.diff X hX).mul (k.c1.diff X hX)) fun v => by simpa [mul_comm] using (h.cv.mul (k.dcv v)).add ((h.dcv v).mul k.cv)
lemma Ap.smul (h : Ap b F f) (c : ℝ) : Ap b (fun n X => c * F n X) fun X => c * f X := (Ap.const (.const c) contDiff_const).mul h
lemma Ap.exp (h : Ap 0 F f) (t : Tm 1 fun X => Real.exp (f X)) (C : ℝ) (l : ∀ n X, F n X ≤ C + f X) :
    Ap 1 (fun n X => Real.exp (F n X)) fun X => Real.exp (f X) := by
  have cv : Cv 1 (fun n X => Real.exp (F n X)) fun X => Real.exp (f X) :=
    ⟨fun X hX => (h.cv.1 X hX).rexp, _, t.smul (Real.exp C), fun n X _ => by simpa [← Real.exp_add] using l n X⟩
  exact .of (fun n => (h.sm n).exp) (h.c1.exp t) cv (fun n X => (h.has n X).exp) (fun X hX => (h.c1.diff X hX).exp)
    fun v => by simpa [mul_comm] using (h.dcv v).mul cv
lemma Ap.lim (h : Ap 1 F f) (κ μ : ℝ) (hs : ∀ n, Sm (F n)) : Tendsto (fun n => Q κ μ (F n)) atTop (𝓝 (Q κ μ f)) := by
  obtain ⟨a, p, hp, a2⟩ := Cv.sum Finset.univ fun i => (Cv.const (.const (two (2 * (1 - μ)) ((1 + μ) / 2) i))).mul ((h.dcv (ei i)).mul (h.dcv (ei i)))
  --> a : ∀ X ∈ U, Tendsto (fun n => (fun n X => ∑ i, two (2 * (1 - μ)) ((1 + μ) / 2) i * ((fderiv ℝ (F n) X) (ei i) * (fderiv ℝ (F n) X) (ei i))) n X) atTop (𝓝 ((fun X => ∑ i, two (2 * (1 - μ)) ((1 + μ) / 2) i * ((fderiv ℝ f X) (ei i) * (fderiv ℝ f X) (ei i))) X))
  --> p : XX → ℝ;  hp : Tm 1 p
  --> a2 : ∀ (n : ℕ), ∀ X ∈ U, |(fun n X => ∑ i, two (2 * (1 - μ)) ((1 + μ) / 2) i * ((fderiv ℝ (F n) X) (ei i) * (fderiv ℝ (F n) X) (ei i))) n X| ≤ p X
  obtain ⟨b, q, hq, b2⟩ := h.cv.mul h.cv
  --> b : ∀ X ∈ U, Tendsto (fun n => (fun n X => F n X * F n X) n X) atTop (𝓝 ((fun X => f X * f X) X))
  --> q : XX → ℝ;  hq : Tm 1 q;  b2 : ∀ (n : ℕ), ∀ X ∈ U, |(fun n X => F n X * F n X) n X| ≤ q X
  refine tendsto_integral_of_dominated_convergence _ (fun n => (qf_int κ μ (hs n).c1 (hs n).c1).1) (hp.int.add (hq.intV κ).abs)
    (fun n => aeU.mono fun X hX => (abs_add_le _ _).trans (add_le_add (a2 n X hX) ?_)) (aeU.mono fun X hX => (a X hX).add ((b X hX).const_mul _))
  --> n : ℕ;  X : XX;  hX : X ∈ U  ⊢ |Vp κ X * (F n X * F n X)| ≤ (fun a => |Vp κ a * q a|) X
  simp only [abs_mul (Vp κ X)]; /-> ⊢ |Vp κ X| * |F n X * F n X| ≤ |Vp κ X| * |q X| -/ exact mul_le_mul_of_nonneg_left ((b2 n X hX).trans (le_abs_self _)) (abs_nonneg _)
end
def en (n : ℕ) : ℝ := 1 / ((n : ℝ) + 1)
lemma en_pos (n : ℕ) : 0 < en n := by unfold en; positivity
lemma en_le (n : ℕ) : en n ≤ 1 := div_le_one_of_le₀ (by simp) (by positivity)
lemma en_lim {f : ℝ → ℝ} (h : ContinuousAt f 0) {a : ℝ} (e : f 0 = a) : Tendsto (fun n => f (en n)) atTop (𝓝 a) :=
  e ▸ h.tendsto.comp tendsto_one_div_add_atTop_nhds_zero_nat
def rn (i : Fin 3) (n : ℕ) (X : XX) : ℝ := √(rr i X ^ 2 + en n)
lemma rn_le (i : Fin 3) (n : ℕ) (X : XX) : rr i X ≤ rn i n X ∧ rn i n X ≤ rr i X + 1 :=
  ⟨Real.le_sqrt_of_sq_le (by linarith [en_pos n]), Real.sqrt_le_iff.2 ⟨by linarith [rr_nn i X], by linarith [rr_nn i X, en_le n]⟩⟩
lemma ap_rn (i : Fin 3) : Ap 0 (rn i) (rr i) := by
  have p (n : ℕ) (X : XX) : 0 < ‖vec i X‖ ^ 2 + en n := by have := en_pos n; /-> this : 0 < en n -/ positivity
  have q (n : ℕ) (X : XX) : 0 < rn i n X := Real.sqrt_pos.2 (p n X)
  have l (X : XX) : Tendsto (fun n => rn i n X) atTop (𝓝 (rr i X)) := en_lim (f := fun t => √(rr i X ^ 2 + t)) (by fun_prop) (by simp [rr_nn])
  refine .of (D := fun n X => (rn i n X)⁻¹ • cov i (vec i X)) (fun n => (((vec i).contDiff.norm_sq ℝ).add contDiff_const).sqrt fun X => (p n X).ne') (C1.rr i)
    ⟨fun X _ => l X, _, (C1.rr i).tm.add (.const 1), fun n X _ => (abs_of_pos (q n X)).trans_le (rn_le i n X).2⟩
    (fun n X => (((vec i).hasFDerivAt.norm_sq.add_const (en n)).sqrt (p n X).ne').congr_fderiv (ContinuousLinearMap.ext fun v => by simp [cov_apply, rn, rr]; /-> n : ℕ;  X v : XX  ⊢ (√(‖(vec i) X‖ ^ 2 + en n))⁻¹ * 2⁻¹ * (2 * ⟪(vec i) X, (vec i) v⟫) = (√(‖(vec i) X‖ ^ 2 + en n))⁻¹ * ⟪(vec i) X, (vec i) v⟫ -/ ring))
    (fun X => has_dr i) fun v => ⟨fun X hX => ((l X).inv₀ (rr_pos hX i).ne').mul_const _, _, .const ‖vec i v‖, fun n X _ => ?_⟩
  --> v : XX;  n : ℕ;  X : XX;  x✝ : X ∈ U
  --> ⊢ |(fun n X => ((rn i n X)⁻¹ • cov i ((vec i) X)) v) n X| ≤ ‖(vec i) v‖
  change |(rn i n X)⁻¹ * ⟪vec i X, vec i v⟫| ≤ _
  --> ⊢ |(rn i n X)⁻¹ * ⟪(vec i) X, (vec i) v⟫| ≤ ‖(vec i) v‖
  rw [abs_mul, abs_inv, abs_of_pos (q n X), inv_mul_le_iff₀ (q n X)]
  --> ⊢ |⟪(vec i) X, (vec i) v⟫| ≤ rn i n X * ‖(vec i) v‖
  exact (abs_real_inner_le_norm _ _).trans (mul_le_mul_of_nonneg_right (rn_le i n X).1 (norm_nonneg _))
lemma ap_bump (L : XX →L[ℝ] E) : Ap 0 (fun n X => bump (en n • L X)) fun _ => 1 := by
  refine .of (d := fun _ => 0) (D := fun n X => en n • (fderiv ℝ bump (en n • L X)).comp L) (fun n => bump_sm.sm.comp (by fun_prop)) (.const 1)
    ⟨fun X _ => en_lim (f := fun t => bump (t • L X)) (bump.continuous.comp (by fun_prop)).continuousAt
      (by simp [bump.one_of_mem_closedBall (Metric.mem_closedBall_self bump.rIn_pos.le)]), _, .const 1, fun n X _ => (abs_of_nonneg bump.nonneg).trans_le bump.le_one⟩
    (fun n X => by have := (bump_sm.has ((en n • L) X)).comp X (en n • L).hasFDerivAt; rw [ContinuousLinearMap.comp_smul] at this; exact this) (fun X _ => hasFDerivAt_const _ _) fun v => ?_
  --> v : XX  ⊢ Cv 0 (fun n X => (en n • fderiv ℝ (↑bump) (en n • L X) ∘SL L) v) fun X => 0 v
  obtain ⟨C, hC⟩ := (bump_sm.der (L v)).cs.exists_bound_of_continuous (bump_sm.der (L v)).sm.continuous
  --> C : ℝ;  hC : ∀ (x : E), ‖(fderiv ℝ (↑bump) x) (L v)‖ ≤ C
  refine ⟨fun X _ => en_lim (f := fun t => t * fderiv ℝ bump (t • L X) (L v))
    (continuous_id.mul ((bump_sm.der (L v)).sm.continuous.comp (continuous_id.smul continuous_const))).continuousAt (by simp), _, .const C, fun n X _ => ?_⟩
  --> n : ℕ;  X : XX;  x✝ : X ∈ U  ⊢ |(fun n X => (en n • fderiv ℝ (↑bump) (en n • L X) ∘SL L) v) n X| ≤ C
  change |en n * fderiv ℝ bump (en n • L X) (L v)| ≤ _
  --> ⊢ |en n * (fderiv ℝ (↑bump) (en n • L X)) (L v)| ≤ C
  rw [abs_mul, abs_of_pos (en_pos n)]; /-> ⊢ en n * |(fderiv ℝ (↑bump) (en n • L X)) (L v)| ≤ C -/ exact (mul_le_of_le_one_left (abs_nonneg _) (en_le n)).trans (hC _)
def shn (n : ℕ) (X : XX) : ℝ × ℝ × ℝ :=
  ((rn 0 n X + rn 1 n X - rn 2 n X) / 2, (rn 0 n X - rn 1 n X + rn 2 n X) / 2, (rn 1 n X - rn 0 n X + rn 2 n X) / 2)
lemma ES.ap {f} (h : ES f) : Ap 1 (fun n X => f (shn n X)) fun X => f (shape X) := by
  induction h with
  --> ⊢ Ap 1 (fun n X => (fun x => 0) (shn n X)) fun X => (fun x => 0) (shape X)
  | zero => exact .const .zero contDiff_const
  | @exp a b c ha hb hc =>
    --> a b c : ℝ;  ha : 0 < a;  hb : 0 < b;  hc : 0 < c
    --> ⊢ Ap 1 (fun n X => (fun p => Real.exp (-a * p.1 + -b * p.2.1 + -c * p.2.2)) (shn n X)) fun X => (fun p => Real.exp (-a * p.1 + -b * p.2.1 + -c * p.2.2)) (shape X)
    refine Ap.exp ?_ (exp_tm ha hb hc) (a + b + c) fun n X => ?_
    --> ⊢ Ap 0 (fun n X => -a * (shn n X).1 + -b * (shn n X).2.1 + -c * (shn n X).2.2) fun X => -a * (shape X).1 + -b * (shape X).2.1 + -c * (shape X).2.2
    · convert (((ap_rn 0).smul ((c - a - b) / 2)).add ((ap_rn 1).smul ((b - a - c) / 2))).add ((ap_rn 2).smul ((a - b - c) / 2)) using 1 <;>
        ext <;> simp only [shn, shape, px, py, pz] <;> ring
    --> n : ℕ;  X : XX
    --> ⊢ -a * (shn n X).1 + -b * (shn n X).2.1 + -c * (shn n X).2.2 ≤ a + b + c + (-a * (shape X).1 + -b * (shape X).2.1 + -c * (shape X).2.2)
    · obtain ⟨_, _⟩ := rn_le 0 n X; obtain ⟨_, _⟩ := rn_le 1 n X; obtain ⟨_, _⟩ := rn_le 2 n X
      --> left✝² : rr 0 X ≤ rn 0 n X;  right✝² : rn 0 n X ≤ rr 0 X + 1;  left✝¹ : rr 1 X ≤ rn 1 n X
      --> right✝¹ : rn 1 n X ≤ rr 1 X + 1;  left✝ : rr 2 X ≤ rn 2 n X;  right✝ : rn 2 n X ≤ rr 2 X + 1
      have : a * px X + b * py X + c * pz X ≤ a * ((shn n X).1 + 1) + b * ((shn n X).2.1 + 1) + c * ((shn n X).2.2 + 1) := by
        gcongr <;> simp only [shn, px, py, pz] <;> linarith
      simp only [shape]; /-> ⊢ -a * (shn n X).1 + -b * (shn n X).2.1 + -c * (shn n X).2.2 ≤ a + b + c + (-a * px X + -b * py X + -c * pz X) -/ linarith
  --> a✝¹ : ES f✝;  a✝ : ES g✝;  a : Ap 1 (fun n X => f✝ (shn n X)) fun X => f✝ (shape X)
  --> b : Ap 1 (fun n X => g✝ (shn n X)) fun X => g✝ (shape X)
  --> ⊢ Ap 1 (fun n X => (fun p => f✝ p + g✝ p) (shn n X)) fun X => (fun p => f✝ p + g✝ p) (shape X)
  | add _ _ a b => exact a.add b
  --> c : ℝ;  a✝ : ES f✝;  a : Ap 1 (fun n X => f✝ (shn n X)) fun X => f✝ (shape X)
  --> ⊢ Ap 1 (fun n X => (fun p => c * f✝ p) (shn n X)) fun X => (fun p => c * f✝ p) (shape X)
  | smul c _ a => exact a.smul c
lemma upper {κ M : ℝ} (hM : 0 < M) (h : NBT dd κ M) (B : Bas) (C : T3) (c : E) : 0 ≤ Q κ (M / (M + 1)) fun X => ⟪c, Vv (B.tf C) X⟫ := by
  have l (i : Fin 3) := Ap.const (C1.clm (cov i c)) (cov i c).contDiff
  --> l : ∀ (i : Fin 3), Ap 0 (fun x X => (cov i c) X) fun X => (cov i c) X
  have a := ((ap_bump (.fst ℝ E E)).mul (ap_bump (.snd ℝ E E))).mul
    (((l 0).mul (B.tf_es C).ap).add (((l 1).mul (B.tf_es fun i j k => C i k j).ap).smul (-1)))
  --> a : Ap 1 (fun n X => ↑bump (en n • (ContinuousLinearMap.fst ℝ E E) X) * ↑bump (en n • (ContinuousLinearMap.snd ℝ E E) X) * ((cov 0 c) X * B.tf C (shn n X) + -1 * ((cov 1 c) X * B.tf (fun i j k => C i k j) (shn n X)))) fun X => 1 * 1 * ((cov 0 c) X * B.tf C (shape X) + -1 * ((cov 1 c) X * B.tf (fun i j k => C i k j) (shape X)))
  have s (n : ℕ) := Sm.mk (a.sm n) (.of_support_subset_isCompact (IsCompact.prod (bump_sm' (en_pos n).ne').cs (bump_sm' (en_pos n).ne').cs) fun p hp =>
    ⟨subset_tsupport _ (left_ne_zero_of_mul (left_ne_zero_of_mul hp)), subset_tsupport _ (right_ne_zero_of_mul (left_ne_zero_of_mul hp))⟩)
  --> s : ∀ (n : ℕ), Sm fun X => ↑bump (en n • (ContinuousLinearMap.fst ℝ E E) X) * ↑bump (en n • (ContinuousLinearMap.snd ℝ E E) X) * ((cov 0 c) X * B.tf C (shn n X) + -1 * ((cov 1 c) X * B.tf (fun i j k => C i k j) (shn n X)))
  have e (x y z : ℝ) : B.tf (fun i j k => C i k j) (x, y, z) = B.tf C (x, z, y) := (B.t3_sw ..).symm
  refine (ge_of_tendsto' (a.lim κ _ s) fun n => upper_sm hM h (s n) fun X => ?_).trans_eq (congrArg _ (funext fun X => ?_))
  --> n : ℕ;  X : XX  ⊢ (long)
  · simp only [cov_apply, vec_sw, shn, rn, rr_sw, e, add_comm (√(rr 1 X ^ 2 + en n))]
    simp only [sw, ContinuousLinearMap.coe_fst', ContinuousLinearMap.coe_snd', smul_neg, bump.neg]; ring
  --> X : XX
  --> ⊢ 1 * 1 * ((cov 0 c) X * B.tf C (shape X) + -1 * ((cov 1 c) X * B.tf (fun i j k => C i k j) (shape X))) = ⟪c, Vv (B.tf C) X⟫
  · simp only [Vv_inner, shape, p_sw, e]; /-> ⊢ 1 * 1 * ((cov 0 c) X * B.tf C (px X, py X, pz X) + -1 * ((cov 1 c) X * B.tf C (px X, pz X, py X))) = (cov 0 c) X * B.tf C (px X, py X, pz X) - (cov 1 c) X * B.tf C (px X, pz X, py X) -/ ring

/-! ## Temple's inequality with a weight -/
lemma temple {κ μ α β : ℝ} {W j : XX → ℝ} {φ r : XX → E} (hα : 0 < α) (hβ : 0 < β) (hj : C1 0 j) (hW : ∀ X ∈ U, 0 < W X)
    (gap : ∀ f, C1 1 f → Anti f → (∀ k, ell α β (fun X => j X * f X) k = 0) → Above κ μ W f)
    (hφ : ∀ c, C1 1 fun X => ⟪c, φ X⟫) (ho : ∀ X, φ (sw X) = -φ X)
    (weak : ∀ c g, C1 1 g → Null fun X => qf κ μ (fun X => ⟪c, φ X⟫) g X - ⟪c, r X⟫ * g X)
    (hI : ∀ c, Integrable fun X => ⟪c, r X⟫ * ⟪c, φ X - (W X)⁻¹ • r X⟫)
    (hlt : ∀ c ≠ 0, 0 < ∫ X, ⟪c, r X⟫ * ⟪c, φ X - (W X)⁻¹ • r X⟫) : Pos κ μ := by
  have iL {f : XX → ℝ} (hf : C1 1 f) (k : Fin dd) := ((pg_C1 (two_pos' hα hβ) (.X (.inl k))).weak.mul (hj.mul hf)).tm.int
  --> iL : ∀ {f : XX → ℝ}, C1 1 f → ∀ (k : Fin dd), Integrable (fun X => pg (two α β) (MvPolynomial.X (Sum.inl k)) X * (j X * f X)) volume
  let L : E →ₗ[ℝ] Fin dd → ℝ :=
    { toFun c := ell α β fun X => j X * ⟪c, φ X⟫
      map_add' a b := funext fun k => by simp only [ell, inner_add_left, mul_add]; /-> a b : E;  k : Fin dd  ⊢ ∫ (X : XX), pg (two α β) (MvPolynomial.X (Sum.inl k)) X * (j X * ⟪a, φ X⟫) + pg (two α β) (MvPolynomial.X (Sum.inl k)) X * (j X * ⟪b, φ X⟫) = ((ell α β fun X => j X * ⟪a, φ X⟫) + ell α β fun X => j X * ⟪b, φ X⟫) k -/ exact integral_add (iL (hφ a) k) (iL (hφ b) k)
      map_smul' t a := funext fun k => by simp only [ell, real_inner_smul_left, mul_left_comm _ t]; exact integral_const_mul _ _ }
  have key (c : E) {f : XX → ℝ} (hf : C1 1 f) (hs : Anti f) (e : L c = ell α β fun X => j X * f X) :
      ∫ X, ⟪c, r X⟫ * ⟪c, φ X - (W X)⁻¹ • r X⟫ ≤ Q κ μ f := by
    have hχ := hf.sub (hφ c)
    --> hχ : C1 1 fun X => f X - ⟪c, φ X⟫
    have n := weak c _ (hf.add hχ)
    --> n : Null fun X => qf κ μ (fun X => ⟪c, φ X⟫) (fun X => f X + (f X - ⟪c, φ X⟫)) X - ⟪c, r X⟫ * (f X + (f X - ⟪c, φ X⟫))
    have i1 := (qf_int κ μ hf hf).sub (qf_int κ μ hχ hχ)
    --> i1 : Integrable (qf κ μ f f - qf κ μ (fun X => f X - ⟪c, φ X⟫) fun X => f X - ⟪c, φ X⟫) volume
    have := gap _ hχ (fun X => by simp only [hs X, ho, inner_neg_right]; /-> X : XX  ⊢ -f X - -⟪c, φ X⟫ = -(f X - ⟪c, φ X⟫) -/ ring)
      (fun k => by simp only [ell, mul_sub]; rw [integral_sub (iL hf k) (iL (hφ c) k), sub_eq_zero]; /-> k : Fin dd  ⊢ ∫ (a : XX), pg (two α β) (MvPolynomial.X (Sum.inl k)) a * (j a * f a) = ∫ (a : XX), pg (two α β) (MvPolynomial.X (Sum.inl k)) a * (j a * ⟪c, φ a⟫) -/ exact (congrFun e k).symm)
      _ (((hI c).add n.1).sub i1) fun X hX => by
        --> X : XX;  hX : X ∈ U
        --> ⊢ (((fun X => ⟪c, r X⟫ * ⟪c, φ X - (W X)⁻¹ • r X⟫) + fun X => qf κ μ (fun X => ⟪c, φ X⟫) (fun X => f X + (f X - ⟪c, φ X⟫)) X - ⟪c, r X⟫ * (f X + (f X - ⟪c, φ X⟫))) - (qf κ μ f f - qf κ μ (fun X => f X - ⟪c, φ X⟫) fun X => f X - ⟪c, φ X⟫)) X ≤ W X * (fun X => f X - ⟪c, φ X⟫) X ^ 2
        have w := hW X hX
        --> w : 0 < W X
        have sq := div_nonneg (sq_nonneg (W X * (f X - ⟪c, φ X⟫) + ⟪c, r X⟫)) w.le
        --> sq : 0 ≤ (W X * (f X - ⟪c, φ X⟫) + ⟪c, r X⟫) ^ 2 / W X
        simp only [Pi.add_apply, Pi.sub_apply, qf, hf.dadd hχ hX, ((hf.diff X hX).fun_sub ((hφ c).diff X hX)).fderiv, G_add, G_sub, sub_G,
          inner_sub_right, real_inner_smul_right, G_comm _ _ (fderiv ℝ f X) (fderiv ℝ (fun X => ⟪c, φ X⟫) X)]
        rw [← sub_nonneg]; refine sq.trans_eq ?_
        generalize 2 * (1 - μ) = A; generalize (1 + μ) / 2 = B
        --> A B : ℝ  ⊢ (long)
        field_simp; ring
    --> this : ∫ (X : XX), (((fun X => ⟪c, r X⟫ * ⟪c, φ X - (W X)⁻¹ • r X⟫) + fun X => qf κ μ (fun X => ⟪c, φ X⟫) (fun X => f X + (f X - ⟪c, φ X⟫)) X - ⟪c, r X⟫ * (f X + (f X - ⟪c, φ X⟫))) - (qf κ μ f f - qf κ μ (fun X => f X - ⟪c, φ X⟫) fun X => f X - ⟪c, φ X⟫)) X ≤ Q κ μ fun X => f X - ⟪c, φ X⟫
    rw [integral_sub' ((hI c).add n.1) i1, integral_add' (hI c) n.1, n.2, integral_sub' (qf_int κ μ hf hf) (qf_int κ μ hχ hχ)] at this
    --> this : ∫ (a : XX), ⟪c, r a⟫ * ⟪c, φ a - (W a)⁻¹ • r a⟫ ∂volume + 0 - ((∫ (a : XX), qf κ μ f f a) - ∫ (a : XX), qf κ μ (fun X => f X - ⟪c, φ X⟫) (fun X => f X - ⟪c, φ X⟫) a) ≤ Q κ μ fun X => f X - ⟪c, φ X⟫
    unfold Q at *; /-> this : … ≤ ∫ (X : XX), qf κ μ (fun X => f X - ⟪c, φ X⟫) (fun X => f X - ⟪c, φ X⟫) X  ⊢ ∫ (X : XX), ⟪c, r X⟫ * ⟪c, φ X - (W X)⁻¹ • r X⟫ ≤ ∫ (X : XX), qf κ μ f f X -/ linarith
  have inj : Function.Injective L := (injective_iff_map_eq_zero _).2 fun c e => by
    --> c : E;  e : L c = 0  ⊢ c = 0
    by_contra h
    --> h : ¬c = 0  ⊢ False
    refine (hlt c h).not_ge ((key c .zero (by simp [Anti]) (e.trans (by ext; simp [ell]))).trans (by simp [Q, qf, G]))
  intro f hf hs
  --> f : XX → ℝ;  hf : C1 1 f;  hs : Anti f  ⊢ 0 ≤ Q κ μ f
  obtain ⟨c, e⟩ := (LinearMap.injective_iff_surjective_of_finrank_eq_finrank (by simp)).1 inj (ell α β fun X => j X * f X)
  --> c : E;  e : L c = ell α β fun X => j X * f X
  refine le_trans ?_ (key c hf hs e)
  --> ⊢ 0 ≤ ∫ (X : XX), ⟪c, r X⟫ * ⟪c, φ X - (W X)⁻¹ • r X⟫
  by_cases h : c = 0
  --> h : c = 0
  · simp [h]
  --> h : ¬c = 0
  · exact (hlt c h).le

def Eqv (V : XX → E) : Prop := ∀ (L : E ≃ₗᵢ[ℝ] E) (X : XX), V (L X.1, L X.2) = L (V X)
lemma vec_rot (L : E ≃ₗᵢ[ℝ] E) (i : Fin 3) (X : XX) : vec i (L X.1, L X.2) = L (vec i X) := by simp [vec, lin_apply]
lemma rr_rot (L : E ≃ₗᵢ[ℝ] E) (i : Fin 3) (X : XX) : rr i (L X.1, L X.2) = rr i X := by simp [rr, vec_rot]
lemma Vv_rot (F : ℝ × ℝ × ℝ → ℝ) : Eqv (Vv F) := fun L X => by simp only [Vv, shape, px, py, pz, rr_sw, rr_rot, vec_rot, map_sub, map_smul]
lemma average {V V' : XX → E} (h : Eqv V) (h' : Eqv V') (hI : ∀ c, Integrable fun X => ⟪c, V X⟫ * ⟪c, V' X⟫) (c : E) :
    dd * ∫ X, ⟪c, V X⟫ * ⟪c, V' X⟫ = ‖c‖ ^ 2 * ∫ X, ⟪V X, V' X⟫ := by
  have e (k : Fin dd) : ‖c‖ ^ 2 * ∫ X, ⟪ek k, V X⟫ * ⟪ek k, V' X⟫ = ∫ X, ⟪c, V X⟫ * ⟪c, V' X⟫ := by
    obtain ⟨L, hL⟩ : ∃ L : E ≃ₗᵢ[ℝ] E, L (‖c‖ • ek k) = c := ⟨_, Submodule.reflection_sub (by simp [norm_smul, norm_ek])⟩
    generalize ‖c‖ = t at hL ⊢; subst hL
    --> t : ℝ
    --> ⊢ t ^ 2 * ∫ (X : XX), ⟪ek k, V X⟫ * ⟪ek k, V' X⟫ = ∫ (X : XX), ⟪L (t • ek k), V X⟫ * ⟪L (t • ek k), V' X⟫
    have mp : MeasurePreserving (L.toHomeomorph.toMeasurableEquiv.prodCongr L.toHomeomorph.toMeasurableEquiv) := L.measurePreserving.prod L.measurePreserving
    rw [← integral_const_mul]; refine Eq.trans ?_ (mp.integral_comp' _)
    --> ⊢ ∫ (a : XX), t ^ 2 * (⟪ek k, V a⟫ * ⟪ek k, V' a⟫) = ∫ (x : E × E), ⟪L (t • ek k), V ((L.toHomeomorph.toMeasurableEquiv.prodCongr L.toHomeomorph.toMeasurableEquiv) x)⟫ * ⟪L (t • ek k), V' ((L.toHomeomorph.toMeasurableEquiv.prodCongr L.toHomeomorph.toMeasurableEquiv) x)⟫ ∂volume
    congr 1; ext X
    --> X : XX  ⊢ t ^ 2 * (⟪ek k, V X⟫ * ⟪ek k, V' X⟫) = ⟪L (t • ek k), V (… X)⟫ * ⟪L (t • ek k), V' (… X)⟫
    change _ = ⟪_, V (L X.1, L X.2)⟫ * ⟪_, V' (L X.1, L X.2)⟫
    --> ⊢ t ^ 2 * (⟪ek k, V X⟫ * ⟪ek k, V' X⟫) = ⟪L (t • ek k), V (L X.1, L X.2)⟫ * ⟪L (t • ek k), V' (L X.1, L X.2)⟫
    rw [h, h', L.inner_map_map, L.inner_map_map, real_inner_smul_left, real_inner_smul_left]; /-> ⊢ t ^ 2 * (⟪ek k, V X⟫ * ⟪ek k, V' X⟫) = t * ⟪ek k, V X⟫ * (t * ⟪ek k, V' X⟫) -/ ring
  have e2 (X : XX) : ⟪V X, V' X⟫ = ∑ k, ⟪ek k, V X⟫ * ⟪ek k, V' X⟫ := by
    rw [inner_coord]; /-> ⊢ ∑ k, (V X).ofLp k * (V' X).ofLp k = ∑ k, ⟪ek k, V X⟫ * ⟪ek k, V' X⟫ -/ simp only [real_inner_comm _ (ek _), inner_ek]
  simp only [e2]; rw [integral_finset_sum _ fun k _ => hI (ek k), Finset.mul_sum]; /-> ⊢ ↑dd * ∫ (X : XX), ⟪c, V X⟫ * ⟪c, V' X⟫ = ∑ i, ‖c‖ ^ 2 * ∫ (a : XX), ⟪ek i, V a⟫ * ⟪ek i, V' a⟫ ∂volume -/ simp [e]

lemma r3_pos {X : XX} (hX : X ∈ U) : 0 < r3 X := mul_pos (mul_pos (rr_pos hX 0) (rr_pos hX 1)) (rr_pos hX 2)
lemma den_eq (X : XX) : den X = r3 X * sv X ^ hh := by rw [den, sv_p, r3]
lemma den_pos {X : XX} (hX : X ∈ U) : 0 < den X := by have := r3_pos hX; have := sv_pos hX; rw [den_eq]; /-> this✝ : 0 < r3 X;  this : 0 < sv X  ⊢ 0 < r3 X * sv X ^ hh -/ positivity
lemma ae_oct : ∀ᵐ X : XX, shape X ∈ oct := by
  obtain ⟨c, _, h⟩ := shape_map
  --> c : ℝ≥0;  left✝ : c ≠ 0
  --> h : Measure.map shape volume = c • (volume.restrict oct).withDensity fun p => ENNReal.ofReal (2 * 4 ^ hh * jac p)
  refine ae_of_ae_map (p := (· ∈ oct)) shape_meas.aemeasurable ?_
  --> ⊢ ∀ᵐ (y : ℝ × ℝ × ℝ) ∂Measure.map shape volume, y ∈ oct
  rw [h]; /-> ⊢ ∀ᵐ (y : ℝ × ℝ × ℝ) ∂c • (volume.restrict oct).withDensity fun p => ENNReal.ofReal (2 * 4 ^ hh * jac p), y ∈ oct -/ exact Measure.ae_smul_measure ((withDensity_absolutelyContinuous _ _).ae_le (ae_restrict_mem oct_meas)) c

/-! ### The one-dimensional weights -/
def w1 (τ a b t : ℝ) : ℝ := Real.exp (-τ * t) * (1 + a / Real.Gamma (hh + 2 / 3 + 1) * t ^ (-1 / 3 : ℝ) + b * t ^ (1 / 2 : ℝ))
def w3 (τ a b : ℝ) (X : XX) : ℝ := w1 τ a b (px X) * w1 τ a b (py X) * w1 τ a b (pz X)
def mom (θ : ℝ) (p : ℕ) (l : ℝ) : ℝ := (∏ q ∈ Finset.range p, (θ + q)) / Real.exp (Real.log l * (θ + p))
def KK (τ a b : ℝ) (p : ℕ) (l : ℝ) : ℝ :=
  Real.Gamma (hh + 1) * mom (hh + 1) p (l + τ) + a / (hh + 2 / 3) * mom (hh + 2 / 3) p (l + τ) + b * Real.Gamma (hh + 3 / 2) * mom (hh + 3 / 2) p (l + τ)
lemma hh_cases : hh = -1 / 2 ∨ hh = 0 := by rcases dd23 with h | h <;> norm_num [hh, h]
lemma has_KK {τ : ℝ} (hτ : 0 ≤ τ) (a b : ℝ) (p : ℕ) (l : ℝ) (hl : 0 < l) : Has1 (fun t => t ^ p * w1 τ a b t * Real.exp (-l * t)) (KK τ a b p l) := by
  have h0 : 0 < hh + 2 / 3 := by rcases hh_cases with h | h <;> norm_num [h]
  have g (s θ : ℝ) (e : θ = hh + s + 1) (hθ : 0 < θ) : Has1 (fun t => t ^ (s + p) * Real.exp (-((l + τ) * t))) (Real.Gamma θ * mom θ p (l + τ)) := by
    have e2 : hh + (s + p) + 1 = θ + p := by linarith
    have := Has1.gamma (a := s + p) (l := l + τ) (by rw [e2]; positivity) (by positivity)
    --> this : Has1 (fun t => t ^ (s + ↑p) * Real.exp (-((l + τ) * t))) (Real.Gamma (hh + (s + ↑p) + 1) / (l + τ) ^ (hh + (s + ↑p) + 1))
    have e3 (p : ℕ) : Real.Gamma (θ + p) = Real.Gamma θ * ∏ q ∈ Finset.range p, (θ + q) := by
      induction p with
      --> e2 : hh + (s + ↑p) + 1 = θ + ↑p
      --> this : Has1 (fun t => t ^ (s + ↑p) * Real.exp (-((l + τ) * t))) (Real.Gamma (hh + (s + ↑p) + 1) / (l + τ) ^ (hh + (s + ↑p) + 1))
      --> ⊢ Real.Gamma (θ + ↑0) = Real.Gamma θ * ∏ q ∈ Finset.range 0, (θ + ↑q)
      | zero => simp
      --> ih : Real.Gamma (θ + ↑p) = Real.Gamma θ * ∏ q ∈ Finset.range p, (θ + ↑q)
      --> ⊢ Real.Gamma (θ + ↑(p + 1)) = Real.Gamma θ * ∏ q ∈ Finset.range (p + 1), (θ + ↑q)
      | succ p ih => rw [Nat.cast_succ, ← add_assoc, Real.Gamma_add_one (by positivity), ih, Finset.prod_range_succ]; /-> ⊢ (θ + ↑p) * (Real.Gamma θ * ∏ q ∈ Finset.range p, (θ + ↑q)) = Real.Gamma θ * ((∏ x ∈ Finset.range p, (θ + ↑x)) * (θ + ↑p)) -/ ring
    rwa [e2, e3, Real.rpow_def_of_pos (by positivity), mul_div_assoc] at this
  refine (((g 0 (hh + 1) (by ring) (by linarith)).add ((g (-1 / 3) (hh + 2 / 3) (by ring) h0).smul (a / Real.Gamma (hh + 2 / 3 + 1)))).add
    ((g (1 / 2) (hh + 3 / 2) (by ring) (by linarith)).smul b)).congr (by unfold w1; fun_prop) (fun t ht => ?_) ?_
  --> t : ℝ;  ht : t > 0
  --> ⊢ t ^ (0 + ↑p) * Real.exp (-((l + τ) * t)) + a / Real.Gamma (hh + 2 / 3 + 1) * (t ^ (-1 / 3 + ↑p) * Real.exp (-((l + τ) * t))) + b * (t ^ (1 / 2 + ↑p) * Real.exp (-((l + τ) * t))) = …
  · simp only [w1, Real.rpow_add ht, Real.rpow_natCast, Real.rpow_zero, add_mul, neg_add, neg_mul, Real.exp_add]; /-> ⊢ 1 * t ^ p * (Real.exp (-(l * t)) * Real.exp (-(τ * t))) + a / Real.Gamma (hh + 2 / 3 + 1) * (t ^ (-1 / 3) * t ^ p * (Real.exp (-(l * t)) * Real.exp (-(τ * t)))) + b * (t ^ (1 / 2) * t ^ p * (Real.exp (-(l * t)) * Real.exp (-(τ * t)))) = t ^ p * (Real.exp (-(τ * t)) * (1 + a / Real.Gamma (hh + 2 / 3 + 1) * t ^ (-1 / 3) + b * t ^ (1 / 2))) * Real.exp (-(l * t)) -/ ring
  --> ⊢ Real.Gamma (hh + 1) * mom (hh + 1) p (l + τ) + a / Real.Gamma (hh + 2 / 3 + 1) * (Real.Gamma (hh + 2 / 3) * mom (hh + 2 / 3) p (l + τ)) + b * (Real.Gamma (hh + 3 / 2) * mom (hh + 3 / 2) p (l + τ)) = KK τ a b p l
  · have := Real.Gamma_pos_of_pos h0
    --> this : 0 < Real.Gamma (hh + 2 / 3)
    rw [KK, Real.Gamma_add_one h0.ne', ← mul_assoc (a / _), ← div_div, div_mul_cancel₀ _ this.ne']; /-> ⊢ … + a / (hh + 2 / 3) * mom (hh + 2 / 3) p (l + τ) + … = Real.Gamma (hh + 1) * mom (hh + 1) p (l + τ) + a / (hh + 2 / 3) * mom (hh + 2 / 3) p (l + τ) + b * Real.Gamma (hh + 3 / 2) * mom (hh + 3 / 2) p (l + τ) -/ ring
lemma w3_exp (τ : ℝ) (X : XX) : w3 τ 0 0 X = Real.exp (-τ * sv X) := by simp [w3, w1, ← sv_p, mul_add, Real.exp_add, mul_assoc]
lemma w3_ge {a b : ℝ} (ha : 0 ≤ a) (hb : 0 ≤ b) {X : XX} (h : shape X ∈ oct) : 1 + 3 * a ^ 3 / sv X + b * √(sv X) ≤ w3 0 a b X := by
  obtain ⟨hx : 0 < px X, hy : 0 < py X, hz : 0 < pz X⟩ := h
  --> hx : 0 < px X;  hy : 0 < py X;  hz : 0 < pz X
  have g0 : 0 < Real.Gamma (hh + 2 / 3 + 1) := Real.Gamma_pos_of_pos (by rcases hh_cases with h | h <;> norm_num [h])
  have g1 : Real.Gamma (hh + 2 / 3 + 1) ≤ 1 := by
    simpa using Real.convexOn_Gamma.le_max_of_mem_Icc (x := 1) (y := 2) (z := hh + 2 / 3 + 1) (by simp) (by simp) (by rcases hh_cases with h | h <;> norm_num [h])
  have one {t : ℝ} (ht : 0 < t) : ∃ u : ℝ, 0 < u ∧ u ^ 3 = t ∧ 1 + a / u + b * √t ≤ w1 0 a b t := by
    refine ⟨t ^ (1 / 3 : ℝ), by positivity, by rw [← Real.rpow_mul_natCast ht.le]; simp, ?_⟩
    --> ⊢ 1 + a / t ^ (1 / 3) + b * √t ≤ w1 0 a b t
    rw [w1, neg_zero, zero_mul, Real.exp_zero, one_mul, Real.sqrt_eq_rpow, neg_div, Real.rpow_neg ht.le, ← div_eq_mul_inv]
    --> ⊢ 1 + a / t ^ (1 / 3) + b * t ^ (1 / 2) ≤ 1 + a / Real.Gamma (hh + 2 / 3 + 1) / t ^ (1 / 3) + b * t ^ (1 / 2)
    gcongr; /-> ⊢ a ≤ a / Real.Gamma (hh + 2 / 3 + 1) -/ exact le_div_self ha g0 g1
  obtain ⟨u, u0, u3, ul⟩ := one hx; obtain ⟨v, v0, v3, vl⟩ := one hy; obtain ⟨w, w0, w3', wl⟩ := one hz
  --> u : ℝ;  u0 : 0 < u;  u3 : u ^ 3 = px X;  ul : 1 + a / u + b * √(px X) ≤ w1 0 a b (px X);  v : ℝ
  --> v0 : 0 < v;  v3 : v ^ 3 = py X;  vl : 1 + a / v + b * √(py X) ≤ w1 0 a b (py X);  w : ℝ;  w0 : 0 < w
  --> w3' : w ^ 3 = pz X;  wl : 1 + a / w + b * √(pz X) ≤ w1 0 a b (pz X)
  have h1 : 3 * (u * v * w) ≤ sv X := by
    have : 0 ≤ (u + v + w) * ((u - v) ^ 2 + (v - w) ^ 2 + (w - u) ^ 2) := by positivity
    rw [← sv_p]; /-> ⊢ 3 * (u * v * w) ≤ px X + (py X + pz X) -/ linarith
  have h2 : √(sv X) ≤ √(px X) + √(py X) + √(pz X) := Real.sqrt_le_iff.2 ⟨by positivity, by
    --> ⊢ sv X ≤ (√(px X) + √(py X) + √(pz X)) ^ 2
    have : 0 ≤ √(px X) * √(py X) + √(py X) * √(pz X) + √(px X) * √(pz X) := by positivity
    linarith [sv_p X, Real.sq_sqrt hx.le, Real.sq_sqrt hy.le, Real.sq_sqrt hz.le]⟩
  calc _ ≤ 1 + 3 * a ^ 3 / (3 * (u * v * w)) + b * (√(px X) + √(py X) + √(pz X)) := by gcongr
    _ ≤ (1 + a / u + b * √(px X)) * (1 + a / v + b * √(py X)) * (1 + a / w + b * √(pz X)) := by
      rw [← sub_nonneg]; ring_nf; positivity
    _ ≤ _ := mul_le_mul_of_nonneg (mul_le_mul_of_nonneg ul vl (by positivity) (le_trans (by positivity) vl)) wl (by positivity) (le_trans (by positivity) wl)

lemma HasI.vec {F H : ℝ × ℝ × ℝ → ℝ} {τ a b I : ℝ} (h : HasI (fun X => ⟪vec 0 X, Vv H X⟫ * (F (shape X) * w3 τ a b X)) I) :
    HasI (fun X => ⟪Vv F X, Vv H X⟫ * w3 τ a b X) (2 * I) :=
  (h.add h.swap).congr (fun X _ => by
    --> ⊢ ⟪(Tr.vec 0) X, Vv H X⟫ * (F (shape X) * w3 τ a b X) + ⟪(Tr.vec 0) (sw X), Vv H (sw X)⟫ * (F (shape (sw X)) * w3 τ a b (sw X)) = ⟪Vv F X, Vv H X⟫ * w3 τ a b X
    simp only [Vv, w3, p_sw, sw_sw, vec_sw, inner_sub_left, inner_sub_right, real_inner_smul_left, real_inner_smul_right]; ring) (by ring)

/-- The energy, from a sum of exponentials that approximates the factor `s ^ hh` of the measure. -/
lemma energy_est {V R : XX → E} {K : ℕ} {wq τ e : ℕ → ℝ} {a δ l N1 N2 : ℝ} (ha : 0 ≤ a) (hδ : 0 ≤ δ) (hl : 0 < l)
    (hq : ∀ s > 0, |s ^ hh - ∑ m ∈ Finset.range K, wq m * Real.exp (-τ m * s)| ≤ δ * (1 + 3 * a ^ 3 / s))
    (h : ∀ m < K, HasI (fun X => ⟪V X, R X⟫ * w3 (τ m) 0 0 X) (2 * e m))
    (h1 : HasI (fun X => ⟪V X, V X⟫ * w3 0 a 0 X) (2 * N1)) (h2 : HasI (fun X => ⟪R X, R X⟫ * w3 0 a 0 X) (2 * N2))
    (hI : Integrable fun X => ⟪(r3 X)⁻¹ • R X, V X⟫) :
    |(∫ X, ⟪(r3 X)⁻¹ • R X, V X⟫) - 2 * CC * ∑ m ∈ Finset.range K, wq m * e m| ≤ 2 * CC * (δ * ((l * N1 + N2 / l) / 2)) := by
  have k := HasI.sum K fun m hm => (h m hm).smul (wq m)
  --> k : HasI (fun X => ∑ i ∈ Finset.range K, wq i * (⟪V X, R X⟫ * w3 (τ i) 0 0 X)) (∑ i ∈ Finset.range K, wq i * (2 * e i))
  have b := (h1.smul (δ * l / 2)).add (h2.smul (δ / l / 2))
  --> b : HasI (fun X => δ * l / 2 * (⟪V X, V X⟫ * w3 0 a 0 X) + δ / l / 2 * (⟪R X, R X⟫ * w3 0 a 0 X)) (δ * l / 2 * (2 * N1) + δ / l / 2 * (2 * N2))
  have := norm_integral_le_of_norm_le (f := (fun X => ⟪(r3 X)⁻¹ • R X, V X⟫) - fun X => (∑ m ∈ Finset.range K, wq m * (⟪V X, R X⟫ * w3 (τ m) 0 0 X)) / den X) b.1 (by
    --> ⊢ ∀ᵐ (x : XX), ‖((fun X => ⟪(r3 X)⁻¹ • R X, V X⟫) - fun X => (∑ m ∈ Finset.range K, wq m * (⟪V X, R X⟫ * w3 (τ m) 0 0 X)) / den X) x‖ ≤ (fun X => δ * l / 2 * (⟪V X, V X⟫ * w3 0 a 0 X) + δ / l / 2 * (⟪R X, R X⟫ * w3 0 a 0 X)) x / den x
    filter_upwards [aeU, ae_oct] with X hX ho
    --> X : XX;  hX : X ∈ U;  ho : shape X ∈ oct  ⊢ ‖… X‖ ≤ (… + …) / den X
    have := r3_pos hX; have s0 := sv_pos hX
    --> this : 0 < r3 X;  s0 : 0 < sv X
    have e : ⟪(r3 X)⁻¹ • R X, V X⟫ = ⟪V X, R X⟫ * sv X ^ hh / den X := by rw [den_eq, real_inner_smul_left, real_inner_comm]; /-> ⊢ (r3 X)⁻¹ * ⟪V X, R X⟫ = ⟪V X, R X⟫ * sv X ^ hh / (r3 X * sv X ^ hh) -/ field_simp
    simp only [Pi.sub_apply, e, w3_exp, mul_left_comm (wq _), ← Finset.mul_sum]
    --> ⊢ ‖⟪V X, R X⟫ * sv X ^ hh / den X - (⟪V X, R X⟫ * ∑ i ∈ Finset.range K, wq i * Real.exp (-τ i * sv X)) / den X‖ ≤ …
    rw [← sub_div, ← mul_sub, norm_div, Real.norm_of_nonneg (den_pos hX).le, norm_mul]
    --> ⊢ ‖⟪V X, R X⟫‖ * ‖sv X ^ hh - …‖ / den X ≤ …
    refine div_le_div_of_nonneg_right ?_ (den_pos hX).le
    --> ⊢ ‖⟪V X, R X⟫‖ * ‖sv X ^ hh - ∑ i ∈ Finset.range K, wq i * Real.exp (-τ i * sv X)‖ ≤ δ * l / 2 * (⟪V X, V X⟫ * w3 0 a 0 X) + δ / l / 2 * (⟪R X, R X⟫ * w3 0 a 0 X)
    have c1 : |⟪V X, R X⟫| ≤ (l ^ 2 * ⟪V X, V X⟫ + ⟪R X, R X⟫) / (2 * l) := (abs_real_inner_le_norm _ _).trans (by
      --> ⊢ ‖V X‖ * ‖R X‖ ≤ (l ^ 2 * ⟪V X, V X⟫ + ⟪R X, R X⟫) / (2 * l)
      rw [le_div_iff₀ (by positivity)]; simp only [real_inner_self_eq_norm_sq]; /-> ⊢ ‖V X‖ * ‖R X‖ * (2 * l) ≤ l ^ 2 * ‖V X‖ ^ 2 + ‖R X‖ ^ 2 -/ linarith [sq_nonneg (l * ‖V X‖ - ‖R X‖)])
    have c2 := (hq _ s0).trans (mul_le_mul_of_nonneg_left (by simpa using w3_ge ha le_rfl ho : _ ≤ w3 0 a 0 X) hδ)
    --> c2 : |sv X ^ hh - ∑ m ∈ Finset.range K, wq m * Real.exp (-τ m * sv X)| ≤ δ * w3 0 a 0 X
    refine (mul_le_mul c1 c2 (abs_nonneg _) ((abs_nonneg _).trans c1)).trans_eq ?_
    --> ⊢ (l ^ 2 * ⟪V X, V X⟫ + ⟪R X, R X⟫) / (2 * l) * (δ * w3 0 a 0 X) = …
    field_simp)
  --> this : ‖∫ (x : XX), ((fun X => ⟪(r3 X)⁻¹ • R X, V X⟫) - fun X => (∑ m ∈ Finset.range K, wq m * (⟪V X, R X⟫ * w3 (τ m) 0 0 X)) / den X) x‖ ≤ ∫ (x : XX), (fun X => δ * l / 2 * (⟪V X, V X⟫ * w3 0 a 0 X) + δ / l / 2 * (⟪R X, R X⟫ * w3 0 a 0 X)) x / den x
  rw [integral_sub' hI k.1, k.2, b.2] at this
  --> this : ‖(∫ (a : XX), ⟪(r3 a)⁻¹ • R a, V a⟫) - CC * ∑ i ∈ Finset.range K, wq i * (2 * e i)‖ ≤ CC * (δ * l / 2 * (2 * N1) + δ / l / 2 * (2 * N2))
  simp only [mul_left_comm _ (2 : ℝ), ← Finset.mul_sum, Real.norm_eq_abs] at this
  --> this : |(∫ (a : XX), ⟪(r3 a)⁻¹ • R a, V a⟫) - 2 * (CC * ∑ i ∈ Finset.range K, wq i * e i)| ≤ CC * (2 * (δ * l / 2 * N1) + 2 * (δ / l / 2 * N2))
  exact (congrArg abs (by ring)).trans_le (this.trans_eq (by ring))

lemma variance_est {F : ℝ × ℝ × ℝ → ℝ} (hF : Measurable F) {ε s0 bD a b c1 c2 I J : ℝ} {l : ℕ} (hε : 0 < ε) (hs : 0 ≤ s0) (hD : 0 ≤ bD)
    (ha : 0 ≤ a) (hb : 0 ≤ b) (h1 : 0 ≤ c1) (h2 : 0 ≤ c2)
    (hw : ∀ s > 0, (1 + s0 / s) * (1 + bD * s) ^ l * s ^ hh ≤ c1 * (1 + 3 * a ^ 3 / s + b * √s) + c2 / s ^ 2)
    (hI : HasI (fun X => ⟪Vv F X, Vv F X⟫ * w3 0 a b X) (2 * I)) (hJ : HasI (fun X => F (shape X) * (F (shape X) * w3 0 0 0 X)) J) :
    Integrable (fun X => ‖(r3 X)⁻¹ • Vv F X‖ ^ 2 / Wt ε s0 bD l X) ∧ ∫ X, ‖(r3 X)⁻¹ • Vv F X‖ ^ 2 / Wt ε s0 bD l X ≤ 2 * CC * ((c1 * I + c2 * (2 * J)) / ε) := by
  have k := ((hI.smul c1).add ((hJ.add hJ.swap).smul (2 * c2))).smul ε⁻¹
  --> k : HasI (fun X => ε⁻¹ * (c1 * (⟪Vv F X, Vv F X⟫ * w3 0 a b X) + 2 * c2 * (F (shape X) * (F (shape X) * w3 0 0 0 X) + F (shape (sw X)) * (F (shape (sw X)) * w3 0 0 0 (sw X))))) (ε⁻¹ * (c1 * (2 * I) + 2 * c2 * (J + J)))
  have gen {f g : XX → ℝ} (hf : Measurable f) (hg : Integrable g) (h : ∀ᵐ X, 0 ≤ f X ∧ f X ≤ g X) : Integrable f ∧ ∫ X, f X ≤ ∫ X, g X :=
    ⟨hg.mono' hf.aestronglyMeasurable (h.mono fun X h => (abs_of_nonneg h.1).trans_le h.2), integral_mono_of_nonneg (h.mono fun _ h => h.1) hg (h.mono fun _ h => h.2)⟩
  refine And.imp_right (fun h => h.trans_eq (by rw [k.2]; ring)) (gen (by unfold Wt sv r3 Vv sw; fun_prop) k.1 ?_)
  --> ⊢ ∀ᵐ (X : XX), 0 ≤ … ∧ … ≤ (fun X => ε⁻¹ * (c1 * (⟪Vv F X, Vv F X⟫ * w3 0 a b X) + 2 * c2 * (F (shape X) * (F (shape X) * w3 0 0 0 X) + F (shape (sw X)) * (F (shape (sw X)) * w3 0 0 0 (sw X))))) X / den X
  filter_upwards [aeU, ae_oct] with X hX ho
  --> X : XX;  hX : X ∈ U;  ho : shape X ∈ oct  ⊢ … ∧ … ≤ … / den X
  have := r3_pos hX; have s1 := sv_pos hX
  --> this : 0 < r3 X;  s1 : 0 < sv X
  rw [Wt, ← r3]
  --> ⊢ 0 ≤ ‖(r3 X)⁻¹ • Vv F X‖ ^ 2 / (ε * sv X / (r3 X * (sv X + s0) * (1 + bD * sv X) ^ l)) ∧ ‖(r3 X)⁻¹ • Vv F X‖ ^ 2 / (ε * sv X / (r3 X * (sv X + s0) * (1 + bD * sv X) ^ l)) ≤ …
  refine ⟨by positivity, ?_⟩
  --> ⊢ ‖(r3 X)⁻¹ • Vv F X‖ ^ 2 / (ε * sv X / (r3 X * (sv X + s0) * (1 + bD * sv X) ^ l)) ≤ ε⁻¹ * (c1 * (⟪Vv F X, Vv F X⟫ * w3 0 a b X) + 2 * c2 * (F (shape X) * (F (shape X) * w3 0 0 0 X) + F (shape (sw X)) * (F (shape (sw X)) * w3 0 0 0 (sw X)))) / den X
  have n : ‖Vv F X‖ ^ 2 / sv X ^ 2 ≤ 2 * (F (shape X) ^ 2 + F (shape (sw X)) ^ 2) := by
    have : ‖Vv F X‖ / sv X ≤ |F (shape X)| + |F (shape (sw X))| := by
      rw [div_le_iff₀ s1, add_mul]; refine (norm_sub_le _ _).trans ?_
      --> ⊢ ‖F (shape X) • (vec 0) X‖ + ‖F (shape (sw X)) • (vec 1) X‖ ≤ |F (shape X)| * sv X + |F (shape (sw X))| * sv X
      simp only [norm_smul, Real.norm_eq_abs]; /-> ⊢ |F (shape X)| * ‖(vec 0) X‖ + |F (shape (sw X))| * ‖(vec 1) X‖ ≤ … -/ gcongr <;> exact rr_le_sv _ X
    rw [← div_pow]; refine (pow_le_pow_left₀ (by positivity) this 2).trans ?_
    --> ⊢ (|F (shape X)| + |F (shape (sw X))|) ^ 2 ≤ 2 * (F (shape X) ^ 2 + F (shape (sw X)) ^ 2)
    linarith [sq_nonneg (|F (shape X)| - |F (shape (sw X))|), sq_abs (F (shape X)), sq_abs (F (shape (sw X)))]
  calc _ = ε⁻¹ * (‖Vv F X‖ ^ 2 * ((1 + s0 / sv X) * (1 + bD * sv X) ^ l * sv X ^ hh)) / den X := by
        rw [den_eq, norm_smul, norm_inv, Real.norm_of_nonneg this.le]
        --> ⊢ ((r3 X)⁻¹ * ‖Vv F X‖) ^ 2 / … = … / (r3 X * sv X ^ hh)
        have : 0 < (1 + bD * sv X) ^ l := by positivity
        generalize (1 + bD * sv X) ^ l = z at this ⊢; /-> z : ℝ;  this : 0 < z  ⊢ ((r3 X)⁻¹ * ‖Vv F X‖) ^ 2 / (ε * sv X / (r3 X * (sv X + s0) * z)) = ε⁻¹ * (‖Vv F X‖ ^ 2 * ((1 + s0 / sv X) * z * sv X ^ hh)) / (r3 X * sv X ^ hh) -/ field_simp
    _ ≤ _ := by
      refine div_le_div_of_nonneg_right (mul_le_mul_of_nonneg_left ?_ (by positivity)) (den_pos hX).le
      --> ⊢ ‖Vv F X‖ ^ 2 * … ≤ … + …
      have m := mul_le_mul_of_nonneg_left ((hw _ s1).trans (add_le_add (mul_le_mul_of_nonneg_left (w3_ge ha hb ho) h1) le_rfl)) (sq_nonneg ‖Vv F X‖)
      --> m : ‖Vv F X‖ ^ 2 * ((1 + s0 / sv X) * (1 + bD * sv X) ^ l * sv X ^ hh) ≤ ‖Vv F X‖ ^ 2 * (c1 * w3 0 a b X + c2 / sv X ^ 2)
      simp only [w3_exp, neg_zero, zero_mul, Real.exp_zero, real_inner_self_eq_norm_sq]
      --> ⊢ … ≤ c1 * (‖Vv F X‖ ^ 2 * w3 0 a b X) + 2 * c2 * (F (shape X) * (F (shape X) * 1) + F (shape (sw X)) * (F (shape (sw X)) * 1))
      linear_combination m + mul_le_mul_of_nonneg_left n h2

section
variable (B : Bas) (κ μ : ℝ) {C : T3} (hC : B.Sup 2 C)
def Bas.rv (C : T3) (X : XX) : E := (r3 X)⁻¹ • Vv (B.tp 3 2 3 (B.resT ee κ μ C)) X
lemma Bas.tp_meas (n lo hi : ℕ) (A : ℕ → ℕ → ℕ → T3) : Measurable (B.tp n lo hi A) := by
  refine Finset.measurable_sum _ fun _ _ => Finset.measurable_sum _ fun _ _ => Finset.measurable_sum _ fun _ _ => ?_
  --> x✝⁴ : x✝⁵ ∈ Finset.range n;  x✝² : x✝³ ∈ Finset.range n;  x✝ : x✝¹ ∈ Finset.range n
  --> ⊢ Measurable fun a => if lo ≤ x✝³ + x✝⁵ + x✝¹ ∧ x✝³ + x✝⁵ + x✝¹ ≤ hi then a.1 ^ x✝³ * a.2.1 ^ x✝⁵ * a.2.2 ^ x✝¹ * B.tf (A x✝³ x✝⁵ x✝¹) a else 0
  unfold Bas.tf Bas.t3 Bas.fx Bas.fy; /-> ⊢ Measurable fun a => if … then … * ∑ i ∈ Finset.range B.nx, ∑ j ∈ Finset.range B.n, ∑ k ∈ Finset.range B.n, A x✝³ x✝⁵ x✝¹ i j k * ((fun x => Real.exp (-B.ax x * a.1)) i * (fun x => ∑ r ∈ Finset.range B.nr, B.V r x * Real.exp (-B.ay r * a.2.1)) j * (fun x => ∑ r ∈ Finset.range B.nr, B.V r x * Real.exp (-B.ay r * a.2.2)) k) else 0 -/ split_ifs <;> fun_prop
lemma Bas.rv_rot (C : T3) : Eqv (B.rv κ μ C) := fun L X => by simp only [rv, r3, rr_rot, Vv_rot _ L X, map_smul]
include hC
lemma Bas.rv_int (c : E) : Integrable (fun X => ⟪c, B.rv κ μ C X⟫ * ⟪c, Vv (B.tf C) X⟫) ∧
    ∫ X, ⟪c, B.rv κ μ C X⟫ * ⟪c, Vv (B.tf C) X⟫ = Q κ μ fun X => ⟪c, Vv (B.tf C) X⟫ := by
  have n := B.weak κ μ hC c (B.phi_C1 C c)
  --> n : Null fun X => qf κ μ (fun X => ⟪c, Vv (B.tf C) X⟫) (fun X => ⟪c, Vv (B.tf C) X⟫) X - ⟪c, (r3 X)⁻¹ • Vv (B.tp 3 2 3 (B.resT ee κ μ C)) X⟫ * ⟪c, Vv (B.tf C) X⟫
  have q := qf_int κ μ (B.phi_C1 C c) (B.phi_C1 C c)
  --> q : Integrable (qf κ μ (fun X => ⟪c, Vv (B.tf C) X⟫) fun X => ⟪c, Vv (B.tf C) X⟫) volume
  have i : Integrable (fun X => ⟪c, B.rv κ μ C X⟫ * ⟪c, Vv (B.tf C) X⟫) := (q.sub n.1).congr (.of_forall fun X => sub_sub_cancel _ _)
  exact ⟨i, (sub_eq_zero.1 ((integral_sub q i).symm.trans n.2)).symm⟩
lemma Bas.en_int : Integrable fun X => ⟪B.rv κ μ C X, Vv (B.tf C) X⟫ :=
  (integrable_finset_sum Finset.univ fun k _ => (B.rv_int κ μ hC (ek k)).1).congr (.of_forall fun X => by
    --> ⊢ (fun a => ∑ i, ⟪ek i, B.rv κ μ C a⟫ * ⟪ek i, Vv (B.tf C) a⟫) X = (fun X => ⟪B.rv κ μ C X, Vv (B.tf C) X⟫) X
    simp only [real_inner_comm _ (ek _), inner_ek]; /-> ⊢ ∑ x, (B.rv κ μ C X).ofLp x * (Vv (B.tf C) X).ofLp x = ⟪B.rv κ μ C X, Vv (B.tf C) X⟫ -/ rw [inner_coord])
lemma Bas.not_nbt {M : ℝ} (hM : 0 < M) (h : ∫ X, ⟪B.rv κ (M / (M + 1)) C X, Vv (B.tf C) X⟫ < 0) : ¬NBT dd κ M := fun k => by
  --> ⊢ False
  have := average (B.rv_rot κ (M / (M + 1)) C) (Vv_rot _) (fun c => (B.rv_int κ _ hC c).1) (ek 0)
  --> this : ↑dd * ∫ (X : XX), ⟪ek 0, B.rv κ (M / (M + 1)) C X⟫ * ⟪ek 0, Vv (B.tf C) X⟫ = ‖ek 0‖ ^ 2 * ∫ (X : XX), ⟪B.rv κ (M / (M + 1)) C X, Vv (B.tf C) X⟫
  rw [(B.rv_int κ _ hC _).2, norm_ek] at this
  --> this : (↑dd * Q κ (M / (M + 1)) fun X => ⟪ek 0, Vv (B.tf C) X⟫) = 1 ^ 2 * …
  linarith [mul_nonneg (Nat.cast_nonneg dd) (upper hM k B C (ek 0))]
lemma Bas.pos {α β ε s0 bD : ℝ} {l : ℕ} {j : XX → ℝ} (hα : 0 < α) (hβ : 0 < β) (hε : 0 < ε) (hs : 0 ≤ s0) (hD : 0 ≤ bD) (hj : C1 0 j)
    (gap : ∀ f, C1 1 f → Anti f → (∀ k, ell α β (fun X => j X * f X) k = 0) → Above κ μ (Wt ε s0 bD l) f)
    (hI : Integrable fun X => ‖B.rv κ μ C X‖ ^ 2 / Wt ε s0 bD l X)
    (h : ∫ X, ‖B.rv κ μ C X‖ ^ 2 / Wt ε s0 bD l X < ∫ X, ⟪B.rv κ μ C X, Vv (B.tf C) X⟫) : Pos κ μ := by
  have hW (X : XX) (hX : X ∈ U) : 0 < Wt ε s0 bD l X := by have := r3_pos hX; have := sv_pos hX; rw [Wt, ← r3]; /-> this✝ : 0 < r3 X;  this : 0 < sv X  ⊢ 0 < ε * sv X / (r3 X * (sv X + s0) * (1 + bD * sv X) ^ l) -/ positivity
  have m1 : Measurable (B.rv κ μ C) := by have := B.tp_meas 3 2 3 (B.resT ee κ μ C); unfold rv r3 Vv sw; /-> this : Measurable (B.tp 3 2 3 (B.resT ee κ μ C))  ⊢ Measurable fun X => (rr 0 X * rr 1 X * rr 2 X)⁻¹ • (B.tp 3 2 3 (B.resT ee κ μ C) (shape X) • (vec 0) X - B.tp 3 2 3 (B.resT ee κ μ C) (shape (-X.1, X.2)) • (vec 1) X) -/ fun_prop
  have m2 : Measurable (Wt ε s0 bD l) := by unfold Wt sv; /-> ⊢ Measurable fun X => ε * (1 / 2 * (rr 0 X + rr 1 X + rr 2 X)) / (rr 0 X * rr 1 X * rr 2 X * (1 / 2 * (rr 0 X + rr 1 X + rr 2 X) + s0) * (1 + bD * (1 / 2 * (rr 0 X + rr 1 X + rr 2 X))) ^ l) -/ fun_prop
  have i (c : E) : Integrable fun X => ⟪c, B.rv κ μ C X⟫ * ⟪c, Vv (B.tf C) X - (Wt ε s0 bD l X)⁻¹ • B.rv κ μ C X⟫ := by
    have : Integrable fun X => ⟪c, B.rv κ μ C X⟫ ^ 2 / Wt ε s0 bD l X := (hI.const_mul (‖c‖ ^ 2)).mono' (Measurable.aestronglyMeasurable (by fun_prop))
      (aeU.mono fun X hX => by
        --> X : XX;  hX : X ∈ U
        --> ⊢ ‖⟪c, B.rv κ μ C X⟫ ^ 2 / Wt ε s0 bD l X‖ ≤ ‖c‖ ^ 2 * (‖B.rv κ μ C X‖ ^ 2 / Wt ε s0 bD l X)
        have := hW X hX
        --> this : 0 < Wt ε s0 bD l X
        rw [norm_div, norm_pow, Real.norm_of_nonneg this.le, ← mul_div_assoc, ← mul_pow]; gcongr; /-> ⊢ ‖⟪c, B.rv κ μ C X⟫‖ ≤ ‖c‖ * ‖B.rv κ μ C X‖ -/ exact norm_inner_le_norm _ _)
    exact ((B.rv_int κ μ hC c).1.sub this).congr (.of_forall fun X => by simp only [Pi.sub_apply, inner_sub_right, real_inner_smul_right]; /-> X : XX  ⊢ ⟪c, B.rv κ μ C X⟫ * ⟪c, Vv (B.tf C) X⟫ - ⟪c, B.rv κ μ C X⟫ ^ 2 / Wt ε s0 bD l X = ⟪c, B.rv κ μ C X⟫ * (⟪c, Vv (B.tf C) X⟫ - (Wt ε s0 bD l X)⁻¹ * ⟪c, B.rv κ μ C X⟫) -/ ring)
  refine temple (r := B.rv κ μ C) hα hβ hj hW gap (B.phi_C1 C) (fun X => by simp [Vv, sw_sw, vec_sw]) (fun c g => B.weak κ μ hC c) i fun c hc => ?_
  --> c : E;  hc : c ≠ 0
  --> ⊢ 0 < ∫ (X : XX), ⟪c, B.rv κ μ C X⟫ * ⟪c, Vv (B.tf C) X - (Wt ε s0 bD l X)⁻¹ • B.rv κ μ C X⟫
  have := average (B.rv_rot κ μ C) (fun L X => by simp only [Vv_rot _ L X, B.rv_rot κ μ C L X, Wt, sv, rr_rot, map_sub, map_smul]) i c
  --> this : ↑dd * ∫ (X : XX), ⟪c, B.rv κ μ C X⟫ * ⟪c, Vv (B.tf C) X - (Wt ε s0 bD l X)⁻¹ • B.rv κ μ C X⟫ = ‖c‖ ^ 2 * ∫ (X : XX), ⟪B.rv κ μ C X, Vv (B.tf C) X - (Wt ε s0 bD l X)⁻¹ • B.rv κ μ C X⟫
  refine pos_of_mul_pos_right (this ▸ mul_pos (by positivity) ?_) (Nat.cast_nonneg dd)
  --> ⊢ 0 < ∫ (X : XX), ⟪B.rv κ μ C X, Vv (B.tf C) X - (Wt ε s0 bD l X)⁻¹ • B.rv κ μ C X⟫
  simp only [inner_sub_right, real_inner_smul_right, real_inner_self_eq_norm_sq, ← div_eq_inv_mul]
  --> ⊢ 0 < ∫ (X : XX), ⟪B.rv κ μ C X, Vv (B.tf C) X⟫ - ‖B.rv κ μ C X‖ ^ 2 / Wt ε s0 bD l X
  rwa [integral_sub (B.en_int κ μ hC) hI, sub_pos]
end

/-! ## The tables of `numerics.py` are the coefficients of the certificate's polynomials -/
lemma Rep.guard {N : ℕ} {p : T3} {P : P3} (h : Rep N p P) : Rep N (fun i j k => if i + j + k ≤ N then p i j k else 0) P :=
  h.congr (fun i j k => by split_ifs with e; exacts [rfl, (h.2 i j k (not_le.1 e)).symm]) rfl
def DD : P3 := pD Numerics.cx Numerics.cr
lemma rep_one : Rep 0 Numerics.one 1 := (Rep.mo 1 0 0 0 le_rfl).congr (fun _ _ _ => rfl) (by simp [mo])
lemma rep_D : Rep 1 Numerics.den DD :=
  ((((Rep.mo 1 0 0 0 (by omega)).add (Rep.mo Numerics.cx 1 0 0 (by omega))).add (Rep.mo Numerics.cr 0 1 0 (by omega))).add (Rep.mo Numerics.cr 0 0 1 (by omega))).congr
    (fun _ _ _ => rfl) (by simp [mo, DD, pD, add_assoc])
lemma rep_pow (m : ℕ) : Rep m (Numerics.power m) (DD ^ m) := by
  induction m with
  --> ⊢ Rep 0 (Numerics.power 0) (DD ^ 0)
  | zero => exact rep_one.congr (fun i j k => by rw [Numerics.power, if_pos rfl]) (pow_zero _)
  --> ih : Rep m (Numerics.power m) (DD ^ m)  ⊢ Rep (m + 1) (Numerics.power (m + 1)) (DD ^ (m + 1))
  | succ m ih => exact (rep_D.mul ih (K := m + 1) (by omega)).congr (fun i j k => by rw [Numerics.power, if_neg (by omega)]; rfl) (pow_succ' _ _)
lemma ex_field (c t : ℕ) : ∃ P, Rep (Numerics.dm + 2) (Numerics.field c t) P := Rep.ex fun _ _ _ h => if_neg h.not_ge
lemma ex_cut (c : ℕ) : ∃ P, Rep (Numerics.dq + 1) (Numerics.cutoff c) P := Rep.ex fun _ _ _ h => if_neg h.not_ge
def fieldP (c t : ℕ) : P3 := (ex_field c t).choose
def cutP (c : ℕ) : P3 := (ex_cut c).choose
lemma rep_field (c t : ℕ) : Rep (Numerics.dm + 2) (Numerics.field c t) (fieldP c t) := (ex_field c t).choose_spec
lemma rep_cut (c : ℕ) : Rep (Numerics.dq + 1) (Numerics.cutoff c) (cutP c) := (ex_cut c).choose_spec
open Numerics (pa dm dq dl) in
def theN (c : ℕ) : P3 := bigN Numerics.ee Numerics.kap (Numerics.gmu c) (pa c 0) (pa c 1) (pa c 5) Numerics.s0 DD
  (pU (pa c 0 * pa c 2 ^ 2) (pa c 1 * pa c 3 ^ 2) (Numerics.dim * (pa c 0 * pa c 2 + pa c 1 * pa c 3) + pa c 4)) (cutP (min c 1))
  dm (dq + 4) (2 * (dm + 1) - dl) ![fieldP c 0, fieldP c 1, fieldP c 2]
def poly0 (c : ℕ) : P3 := (fieldP c 0)
lemma rep0 (c : ℕ) : Rep (1 * Numerics.dm + 0 * Numerics.dq + 2) (Numerics.u0 c) (poly0 c) := by
  have h := ((rep_field c 0).mono (M := (1 * Numerics.dm + 0 * Numerics.dq + 2)) (by omega))
  --> h : Rep (1 * Numerics.dm + 0 * Numerics.dq + 2) (Numerics.field c 0) (fieldP c 0)
  refine Rep.guard (p := Numerics.t0 c) ?_; unfold Numerics.t0 poly0; /-> ⊢ Rep (1 * Numerics.dm + 0 * Numerics.dq + 2) (fun i j k => Numerics.field c 0 i j k) (fieldP c 0) -/ exact h
def poly1 (c : ℕ) : P3 := (fieldP c 1)
lemma rep1 (c : ℕ) : Rep (1 * Numerics.dm + 0 * Numerics.dq + 2) (Numerics.u1 c) (poly1 c) := …  -- left out, as it's much like another proof
def poly2 (c : ℕ) : P3 := (fieldP c 2)
lemma rep2 (c : ℕ) : Rep (1 * Numerics.dm + 0 * Numerics.dq + 2) (Numerics.u2 c) (poly2 c) := …  -- left out, as it's much like another proof
def poly3 (c : ℕ) : P3 := (cutP (min c 1))
lemma rep3 (c : ℕ) : Rep (0 * Numerics.dm + 1 * Numerics.dq + 1) (Numerics.u3 c) (poly3 c) := …  -- left out, as it's much like another proof
def poly4 (c : ℕ) : P3 := (((mo (1/2) 1 0 0) + (mo (1) 0 1 0)) + (mo (1) 0 0 1))
lemma rep4 (c : ℕ) : Rep (0 * Numerics.dm + 0 * Numerics.dq + 1) (Numerics.u4 c) (poly4 c) := by
  have h := (((Rep.mo (N := (0 * Numerics.dm + 0 * Numerics.dq + 1)) (1/2) 1 0 0 (by omega)).add (Rep.mo (N := (0 * Numerics.dm + 0 * Numerics.dq + 1)) (1) 0 1 0 (by omega))).add (Rep.mo (N := (0 * Numerics.dm + 0 * Numerics.dq + 1)) (1) 0 0 1 (by omega)))
  --> h : Rep (0 * Numerics.dm + 0 * Numerics.dq + 1) (fun i j k => ((if (1 = i ∧ 0 = j) ∧ 0 = k then 1 / 2 else 0) + if (0 = i ∧ 1 = j) ∧ 0 = k then 1 else 0) + if (0 = i ∧ 0 = j) ∧ 1 = k then 1 else 0) (mo (1 / 2) 1 0 0 + mo 1 0 1 0 + mo 1 0 0 1)
  refine Rep.guard (p := Numerics.t4 c) ?_; unfold Numerics.t4 poly4; /-> ⊢ Rep … (fun i j k => ((if (1 = i ∧ 0 = j) ∧ 0 = k then 1 / 2 else 0) + if (0 = i ∧ 1 = j) ∧ 0 = k then 1 else 0) + if (0 = i ∧ 0 = j) ∧ 1 = k then 1 else 0) (mo (1 / 2) 1 0 0 + mo 1 0 1 0 + mo 1 0 0 1) -/ exact h
def poly5 (c : ℕ) : P3 := (DD ^ (Numerics.dm))
lemma rep5 (c : ℕ) : Rep (1 * Numerics.dm + 0 * Numerics.dq + 0) (Numerics.u5 c) (poly5 c) := …  -- left out, as it's much like another proof
def poly6 (c : ℕ) : P3 := (DD ^ (2 * (Numerics.dm + 1)))
lemma rep6 (c : ℕ) : Rep (2 * Numerics.dm + 0 * Numerics.dq + 2) (Numerics.u6 c) (poly6 c) := by
  have h := ((rep_pow (2 * (Numerics.dm + 1))).mono (M := (2 * Numerics.dm + 0 * Numerics.dq + 2)) (by omega))
  --> h : Rep (2 * Numerics.dm + 0 * Numerics.dq + 2) (Numerics.power (2 * (Numerics.dm + 1))) (DD ^ (2 * (Numerics.dm + 1)))
  refine Rep.guard (p := Numerics.t6 c) ?_; unfold Numerics.t6 poly6; /-> ⊢ Rep … (fun i j k => Numerics.power (2 * (Numerics.dm + 1)) i j k) (DD ^ (2 * (Numerics.dm + 1))) -/ exact h
def poly7 (c : ℕ) : P3 := (DD ^ (2 * (Numerics.dq + 4)))
lemma rep7 (c : ℕ) : Rep (0 * Numerics.dm + 2 * Numerics.dq + 8) (Numerics.u7 c) (poly7 c) := by
  have h := ((rep_pow (2 * (Numerics.dq + 4))).mono (M := (0 * Numerics.dm + 2 * Numerics.dq + 8)) (by omega))
  --> h : Rep (0 * Numerics.dm + 2 * Numerics.dq + 8) (Numerics.power (2 * (Numerics.dq + 4))) (DD ^ (2 * (Numerics.dq + 4)))
  refine Rep.guard (p := Numerics.t7 c) ?_; unfold Numerics.t7 poly7; /-> ⊢ Rep … (fun i j k => Numerics.power (2 * (Numerics.dq + 4)) i j k) (DD ^ (2 * (Numerics.dq + 4))) -/ exact h
def poly8 (c : ℕ) : P3 := (DD)
lemma rep8 (c : ℕ) : Rep (0 * Numerics.dm + 0 * Numerics.dq + 1) (Numerics.u8 c) (poly8 c) := by
  have h := (rep_D.mono (M := 0 * Numerics.dm + 0 * Numerics.dq + 1) (by omega))
  --> h : Rep (0 * Numerics.dm + 0 * Numerics.dq + 1) Numerics.den DD
  refine Rep.guard (p := Numerics.t8 c) ?_; unfold Numerics.t8 poly8; /-> ⊢ Rep (0 * Numerics.dm + 0 * Numerics.dq + 1) (fun i j k => Numerics.den i j k) DD -/ exact h
def poly9 (c : ℕ) : P3 := (MvPolynomial.pderiv 0 (poly3 c))
lemma rep9 (c : ℕ) : Rep (0 * Numerics.dm + 1 * Numerics.dq + 0) (Numerics.u9 c) (poly9 c) := by
  have h := (Rep.d0 (N := (0 * Numerics.dm + 1 * Numerics.dq + 0)) (rep3 c))
  --> h : Rep (0 * Numerics.dm + 1 * Numerics.dq + 0) (fun i j k => ↑(i + 1) * Numerics.u3 c (i + 1) j k) ((MvPolynomial.pderiv 0) (poly3 c))
  refine Rep.guard (p := Numerics.t9 c) ?_; unfold Numerics.t9 poly9; /-> ⊢ Rep … (fun i j k => ↑(i + 1) * Numerics.u3 c (i + 1) j k) ((MvPolynomial.pderiv 0) (poly3 c)) -/ exact h
def poly10 (c : ℕ) : P3 := ((poly8 c) * (poly9 c))
lemma rep10 (c : ℕ) : Rep (0 * Numerics.dm + 1 * Numerics.dq + 1) (Numerics.u10 c) (poly10 c) := by
  have h := ((rep8 c).mul (K := (0 * Numerics.dm + 1 * Numerics.dq + 1)) (rep9 c) (by omega))
  refine Rep.guard (p := Numerics.t10 c) ?_; unfold Numerics.t10 poly10; /-> ⊢ Rep … (fun i j k => if i + j + k ≤ 0 * Numerics.dm + 1 * Numerics.dq + 1 then ∑ p ∈ Finset.range (min i (0 * Numerics.dm + 0 * Numerics.dq + 1) + 1), ∑ q ∈ Finset.range (min j (0 * Numerics.dm + 0 * Numerics.dq + 1) + 1), ∑ r ∈ Finset.range (min k (0 * Numerics.dm + 0 * Numerics.dq + 1) + 1), Numerics.u8 c p q r * Numerics.u9 c (i - p) (j - q) (k - r) else 0) (poly8 c * poly9 c) -/ exact h
def poly11 (c : ℕ) : P3 := (MvPolynomial.pderiv 0 (DD))
lemma rep11 (c : ℕ) : Rep (0 * Numerics.dm + 0 * Numerics.dq + 0) (Numerics.u11 c) (poly11 c) := …  -- left out, as it's much like another proof
def poly12 (c : ℕ) : P3 := ((poly11 c) * (poly3 c))
lemma rep12 (c : ℕ) : Rep (0 * Numerics.dm + 1 * Numerics.dq + 1) (Numerics.u12 c) (poly12 c) := …  -- left out, as it's much like another proof
def poly13 (c : ℕ) : P3 := ((poly10 c) - ((((Numerics.dq + 4 : ℕ) : ℝ) : ℝ) • (poly12 c)))
lemma rep13 (c : ℕ) : Rep (0 * Numerics.dm + 1 * Numerics.dq + 1) (Numerics.u13 c) (poly13 c) := by
  have h := ((rep10 c).sub ((rep12 c).smul (((Numerics.dq + 4 : ℕ) : ℝ) : ℝ)))
  --> h : Rep (0 * Numerics.dm + 1 * Numerics.dq + 1) (fun i j k => Numerics.u10 c i j k - ↑(Numerics.dq + 4) * Numerics.u12 c i j k) (poly10 c - ↑(Numerics.dq + 4) • poly12 c)
  refine Rep.guard (p := Numerics.t13 c) ?_; unfold Numerics.t13 poly13; /-> ⊢ Rep … (fun i j k => Numerics.u10 c i j k - ↑(Numerics.dq + 4) * Numerics.u12 c i j k) (poly10 c - ↑(Numerics.dq + 4) • poly12 c) -/ exact h

-- Left out here: 24 repetitive declarations (poly14, rep14, poly15, …, rep25).
def poly26 (c : ℕ) : P3 := ((((((((((((((mo (1) 2 1 0) + (mo (1) 2 0 1)) + (mo ((Numerics.ee)*(Numerics.kap)) 2 0 0)) + (mo (2) 1 2 0)) + (mo (4) 1 1 1)) + (mo (2*(Numerics.ee)*(Numerics.kap) - 4*(Numerics.ee)) 1 1 0)) + (mo (2) 1 0 2)) + (mo (2*(Numerics.ee)*(Numerics.kap) - 4*(Numerics.ee)) 1 0 1)) + (mo (1) 0 3 0)) + (mo (3) 0 2 1)) + (mo ((Numerics.ee)*(Numerics.kap) - 4*(Numerics.ee)) 0 2 0)) + (mo (2) 0 1 2)) + (mo (2*(Numerics.ee)*(Numerics.kap) - 8*(Numerics.ee)) 0 1 1)) + (mo (-4*(Numerics.ee)) 0 0 2))
lemma rep26 (c : ℕ) : Rep (0 * Numerics.dm + 0 * Numerics.dq + 3) (Numerics.u26 c) (poly26 c) := by
  have h := ((((((((((((((Rep.mo (N := (0 * Numerics.dm + 0 * Numerics.dq + 3)) (1) 2 1 0 (by omega)).add (Rep.mo (N := (0 * Numerics.dm + 0 * Numerics.dq + 3)) (1) 2 0 1 (by omega))).add (Rep.mo (N := (0 * Numerics.dm + 0 * Numerics.dq + 3)) ((Numerics.ee)*(Numerics.kap)) 2 0 0 (by omega))).add (Rep.mo (N := (0 * Numerics.dm + 0 * Numerics.dq + 3)) (2) 1 2 0 (by omega))).add (Rep.mo (N := (0 * Numerics.dm + 0 * Numerics.dq + 3)) (4) 1 1 1 (by omega))).add (Rep.mo (N := (0 * Numerics.dm + 0 * Numerics.dq + 3)) (2*(Numerics.ee)*(Numerics.kap) - 4*(Numerics.ee)) 1 1 0 (by omega))).add (Rep.mo (N := (0 * Numerics.dm + 0 * Numerics.dq + 3)) (2) 1 0 2 (by omega))).add (Rep.mo (N := (0 * Numerics.dm + 0 * Numerics.dq + 3)) (2*(Numerics.ee)*(Numerics.kap) - 4*(Numerics.ee)) 1 0 1 (by omega))).add (Rep.mo (N := (0 * Numerics.dm + 0 * Numerics.dq + 3)) (1) 0 3 0 (by omega))).add (Rep.mo (N := (0 * Numerics.dm + 0 * Numerics.dq + 3)) (3) 0 2 1 (by omega))).add (Rep.mo (N := (0 * Numerics.dm + 0 * Numerics.dq + 3)) ((Numerics.ee)*(Numerics.kap) - 4*(Numerics.ee)) 0 2 0 (by omega))).add (Rep.mo (N := (0 * Numerics.dm + 0 * Numerics.dq + 3)) (2) 0 1 2 (by omega))).add (Rep.mo (N := (0 * Numerics.dm + 0 * Numerics.dq + 3)) (2*(Numerics.ee)*(Numerics.kap) - 8*(Numerics.ee)) 0 1 1 (by omega))).add (Rep.mo (N := (0 * Numerics.dm + 0 * Numerics.dq + 3)) (-4*(Numerics.ee)) 0 0 2 (by omega)))
  refine Rep.guard (p := Numerics.t26 c) ?_; unfold Numerics.t26 poly26; exact h
def poly27 (c : ℕ) : P3 := ((poly25 c) * (poly26 c))
lemma rep27 (c : ℕ) : Rep (2 * Numerics.dm + 0 * Numerics.dq + 7) (Numerics.u27 c) (poly27 c) := …  -- left out, as it's much like another proof
def poly28 (c : ℕ) : P3 := (((((mo ((2 * (1 - Numerics.gmu c)) + 4*((1 + Numerics.gmu c) / 2)) 2 1 0) + (mo ((2 * (1 - Numerics.gmu c)) + 4*((1 + Numerics.gmu c) / 2)) 2 0 1)) + (mo (8*((1 + Numerics.gmu c) / 2)) 1 2 0)) + (mo (16*((1 + Numerics.gmu c) / 2)) 1 1 1)) + (mo (2*(2 * (1 - Numerics.gmu c)) + 8*((1 + Numerics.gmu c) / 2)) 1 0 2))
lemma rep28 (c : ℕ) : Rep (0 * Numerics.dm + 0 * Numerics.dq + 3) (Numerics.u28 c) (poly28 c) := by
  have h := (((((Rep.mo (N := (0 * Numerics.dm + 0 * Numerics.dq + 3)) ((2 * (1 - Numerics.gmu c)) + 4*((1 + Numerics.gmu c) / 2)) 2 1 0 (by omega)).add (Rep.mo (N := (0 * Numerics.dm + 0 * Numerics.dq + 3)) ((2 * (1 - Numerics.gmu c)) + 4*((1 + Numerics.gmu c) / 2)) 2 0 1 (by omega))).add (Rep.mo (N := (0 * Numerics.dm + 0 * Numerics.dq + 3)) (8*((1 + Numerics.gmu c) / 2)) 1 2 0 (by omega))).add (Rep.mo (N := (0 * Numerics.dm + 0 * Numerics.dq + 3)) (16*((1 + Numerics.gmu c) / 2)) 1 1 1 (by omega))).add (Rep.mo (N := (0 * Numerics.dm + 0 * Numerics.dq + 3)) (2*(2 * (1 - Numerics.gmu c)) + 8*((1 + Numerics.gmu c) / 2)) 1 0 2 (by omega)))
  refine Rep.guard (p := Numerics.t28 c) ?_; unfold Numerics.t28 poly28; exact h
def poly29 (c : ℕ) : P3 := (MvPolynomial.pderiv 0 (poly0 c))
lemma rep29 (c : ℕ) : Rep (1 * Numerics.dm + 0 * Numerics.dq + 1) (Numerics.u29 c) (poly29 c) := …  -- left out, as it's much like another proof
def poly30 (c : ℕ) : P3 := ((poly8 c) * (poly29 c))
lemma rep30 (c : ℕ) : Rep (1 * Numerics.dm + 0 * Numerics.dq + 2) (Numerics.u30 c) (poly30 c) := …  -- left out, as it's much like another proof
def poly31 (c : ℕ) : P3 := ((poly11 c) * (poly0 c))
lemma rep31 (c : ℕ) : Rep (1 * Numerics.dm + 0 * Numerics.dq + 2) (Numerics.u31 c) (poly31 c) := …  -- left out, as it's much like another proof
def poly32 (c : ℕ) : P3 := ((poly30 c) - ((((Numerics.dm + 1 : ℕ) : ℝ) : ℝ) • (poly31 c)))
lemma rep32 (c : ℕ) : Rep (1 * Numerics.dm + 0 * Numerics.dq + 2) (Numerics.u32 c) (poly32 c) := …  -- left out, as it's much like another proof
def poly33 (c : ℕ) : P3 := ((poly28 c) * (poly32 c))
lemma rep33 (c : ℕ) : Rep (1 * Numerics.dm + 0 * Numerics.dq + 5) (Numerics.u33 c) (poly33 c) := …  -- left out, as it's much like another proof
def poly34 (c : ℕ) : P3 := ((mo (-(2 * (1 - Numerics.gmu c))) 2 1 0) + (mo (-(2 * (1 - Numerics.gmu c))) 1 2 0))
lemma rep34 (c : ℕ) : Rep (0 * Numerics.dm + 0 * Numerics.dq + 3) (Numerics.u34 c) (poly34 c) := by
  have h := ((Rep.mo (N := (0 * Numerics.dm + 0 * Numerics.dq + 3)) (-(2 * (1 - Numerics.gmu c))) 2 1 0 (by omega)).add (Rep.mo (N := (0 * Numerics.dm + 0 * Numerics.dq + 3)) (-(2 * (1 - Numerics.gmu c))) 1 2 0 (by omega)))
  --> h : Rep (0 * Numerics.dm + 0 * Numerics.dq + 3) (fun i j k => (if (2 = i ∧ 1 = j) ∧ 0 = k then -(2 * (1 - Numerics.gmu c)) else 0) + if (1 = i ∧ 2 = j) ∧ 0 = k then -(2 * (1 - Numerics.gmu c)) else 0) (mo (-(2 * (1 - Numerics.gmu c))) 2 1 0 + mo (-(2 * (1 - Numerics.gmu c))) 1 2 0)
  refine Rep.guard (p := Numerics.t34 c) ?_; unfold Numerics.t34 poly34; /-> ⊢ Rep … (fun i j k => (if (2 = i ∧ 1 = j) ∧ 0 = k then -(2 * (1 - Numerics.gmu c)) else 0) + if (1 = i ∧ 2 = j) ∧ 0 = k then -(2 * (1 - Numerics.gmu c)) else 0) (mo (-(2 * (1 - Numerics.gmu c))) 2 1 0 + mo (-(2 * (1 - Numerics.gmu c))) 1 2 0) -/ exact h
def poly35 (c : ℕ) : P3 := (MvPolynomial.pderiv 1 (poly0 c))
lemma rep35 (c : ℕ) : Rep (1 * Numerics.dm + 0 * Numerics.dq + 1) (Numerics.u35 c) (poly35 c) := …  -- left out, as it's much like another proof
def poly36 (c : ℕ) : P3 := ((poly8 c) * (poly35 c))
lemma rep36 (c : ℕ) : Rep (1 * Numerics.dm + 0 * Numerics.dq + 2) (Numerics.u36 c) (poly36 c) := …  -- left out, as it's much like another proof
def poly37 (c : ℕ) : P3 := ((poly16 c) * (poly0 c))
lemma rep37 (c : ℕ) : Rep (1 * Numerics.dm + 0 * Numerics.dq + 2) (Numerics.u37 c) (poly37 c) := …  -- left out, as it's much like another proof
def poly38 (c : ℕ) : P3 := ((poly36 c) - ((((Numerics.dm + 1 : ℕ) : ℝ) : ℝ) • (poly37 c)))
lemma rep38 (c : ℕ) : Rep (1 * Numerics.dm + 0 * Numerics.dq + 2) (Numerics.u38 c) (poly38 c) := …  -- left out, as it's much like another proof
def poly39 (c : ℕ) : P3 := ((poly34 c) * (poly38 c))
lemma rep39 (c : ℕ) : Rep (1 * Numerics.dm + 0 * Numerics.dq + 5) (Numerics.u39 c) (poly39 c) := …  -- left out, as it's much like another proof
def poly40 (c : ℕ) : P3 := (((mo (-(2 * (1 - Numerics.gmu c))) 2 0 1) + (mo (-2*(2 * (1 - Numerics.gmu c))) 1 1 1)) + (mo (-2*(2 * (1 - Numerics.gmu c))) 1 0 2))

-- Left out here: 21 repetitive declarations (rep40, poly41, rep41, …, rep50).
def poly51 (c : ℕ) : P3 := ((((((mo (2*(2 * (1 - Numerics.gmu c))) 2 1 0) + (mo (4*(2 * (1 - Numerics.gmu c))) 1 2 0)) + (mo (4*(2 * (1 - Numerics.gmu c))) 1 1 1)) + (mo ((2 * (1 - Numerics.gmu c)) + 4*((1 + Numerics.gmu c) / 2)) 0 3 0)) + (mo (3*(2 * (1 - Numerics.gmu c)) + 12*((1 + Numerics.gmu c) / 2)) 0 2 1)) + (mo (2*(2 * (1 - Numerics.gmu c)) + 8*((1 + Numerics.gmu c) / 2)) 0 1 2))
lemma rep51 (c : ℕ) : Rep (0 * Numerics.dm + 0 * Numerics.dq + 3) (Numerics.u51 c) (poly51 c) := …  -- left out, as it's much like another proof
def poly52 (c : ℕ) : P3 := (MvPolynomial.pderiv 1 (poly1 c))
lemma rep52 (c : ℕ) : Rep (1 * Numerics.dm + 0 * Numerics.dq + 1) (Numerics.u52 c) (poly52 c) := …  -- left out, as it's much like another proof
def poly53 (c : ℕ) : P3 := ((poly8 c) * (poly52 c))
lemma rep53 (c : ℕ) : Rep (1 * Numerics.dm + 0 * Numerics.dq + 2) (Numerics.u53 c) (poly53 c) := …  -- left out, as it's much like another proof
def poly54 (c : ℕ) : P3 := ((poly16 c) * (poly1 c))
lemma rep54 (c : ℕ) : Rep (1 * Numerics.dm + 0 * Numerics.dq + 2) (Numerics.u54 c) (poly54 c) := …  -- left out, as it's much like another proof
def poly55 (c : ℕ) : P3 := ((poly53 c) - ((((Numerics.dm + 1 : ℕ) : ℝ) : ℝ) • (poly54 c)))
lemma rep55 (c : ℕ) : Rep (1 * Numerics.dm + 0 * Numerics.dq + 2) (Numerics.u55 c) (poly55 c) := …  -- left out, as it's much like another proof
def poly56 (c : ℕ) : P3 := ((poly51 c) * (poly55 c))
lemma rep56 (c : ℕ) : Rep (1 * Numerics.dm + 0 * Numerics.dq + 5) (Numerics.u56 c) (poly56 c) := …  -- left out, as it's much like another proof
def poly57 (c : ℕ) : P3 := ((((((mo (-(2 * (1 - Numerics.gmu c))) 2 1 0) + (mo (-2*(2 * (1 - Numerics.gmu c))) 1 2 0)) + (mo (-2*(2 * (1 - Numerics.gmu c))) 1 1 1)) + (mo (-4*((1 + Numerics.gmu c) / 2)) 0 3 0)) + (mo (-12*((1 + Numerics.gmu c) / 2)) 0 2 1)) + (mo (-8*((1 + Numerics.gmu c) / 2)) 0 1 2))

-- Left out here: 31 repetitive declarations (rep57, poly58, rep58, …, rep72).
def poly73 (c : ℕ) : P3 := ((((((((mo ((2 * (1 - Numerics.gmu c))) 2 1 0) + (mo ((2 * (1 - Numerics.gmu c))) 2 0 1)) + (mo (2*(2 * (1 - Numerics.gmu c))) 1 2 0)) + (mo (4*(2 * (1 - Numerics.gmu c))) 1 1 1)) + (mo (2*(2 * (1 - Numerics.gmu c))) 1 0 2)) + (mo (4*((1 + Numerics.gmu c) / 2)) 0 3 0)) + (mo (12*((1 + Numerics.gmu c) / 2)) 0 2 1)) + (mo (8*((1 + Numerics.gmu c) / 2)) 0 1 2))
lemma rep73 (c : ℕ) : Rep (0 * Numerics.dm + 0 * Numerics.dq + 3) (Numerics.u73 c) (poly73 c) := …  -- left out, as it's much like another proof
def poly74 (c : ℕ) : P3 := (MvPolynomial.pderiv 2 (poly2 c))
lemma rep74 (c : ℕ) : Rep (1 * Numerics.dm + 0 * Numerics.dq + 1) (Numerics.u74 c) (poly74 c) := …  -- left out, as it's much like another proof
def poly75 (c : ℕ) : P3 := ((poly8 c) * (poly74 c))
lemma rep75 (c : ℕ) : Rep (1 * Numerics.dm + 0 * Numerics.dq + 2) (Numerics.u75 c) (poly75 c) := …  -- left out, as it's much like another proof
def poly76 (c : ℕ) : P3 := ((poly21 c) * (poly2 c))
lemma rep76 (c : ℕ) : Rep (1 * Numerics.dm + 0 * Numerics.dq + 2) (Numerics.u76 c) (poly76 c) := …  -- left out, as it's much like another proof
def poly77 (c : ℕ) : P3 := ((poly75 c) - ((((Numerics.dm + 1 : ℕ) : ℝ) : ℝ) • (poly76 c)))
lemma rep77 (c : ℕ) : Rep (1 * Numerics.dm + 0 * Numerics.dq + 2) (Numerics.u77 c) (poly77 c) := …  -- left out, as it's much like another proof
def poly78 (c : ℕ) : P3 := ((poly73 c) * (poly77 c))
lemma rep78 (c : ℕ) : Rep (1 * Numerics.dm + 0 * Numerics.dq + 5) (Numerics.u78 c) (poly78 c) := …  -- left out, as it's much like another proof
def poly79 (c : ℕ) : P3 := ((((((mo (-(2 * (1 - Numerics.gmu c))*(Numerics.ee)) 2 0 0) + (mo (-(2 * (1 - Numerics.gmu c))*(Numerics.ee) + 4*((1 + Numerics.gmu c) / 2)*(Numerics.ee)) 1 1 0)) + (mo (-(2 * (1 - Numerics.gmu c))*(Numerics.ee) + 4*((1 + Numerics.gmu c) / 2)*(Numerics.ee)) 1 0 1)) + (mo (4*((1 + Numerics.gmu c) / 2)*(Numerics.ee)) 0 2 0)) + (mo (8*((1 + Numerics.gmu c) / 2)*(Numerics.ee)) 0 1 1)) + (mo ((2 * (1 - Numerics.gmu c))*(Numerics.ee) + 4*((1 + Numerics.gmu c) / 2)*(Numerics.ee)) 0 0 2))
lemma rep79 (c : ℕ) : Rep (0 * Numerics.dm + 0 * Numerics.dq + 2) (Numerics.u79 c) (poly79 c) := …  -- left out, as it's much like another proof
def poly80 (c : ℕ) : P3 := ((poly79 c) * (poly0 c))
lemma rep80 (c : ℕ) : Rep (1 * Numerics.dm + 0 * Numerics.dq + 4) (Numerics.u80 c) (poly80 c) := …  -- left out, as it's much like another proof
def poly81 (c : ℕ) : P3 := ((((((mo ((2 * (1 - Numerics.gmu c))*(Numerics.ee)) 2 0 0) + (mo (2*(2 * (1 - Numerics.gmu c))*(Numerics.ee)) 1 1 0)) + (mo (2*(2 * (1 - Numerics.gmu c))*(Numerics.ee)) 1 0 1)) + (mo ((2 * (1 - Numerics.gmu c))*(Numerics.ee)) 0 2 0)) + (mo (3*(2 * (1 - Numerics.gmu c))*(Numerics.ee) + 4*((1 + Numerics.gmu c) / 2)*(Numerics.ee)) 0 1 1)) + (mo ((2 * (1 - Numerics.gmu c))*(Numerics.ee) + 4*((1 + Numerics.gmu c) / 2)*(Numerics.ee)) 0 0 2))
lemma rep81 (c : ℕ) : Rep (0 * Numerics.dm + 0 * Numerics.dq + 2) (Numerics.u81 c) (poly81 c) := …  -- left out, as it's much like another proof
def poly82 (c : ℕ) : P3 := ((poly81 c) * (poly1 c))
lemma rep82 (c : ℕ) : Rep (1 * Numerics.dm + 0 * Numerics.dq + 4) (Numerics.u82 c) (poly82 c) := …  -- left out, as it's much like another proof
def poly83 (c : ℕ) : P3 := ((mo (-(2 * (1 - Numerics.gmu c))*(Numerics.ee) - 4*((1 + Numerics.gmu c) / 2)*(Numerics.ee)) 0 1 1) + (mo (-(2 * (1 - Numerics.gmu c))*(Numerics.ee) - 4*((1 + Numerics.gmu c) / 2)*(Numerics.ee)) 0 0 2))
lemma rep83 (c : ℕ) : Rep (0 * Numerics.dm + 0 * Numerics.dq + 2) (Numerics.u83 c) (poly83 c) := …  -- left out, as it's much like another proof
def poly84 (c : ℕ) : P3 := ((poly83 c) * (poly2 c))
lemma rep84 (c : ℕ) : Rep (1 * Numerics.dm + 0 * Numerics.dq + 4) (Numerics.u84 c) (poly84 c) := …  -- left out, as it's much like another proof
def poly85 (c : ℕ) : P3 := (((poly80 c) + (poly82 c)) + (poly84 c))
lemma rep85 (c : ℕ) : Rep (1 * Numerics.dm + 0 * Numerics.dq + 4) (Numerics.u85 c) (poly85 c) := by
  have h := (((rep80 c).add (rep82 c)).add (rep84 c))
  --> h : Rep (1 * Numerics.dm + 0 * Numerics.dq + 4) (fun i j k => Numerics.u80 c i j k + Numerics.u82 c i j k + Numerics.u84 c i j k) (poly80 c + poly82 c + poly84 c)
  refine Rep.guard (p := Numerics.t85 c) ?_; unfold Numerics.t85 poly85; /-> ⊢ Rep … (fun i j k => Numerics.u80 c i j k + Numerics.u82 c i j k + Numerics.u84 c i j k) (poly80 c + poly82 c + poly84 c) -/ exact h
def poly86 (c : ℕ) : P3 := ((poly8 c) * (poly85 c))
lemma rep86 (c : ℕ) : Rep (1 * Numerics.dm + 0 * Numerics.dq + 5) (Numerics.u86 c) (poly86 c) := …  -- left out, as it's much like another proof
def poly87 (c : ℕ) : P3 := ((((((poly33 c) + (poly39 c)) + (poly45 c)) + (((poly50 c) + (poly56 c)) + (poly62 c))) + (((poly67 c) + (poly72 c)) + (poly78 c))) + (poly86 c))
lemma rep87 (c : ℕ) : Rep (1 * Numerics.dm + 0 * Numerics.dq + 5) (Numerics.u87 c) (poly87 c) := by
  have h := ((((((rep33 c).add (rep39 c)).add (rep45 c)).add (((rep50 c).add (rep56 c)).add (rep62 c))).add (((rep67 c).add (rep72 c)).add (rep78 c))).add (rep86 c))
  --> h : Rep (1 * Numerics.dm + 0 * Numerics.dq + 5) (fun i j k => Numerics.u33 c i j k + Numerics.u39 c i j k + Numerics.u45 c i j k + (Numerics.u50 c i j k + Numerics.u56 c i j k + Numerics.u62 c i j k) + (Numerics.u67 c i j k + Numerics.u72 c i j k + Numerics.u78 c i j k) + Numerics.u86 c i j k) (poly33 c + poly39 c + poly45 c + (poly50 c + poly56 c + poly62 c) + (poly67 c + poly72 c + poly78 c) + poly86 c)
  refine Rep.guard (p := Numerics.t87 c) ?_; unfold Numerics.t87 poly87; /-> ⊢ Rep … (fun i j k => Numerics.u33 c i j k + Numerics.u39 c i j k + Numerics.u45 c i j k + (Numerics.u50 c i j k + Numerics.u56 c i j k + Numerics.u62 c i j k) + (Numerics.u67 c i j k + Numerics.u72 c i j k + Numerics.u78 c i j k) + Numerics.u86 c i j k) (poly33 c + poly39 c + poly45 c + (poly50 c + poly56 c + poly62 c) + (poly67 c + poly72 c + poly78 c) + poly86 c) -/ exact h

-- Left out here: 42 repetitive declarations (poly88, rep88, poly89, …, rep108).
def poly109 (c : ℕ) : P3 := ((poly88 c) - (poly108 c))
lemma rep109 (c : ℕ) : Rep (1 * Numerics.dm + 0 * Numerics.dq + 6) (Numerics.u109 c) (poly109 c) := by
  have h := ((rep88 c).sub (rep108 c))
  --> h : Rep (1 * Numerics.dm + 0 * Numerics.dq + 6) (fun i j k => Numerics.u88 c i j k - Numerics.u108 c i j k) (poly88 c - poly108 c)
  refine Rep.guard (p := Numerics.t109 c) ?_; unfold Numerics.t109 poly109; /-> ⊢ Rep … (fun i j k => Numerics.u88 c i j k - Numerics.u108 c i j k) (poly88 c - poly108 c) -/ exact h
def poly110 (c : ℕ) : P3 := ((poly5 c) * (poly109 c))
lemma rep110 (c : ℕ) : Rep (2 * Numerics.dm + 0 * Numerics.dq + 6) (Numerics.u110 c) (poly110 c) := …  -- left out, as it's much like another proof
def poly111 (c : ℕ) : P3 := ((poly0 c) * (poly93 c))
lemma rep111 (c : ℕ) : Rep (2 * Numerics.dm + 0 * Numerics.dq + 7) (Numerics.u111 c) (poly111 c) := …  -- left out, as it's much like another proof
def poly112 (c : ℕ) : P3 := ((poly1 c) * (poly99 c))
lemma rep112 (c : ℕ) : Rep (2 * Numerics.dm + 0 * Numerics.dq + 7) (Numerics.u112 c) (poly112 c) := …  -- left out, as it's much like another proof
def poly113 (c : ℕ) : P3 := ((poly2 c) * (poly105 c))
lemma rep113 (c : ℕ) : Rep (2 * Numerics.dm + 0 * Numerics.dq + 7) (Numerics.u113 c) (poly113 c) := …  -- left out, as it's much like another proof
def poly114 (c : ℕ) : P3 := ((poly4 c) + ((Numerics.s0 : ℝ) • (1 : P3)))
lemma rep114 (c : ℕ) : Rep (0 * Numerics.dm + 0 * Numerics.dq + 1) (Numerics.u114 c) (poly114 c) := by
  have h := ((rep4 c).add (((rep_one.mono (M := 0 * Numerics.dm + 0 * Numerics.dq + 0) (by omega)).smul (Numerics.s0 : ℝ)).mono (M := (0 * Numerics.dm + 0 * Numerics.dq + 1)) (by omega)))
  --> h : Rep (0 * Numerics.dm + 0 * Numerics.dq + 1) (fun i j k => Numerics.u4 c i j k + Numerics.s0 * Numerics.one i j k) (poly4 c + Numerics.s0 • 1)
  refine Rep.guard (p := Numerics.t114 c) ?_; unfold Numerics.t114 poly114; /-> ⊢ Rep … (fun i j k => Numerics.u4 c i j k + Numerics.s0 * Numerics.one i j k) (poly4 c + Numerics.s0 • 1) -/ exact h
def poly115 (c : ℕ) : P3 := ((poly27 c) + ((poly110 c) - (((poly111 c) + (poly112 c)) + (poly113 c))))
lemma rep115 (c : ℕ) : Rep (2 * Numerics.dm + 0 * Numerics.dq + 7) (Numerics.u115 c) (poly115 c) := by
  have h := ((rep27 c).add (((rep110 c).mono (M := (2 * Numerics.dm + 0 * Numerics.dq + 7)) (by omega)).sub (((rep111 c).add (rep112 c)).add (rep113 c))))
  --> h : Rep (2 * Numerics.dm + 0 * Numerics.dq + 7) (fun i j k => Numerics.u27 c i j k + (Numerics.u110 c i j k - (Numerics.u111 c i j k + Numerics.u112 c i j k + Numerics.u113 c i j k))) (poly27 c + (poly110 c - (poly111 c + poly112 c + poly113 c)))
  refine Rep.guard (p := Numerics.t115 c) ?_; unfold Numerics.t115 poly115; /-> ⊢ Rep … (fun i j k => Numerics.u27 c i j k + (Numerics.u110 c i j k - (Numerics.u111 c i j k + Numerics.u112 c i j k + Numerics.u113 c i j k))) (poly27 c + (poly110 c - (poly111 c + poly112 c + poly113 c))) -/ exact h
def poly116 (c : ℕ) : P3 := ((poly114 c) * (poly115 c))
lemma rep116 (c : ℕ) : Rep (2 * Numerics.dm + 0 * Numerics.dq + 8) (Numerics.u116 c) (poly116 c) := …  -- left out, as it's much like another proof
def poly117 (c : ℕ) : P3 := ((poly24 c) * (poly4 c))
lemma rep117 (c : ℕ) : Rep (0 * Numerics.dm + 0 * Numerics.dq + 3) (Numerics.u117 c) (poly117 c) := …  -- left out, as it's much like another proof
def poly118 (c : ℕ) : P3 := (DD ^ (2 * (Numerics.dm + 1) - Numerics.dl))
lemma rep118 (c : ℕ) : Rep (2 * Numerics.dm + 0 * Numerics.dq + 2) (Numerics.u118 c) (poly118 c) := …  -- left out, as it's much like another proof
def poly119 (c : ℕ) : P3 := ((poly117 c) * (poly118 c))
lemma rep119 (c : ℕ) : Rep (2 * Numerics.dm + 0 * Numerics.dq + 5) (Numerics.u119 c) (poly119 c) := …  -- left out, as it's much like another proof
def poly120 (c : ℕ) : P3 := ((poly116 c) - ((4 * Numerics.pa c 5 : ℝ) • (poly119 c)))
lemma rep120 (c : ℕ) : Rep (2 * Numerics.dm + 0 * Numerics.dq + 8) (Numerics.u120 c) (poly120 c) := by
  have h := ((rep116 c).sub (((rep119 c).smul (4 * Numerics.pa c 5 : ℝ)).mono (M := (2 * Numerics.dm + 0 * Numerics.dq + 8)) (by omega)))
  --> h : Rep (2 * Numerics.dm + 0 * Numerics.dq + 8) (fun i j k => Numerics.u116 c i j k - 4 * Numerics.pa c 5 * Numerics.u119 c i j k) (poly116 c - (4 * Numerics.pa c 5) • poly119 c)
  refine Rep.guard (p := Numerics.t120 c) ?_; unfold Numerics.t120 poly120; /-> ⊢ Rep … (fun i j k => Numerics.u116 c i j k - 4 * Numerics.pa c 5 * Numerics.u119 c i j k) (poly116 c - (4 * Numerics.pa c 5) • poly119 c) -/ exact h
def poly121 (c : ℕ) : P3 := ((poly7 c) * (poly120 c))
lemma rep121 (c : ℕ) : Rep (2 * Numerics.dm + 2 * Numerics.dq + 16) (Numerics.u121 c) (poly121 c) := …  -- left out, as it's much like another proof
def poly122 (c : ℕ) : P3 := ((poly114 c) * (poly3 c))
lemma rep122 (c : ℕ) : Rep (0 * Numerics.dm + 1 * Numerics.dq + 2) (Numerics.u122 c) (poly122 c) := …  -- left out, as it's much like another proof
def poly123 (c : ℕ) : P3 := ((poly4 c) * (poly5 c))
lemma rep123 (c : ℕ) : Rep (1 * Numerics.dm + 0 * Numerics.dq + 1) (Numerics.u123 c) (poly123 c) := …  -- left out, as it's much like another proof
def poly124 (c : ℕ) : P3 := (((((mo ((Numerics.pa c 0) + 4*(Numerics.pa c 1)) 2 1 0) + (mo ((Numerics.pa c 0) + 4*(Numerics.pa c 1)) 2 0 1)) + (mo (8*(Numerics.pa c 1)) 1 2 0)) + (mo (16*(Numerics.pa c 1)) 1 1 1)) + (mo (2*(Numerics.pa c 0) + 8*(Numerics.pa c 1)) 1 0 2))
lemma rep124 (c : ℕ) : Rep (0 * Numerics.dm + 0 * Numerics.dq + 3) (Numerics.u124 c) (poly124 c) := by
  have h := (((((Rep.mo (N := (0 * Numerics.dm + 0 * Numerics.dq + 3)) ((Numerics.pa c 0) + 4*(Numerics.pa c 1)) 2 1 0 (by omega)).add (Rep.mo (N := (0 * Numerics.dm + 0 * Numerics.dq + 3)) ((Numerics.pa c 0) + 4*(Numerics.pa c 1)) 2 0 1 (by omega))).add (Rep.mo (N := (0 * Numerics.dm + 0 * Numerics.dq + 3)) (8*(Numerics.pa c 1)) 1 2 0 (by omega))).add (Rep.mo (N := (0 * Numerics.dm + 0 * Numerics.dq + 3)) (16*(Numerics.pa c 1)) 1 1 1 (by omega))).add (Rep.mo (N := (0 * Numerics.dm + 0 * Numerics.dq + 3)) (2*(Numerics.pa c 0) + 8*(Numerics.pa c 1)) 1 0 2 (by omega)))
  refine Rep.guard (p := Numerics.t124 c) ?_; unfold Numerics.t124 poly124; exact h
def poly125 (c : ℕ) : P3 := (MvPolynomial.pderiv 0 (poly13 c))
lemma rep125 (c : ℕ) : Rep (0 * Numerics.dm + 1 * Numerics.dq + 0) (Numerics.u125 c) (poly125 c) := …  -- left out, as it's much like another proof
def poly126 (c : ℕ) : P3 := ((poly8 c) * (poly125 c))
lemma rep126 (c : ℕ) : Rep (0 * Numerics.dm + 1 * Numerics.dq + 1) (Numerics.u126 c) (poly126 c) := …  -- left out, as it's much like another proof
def poly127 (c : ℕ) : P3 := ((poly11 c) * (poly13 c))
lemma rep127 (c : ℕ) : Rep (0 * Numerics.dm + 1 * Numerics.dq + 1) (Numerics.u127 c) (poly127 c) := …  -- left out, as it's much like another proof
def poly128 (c : ℕ) : P3 := ((poly126 c) - ((((Numerics.dq + 4 + 1 : ℕ) : ℝ) : ℝ) • (poly127 c)))
lemma rep128 (c : ℕ) : Rep (0 * Numerics.dm + 1 * Numerics.dq + 1) (Numerics.u128 c) (poly128 c) := …  -- left out, as it's much like another proof
def poly129 (c : ℕ) : P3 := ((poly124 c) * (poly128 c))
lemma rep129 (c : ℕ) : Rep (0 * Numerics.dm + 1 * Numerics.dq + 4) (Numerics.u129 c) (poly129 c) := …  -- left out, as it's much like another proof
def poly130 (c : ℕ) : P3 := ((mo (-(Numerics.pa c 0)) 2 1 0) + (mo (-(Numerics.pa c 0)) 1 2 0))
lemma rep130 (c : ℕ) : Rep (0 * Numerics.dm + 0 * Numerics.dq + 3) (Numerics.u130 c) (poly130 c) := …  -- left out, as it's much like another proof
def poly131 (c : ℕ) : P3 := (MvPolynomial.pderiv 1 (poly13 c))
lemma rep131 (c : ℕ) : Rep (0 * Numerics.dm + 1 * Numerics.dq + 0) (Numerics.u131 c) (poly131 c) := …  -- left out, as it's much like another proof
def poly132 (c : ℕ) : P3 := ((poly8 c) * (poly131 c))
lemma rep132 (c : ℕ) : Rep (0 * Numerics.dm + 1 * Numerics.dq + 1) (Numerics.u132 c) (poly132 c) := …  -- left out, as it's much like another proof
def poly133 (c : ℕ) : P3 := ((poly16 c) * (poly13 c))
lemma rep133 (c : ℕ) : Rep (0 * Numerics.dm + 1 * Numerics.dq + 1) (Numerics.u133 c) (poly133 c) := …  -- left out, as it's much like another proof
def poly134 (c : ℕ) : P3 := ((poly132 c) - ((((Numerics.dq + 4 + 1 : ℕ) : ℝ) : ℝ) • (poly133 c)))
lemma rep134 (c : ℕ) : Rep (0 * Numerics.dm + 1 * Numerics.dq + 1) (Numerics.u134 c) (poly134 c) := …  -- left out, as it's much like another proof
def poly135 (c : ℕ) : P3 := ((poly130 c) * (poly134 c))
lemma rep135 (c : ℕ) : Rep (0 * Numerics.dm + 1 * Numerics.dq + 4) (Numerics.u135 c) (poly135 c) := …  -- left out, as it's much like another proof
def poly136 (c : ℕ) : P3 := (((mo (-(Numerics.pa c 0)) 2 0 1) + (mo (-2*(Numerics.pa c 0)) 1 1 1)) + (mo (-2*(Numerics.pa c 0)) 1 0 2))
lemma rep136 (c : ℕ) : Rep (0 * Numerics.dm + 0 * Numerics.dq + 3) (Numerics.u136 c) (poly136 c) := by
  have h := (((Rep.mo (N := (0 * Numerics.dm + 0 * Numerics.dq + 3)) (-(Numerics.pa c 0)) 2 0 1 (by omega)).add (Rep.mo (N := (0 * Numerics.dm + 0 * Numerics.dq + 3)) (-2*(Numerics.pa c 0)) 1 1 1 (by omega))).add (Rep.mo (N := (0 * Numerics.dm + 0 * Numerics.dq + 3)) (-2*(Numerics.pa c 0)) 1 0 2 (by omega)))
  --> h : Rep (0 * Numerics.dm + 0 * Numerics.dq + 3) (fun i j k => ((if (2 = i ∧ 0 = j) ∧ 1 = k then -Numerics.pa c 0 else 0) + if (1 = i ∧ 1 = j) ∧ 1 = k then -2 * Numerics.pa c 0 else 0) + if (1 = i ∧ 0 = j) ∧ 2 = k then -2 * Numerics.pa c 0 else 0) (mo (-Numerics.pa c 0) 2 0 1 + mo (-2 * Numerics.pa c 0) 1 1 1 + mo (-2 * Numerics.pa c 0) 1 0 2)
  refine Rep.guard (p := Numerics.t136 c) ?_; unfold Numerics.t136 poly136; /-> ⊢ Rep … (fun i j k => ((if (2 = i ∧ 0 = j) ∧ 1 = k then -Numerics.pa c 0 else 0) + if (1 = i ∧ 1 = j) ∧ 1 = k then -2 * Numerics.pa c 0 else 0) + if (1 = i ∧ 0 = j) ∧ 2 = k then -2 * Numerics.pa c 0 else 0) (mo (-Numerics.pa c 0) 2 0 1 + mo (-2 * Numerics.pa c 0) 1 1 1 + mo (-2 * Numerics.pa c 0) 1 0 2) -/ exact h

-- Left out here: 20 repetitive declarations (poly137, rep137, poly138, …, rep146).
def poly147 (c : ℕ) : P3 := ((((((mo (2*(Numerics.pa c 0)) 2 1 0) + (mo (4*(Numerics.pa c 0)) 1 2 0)) + (mo (4*(Numerics.pa c 0)) 1 1 1)) + (mo ((Numerics.pa c 0) + 4*(Numerics.pa c 1)) 0 3 0)) + (mo (3*(Numerics.pa c 0) + 12*(Numerics.pa c 1)) 0 2 1)) + (mo (2*(Numerics.pa c 0) + 8*(Numerics.pa c 1)) 0 1 2))

-- Left out here: 43 repetitive declarations (rep147, poly148, rep148, …, rep168).
def poly169 (c : ℕ) : P3 := ((((((((mo ((Numerics.pa c 0)) 2 1 0) + (mo ((Numerics.pa c 0)) 2 0 1)) + (mo (2*(Numerics.pa c 0)) 1 2 0)) + (mo (4*(Numerics.pa c 0)) 1 1 1)) + (mo (2*(Numerics.pa c 0)) 1 0 2)) + (mo (4*(Numerics.pa c 1)) 0 3 0)) + (mo (12*(Numerics.pa c 1)) 0 2 1)) + (mo (8*(Numerics.pa c 1)) 0 1 2))
lemma rep169 (c : ℕ) : Rep (0 * Numerics.dm + 0 * Numerics.dq + 3) (Numerics.u169 c) (poly169 c) := …  -- left out, as it's much like another proof
def poly170 (c : ℕ) : P3 := (MvPolynomial.pderiv 2 (poly23 c))
lemma rep170 (c : ℕ) : Rep (0 * Numerics.dm + 1 * Numerics.dq + 0) (Numerics.u170 c) (poly170 c) := …  -- left out, as it's much like another proof
def poly171 (c : ℕ) : P3 := ((poly8 c) * (poly170 c))
lemma rep171 (c : ℕ) : Rep (0 * Numerics.dm + 1 * Numerics.dq + 1) (Numerics.u171 c) (poly171 c) := …  -- left out, as it's much like another proof
def poly172 (c : ℕ) : P3 := ((poly21 c) * (poly23 c))
lemma rep172 (c : ℕ) : Rep (0 * Numerics.dm + 1 * Numerics.dq + 1) (Numerics.u172 c) (poly172 c) := …  -- left out, as it's much like another proof
def poly173 (c : ℕ) : P3 := ((poly171 c) - ((((Numerics.dq + 4 + 1 : ℕ) : ℝ) : ℝ) • (poly172 c)))
lemma rep173 (c : ℕ) : Rep (0 * Numerics.dm + 1 * Numerics.dq + 1) (Numerics.u173 c) (poly173 c) := …  -- left out, as it's much like another proof
def poly174 (c : ℕ) : P3 := ((poly169 c) * (poly173 c))
lemma rep174 (c : ℕ) : Rep (0 * Numerics.dm + 1 * Numerics.dq + 4) (Numerics.u174 c) (poly174 c) := …  -- left out, as it's much like another proof
def poly175 (c : ℕ) : P3 := ((((((mo (-(Numerics.pa c 0)*(Numerics.ee)) 2 0 0) + (mo (-(Numerics.pa c 0)*(Numerics.ee) + 4*(Numerics.pa c 1)*(Numerics.ee)) 1 1 0)) + (mo (-(Numerics.pa c 0)*(Numerics.ee) + 4*(Numerics.pa c 1)*(Numerics.ee)) 1 0 1)) + (mo (4*(Numerics.pa c 1)*(Numerics.ee)) 0 2 0)) + (mo (8*(Numerics.pa c 1)*(Numerics.ee)) 0 1 1)) + (mo ((Numerics.pa c 0)*(Numerics.ee) + 4*(Numerics.pa c 1)*(Numerics.ee)) 0 0 2))
lemma rep175 (c : ℕ) : Rep (0 * Numerics.dm + 0 * Numerics.dq + 2) (Numerics.u175 c) (poly175 c) := by
  have h := ((((((Rep.mo (N := (0 * Numerics.dm + 0 * Numerics.dq + 2)) (-(Numerics.pa c 0)*(Numerics.ee)) 2 0 0 (by omega)).add (Rep.mo (N := (0 * Numerics.dm + 0 * Numerics.dq + 2)) (-(Numerics.pa c 0)*(Numerics.ee) + 4*(Numerics.pa c 1)*(Numerics.ee)) 1 1 0 (by omega))).add (Rep.mo (N := (0 * Numerics.dm + 0 * Numerics.dq + 2)) (-(Numerics.pa c 0)*(Numerics.ee) + 4*(Numerics.pa c 1)*(Numerics.ee)) 1 0 1 (by omega))).add (Rep.mo (N := (0 * Numerics.dm + 0 * Numerics.dq + 2)) (4*(Numerics.pa c 1)*(Numerics.ee)) 0 2 0 (by omega))).add (Rep.mo (N := (0 * Numerics.dm + 0 * Numerics.dq + 2)) (8*(Numerics.pa c 1)*(Numerics.ee)) 0 1 1 (by omega))).add (Rep.mo (N := (0 * Numerics.dm + 0 * Numerics.dq + 2)) ((Numerics.pa c 0)*(Numerics.ee) + 4*(Numerics.pa c 1)*(Numerics.ee)) 0 0 2 (by omega)))
  refine Rep.guard (p := Numerics.t175 c) ?_; unfold Numerics.t175 poly175; exact h
def poly176 (c : ℕ) : P3 := ((poly175 c) * (poly13 c))
lemma rep176 (c : ℕ) : Rep (0 * Numerics.dm + 1 * Numerics.dq + 3) (Numerics.u176 c) (poly176 c) := …  -- left out, as it's much like another proof
def poly177 (c : ℕ) : P3 := ((((((mo ((Numerics.pa c 0)*(Numerics.ee)) 2 0 0) + (mo (2*(Numerics.pa c 0)*(Numerics.ee)) 1 1 0)) + (mo (2*(Numerics.pa c 0)*(Numerics.ee)) 1 0 1)) + (mo ((Numerics.pa c 0)*(Numerics.ee)) 0 2 0)) + (mo (3*(Numerics.pa c 0)*(Numerics.ee) + 4*(Numerics.pa c 1)*(Numerics.ee)) 0 1 1)) + (mo ((Numerics.pa c 0)*(Numerics.ee) + 4*(Numerics.pa c 1)*(Numerics.ee)) 0 0 2))
lemma rep177 (c : ℕ) : Rep (0 * Numerics.dm + 0 * Numerics.dq + 2) (Numerics.u177 c) (poly177 c) := …  -- left out, as it's much like another proof
def poly178 (c : ℕ) : P3 := ((poly177 c) * (poly18 c))
lemma rep178 (c : ℕ) : Rep (0 * Numerics.dm + 1 * Numerics.dq + 3) (Numerics.u178 c) (poly178 c) := …  -- left out, as it's much like another proof
def poly179 (c : ℕ) : P3 := ((mo (-(Numerics.pa c 0)*(Numerics.ee) - 4*(Numerics.pa c 1)*(Numerics.ee)) 0 1 1) + (mo (-(Numerics.pa c 0)*(Numerics.ee) - 4*(Numerics.pa c 1)*(Numerics.ee)) 0 0 2))

-- Left out here: 41 repetitive declarations (rep179, poly180, rep180, …, rep199).
def poly200 (c : ℕ) : P3 := ((poly184 c) - ((2 : ℝ) • (((poly189 c) + (poly194 c)) + (poly199 c))))
lemma rep200 (c : ℕ) : Rep (1 * Numerics.dm + 1 * Numerics.dq + 6) (Numerics.u200 c) (poly200 c) := by
  have h := (((rep184 c).mono (M := (1 * Numerics.dm + 1 * Numerics.dq + 6)) (by omega)).sub ((((rep189 c).add (rep194 c)).add (rep199 c)).smul (2 : ℝ)))
  --> h : Rep (1 * Numerics.dm + 1 * Numerics.dq + 6) (fun i j k => Numerics.u184 c i j k - 2 * (Numerics.u189 c i j k + Numerics.u194 c i j k + Numerics.u199 c i j k)) (poly184 c - 2 • (poly189 c + poly194 c + poly199 c))
  refine Rep.guard (p := Numerics.t200 c) ?_; unfold Numerics.t200 poly200; /-> ⊢ Rep … (fun i j k => Numerics.u184 c i j k - 2 * (Numerics.u189 c i j k + Numerics.u194 c i j k + Numerics.u199 c i j k)) (poly184 c - 2 • (poly189 c + poly194 c + poly199 c)) -/ exact h
def poly201 (c : ℕ) : P3 := ((poly123 c) * (poly200 c))
lemma rep201 (c : ℕ) : Rep (2 * Numerics.dm + 1 * Numerics.dq + 7) (Numerics.u201 c) (poly201 c) := …  -- left out, as it's much like another proof
def poly202 (c : ℕ) : P3 := ((((((((mo (1) 2 1 0) + (mo (1) 2 0 1)) + (mo (2) 1 2 0)) + (mo (4) 1 1 1)) + (mo (2) 1 0 2)) + (mo (1) 0 3 0)) + (mo (3) 0 2 1)) + (mo (2) 0 1 2))
lemma rep202 (c : ℕ) : Rep (0 * Numerics.dm + 0 * Numerics.dq + 3) (Numerics.u202 c) (poly202 c) := …  -- left out, as it's much like another proof
def poly203 (c : ℕ) : P3 := (((((((mo ((Numerics.pa c 1 * Numerics.pa c 3 ^ 2)/4) 2 0 0) + (mo ((Numerics.pa c 1 * Numerics.pa c 3 ^ 2)/2) 1 1 0)) + (mo ((Numerics.pa c 1 * Numerics.pa c 3 ^ 2)/2) 1 0 1)) + (mo ((Numerics.pa c 0 * Numerics.pa c 2 ^ 2)) 0 2 0)) + (mo (2*(Numerics.pa c 0 * Numerics.pa c 2 ^ 2)) 0 1 1)) + (mo ((Numerics.pa c 0 * Numerics.pa c 2 ^ 2) + (Numerics.pa c 1 * Numerics.pa c 3 ^ 2)/4) 0 0 2)) + (mo (-((Numerics.dim : ℝ) * (Numerics.pa c 0 * Numerics.pa c 2 + Numerics.pa c 1 * Numerics.pa c 3) + Numerics.pa c 4)) 0 0 0))
lemma rep203 (c : ℕ) : Rep (0 * Numerics.dm + 0 * Numerics.dq + 2) (Numerics.u203 c) (poly203 c) := by
  have h := (((((((Rep.mo (N := (0 * Numerics.dm + 0 * Numerics.dq + 2)) ((Numerics.pa c 1 * Numerics.pa c 3 ^ 2)/4) 2 0 0 (by omega)).add (Rep.mo (N := (0 * Numerics.dm + 0 * Numerics.dq + 2)) ((Numerics.pa c 1 * Numerics.pa c 3 ^ 2)/2) 1 1 0 (by omega))).add (Rep.mo (N := (0 * Numerics.dm + 0 * Numerics.dq + 2)) ((Numerics.pa c 1 * Numerics.pa c 3 ^ 2)/2) 1 0 1 (by omega))).add (Rep.mo (N := (0 * Numerics.dm + 0 * Numerics.dq + 2)) ((Numerics.pa c 0 * Numerics.pa c 2 ^ 2)) 0 2 0 (by omega))).add (Rep.mo (N := (0 * Numerics.dm + 0 * Numerics.dq + 2)) (2*(Numerics.pa c 0 * Numerics.pa c 2 ^ 2)) 0 1 1 (by omega))).add (Rep.mo (N := (0 * Numerics.dm + 0 * Numerics.dq + 2)) ((Numerics.pa c 0 * Numerics.pa c 2 ^ 2) + (Numerics.pa c 1 * Numerics.pa c 3 ^ 2)/4) 0 0 2 (by omega))).add (Rep.mo (N := (0 * Numerics.dm + 0 * Numerics.dq + 2)) (-((Numerics.dim : ℝ) * (Numerics.pa c 0 * Numerics.pa c 2 + Numerics.pa c 1 * Numerics.pa c 3) + Numerics.pa c 4)) 0 0 0 (by omega)))
  refine Rep.guard (p := Numerics.t203 c) ?_; unfold Numerics.t203 poly203; exact h

-- Left out here: 57 repetitive declarations (poly204, rep204, poly205, …, poly232).
lemma rep232 (c : ℕ) : Rep (2 * Numerics.dm + 0 * Numerics.dq + 9) (Numerics.u232 c) (poly232 c) := by
  have h := ((rep205 c).add ((((rep228 c).mono (M := (2 * Numerics.dm + 0 * Numerics.dq + 7)) (by omega)).sub (((rep229 c).add (rep230 c)).add (rep231 c))).mono (M := (2 * Numerics.dm + 0 * Numerics.dq + 9)) (by omega)))
  --> h : Rep (2 * Numerics.dm + 0 * Numerics.dq + 9) (fun i j k => Numerics.u205 c i j k + (Numerics.u228 c i j k - (Numerics.u229 c i j k + Numerics.u230 c i j k + Numerics.u231 c i j k))) (poly205 c + (poly228 c - (poly229 c + poly230 c + poly231 c)))
  refine Rep.guard (p := Numerics.t232 c) ?_; unfold Numerics.t232 poly232; /-> ⊢ Rep … (fun i j k => Numerics.u205 c i j k + (Numerics.u228 c i j k - (Numerics.u229 c i j k + Numerics.u230 c i j k + Numerics.u231 c i j k))) (poly205 c + (poly228 c - (poly229 c + poly230 c + poly231 c))) -/ exact h
def poly233 (c : ℕ) : P3 := ((poly3 c) * (poly232 c))
lemma rep233 (c : ℕ) : Rep (2 * Numerics.dm + 1 * Numerics.dq + 10) (Numerics.u233 c) (poly233 c) := …  -- left out, as it's much like another proof
def poly234 (c : ℕ) : P3 := ((poly201 c) - (poly233 c))
lemma rep234 (c : ℕ) : Rep (2 * Numerics.dm + 1 * Numerics.dq + 10) (Numerics.u234 c) (poly234 c) := by
  have h := (((rep201 c).mono (M := (2 * Numerics.dm + 1 * Numerics.dq + 10)) (by omega)).sub (rep233 c))
  --> h : Rep (2 * Numerics.dm + 1 * Numerics.dq + 10) (fun i j k => Numerics.u201 c i j k - Numerics.u233 c i j k) (poly201 c - poly233 c)
  refine Rep.guard (p := Numerics.t234 c) ?_; unfold Numerics.t234 poly234; /-> ⊢ Rep … (fun i j k => Numerics.u201 c i j k - Numerics.u233 c i j k) (poly201 c - poly233 c) -/ exact h
def poly235 (c : ℕ) : P3 := ((poly122 c) * (poly234 c))
lemma rep235 (c : ℕ) : Rep (2 * Numerics.dm + 2 * Numerics.dq + 12) (Numerics.u235 c) (poly235 c) := …  -- left out, as it's much like another proof
def poly236 (c : ℕ) : P3 := ((poly121 c) + (poly235 c))
lemma rep236 (c : ℕ) : Rep (2 * Numerics.dm + 2 * Numerics.dq + 16) (Numerics.u236 c) (poly236 c) := …  -- left out, as it's much like another proof
def poly237 (c : ℕ) : P3 := ((poly3 c) * (poly3 c))
lemma rep237 (c : ℕ) : Rep (0 * Numerics.dm + 2 * Numerics.dq + 2) (Numerics.u237 c) (poly237 c) := …  -- left out, as it's much like another proof
def poly238 (c : ℕ) : P3 := ((poly7 c) - (poly237 c))
lemma rep238 (c : ℕ) : Rep (0 * Numerics.dm + 2 * Numerics.dq + 8) (Numerics.u238 c) (poly238 c) := …  -- left out, as it's much like another proof
lemma rep_a1 (c : ℕ) : Rep (1 * Numerics.dm + 0 * Numerics.dq + 2) (Numerics.u1 c) (fieldP c 1) := by
  refine (rep1 c).congr (fun _ _ _ => rfl) ?_
  simp only [theN, bigN, ric, gm, dv, dP, S3, pS, pJ, pV, pU, pG, pL, Matrix.cons_val, poly0, poly1, poly2, poly3, poly4, poly5, poly6, poly7, poly8, poly9, poly10, poly11, poly12, poly13, poly14, poly15, poly16, poly17, poly18, poly19, poly20, poly21, poly22, poly23, poly24, poly25, poly26, poly27, poly28, poly29, poly30, poly31, poly32, poly33, poly34, poly35, poly36, poly37, poly38, poly39, poly40, poly41, poly42, poly43, poly44, poly45, poly46, poly47, poly48, poly49, poly50, poly51, poly52, poly53, poly54, poly55, poly56, poly57, poly58, poly59, poly60, poly61, poly62, poly63, poly64, poly65, poly66, poly67, poly68, poly69, poly70, poly71, poly72, poly73, poly74, poly75, poly76, poly77, poly78, poly79, poly80, poly81, poly82, poly83, poly84, poly85, poly86, poly87, poly88, poly89, poly90, poly91, poly92, poly93, poly94, poly95, poly96, poly97, poly98, poly99, poly100, poly101, poly102, poly103, poly104, poly105, poly106, poly107, poly108, poly109, poly110, poly111, poly112, poly113, poly114, poly115, poly116, poly117, poly118, poly119, poly120, poly121, poly122, poly123, poly124, poly125, poly126, poly127, poly128, poly129, poly130, poly131, poly132, poly133, poly134, poly135, poly136, poly137, poly138, poly139, poly140, poly141, poly142, poly143, poly144, poly145, poly146, poly147, poly148, poly149, poly150, poly151, poly152, poly153, poly154, poly155, poly156, poly157, poly158, poly159, poly160, poly161, poly162, poly163, poly164, poly165, poly166, poly167, poly168, poly169, poly170, poly171, poly172, poly173, poly174, poly175, poly176, poly177, poly178, poly179, poly180, poly181, poly182, poly183, poly184, poly185, poly186, poly187, poly188, poly189, poly190, poly191, poly192, poly193, poly194, poly195, poly196, poly197, poly198, poly199, poly200, poly201, poly202, poly203, poly204, poly205, poly206, poly207, poly208, poly209, poly210, poly211, poly212, poly213, poly214, poly215, poly216, poly217, poly218, poly219, poly220, poly221, poly222, poly223, poly224, poly225, poly226, poly227, poly228, poly229, poly230, poly231, poly232, poly233, poly234, poly235, poly236, poly237, poly238]
lemma rep_a2 (c : ℕ) : Rep (1 * Numerics.dm + 0 * Numerics.dq + 2) (Numerics.u2 c) (fieldP c 2) := …  -- left out, as it's much like another proof
lemma rep_b1 (c : ℕ) : Rep (0 * Numerics.dm + 1 * Numerics.dq + 1) (Numerics.u18 c) (dP DD (Numerics.dq + 4) (cutP (min c 1)) 1) := by
  refine (rep18 c).congr (fun _ _ _ => rfl) ?_
  simp only [theN, bigN, ric, gm, dv, dP, S3, pS, pJ, pV, pU, pG, pL, Matrix.cons_val, poly0, poly1, poly2, poly3, poly4, poly5, poly6, poly7, poly8, poly9, poly10, poly11, poly12, poly13, poly14, poly15, poly16, poly17, poly18, poly19, poly20, poly21, poly22, poly23, poly24, poly25, poly26, poly27, poly28, poly29, poly30, poly31, poly32, poly33, poly34, poly35, poly36, poly37, poly38, poly39, poly40, poly41, poly42, poly43, poly44, poly45, poly46, poly47, poly48, poly49, poly50, poly51, poly52, poly53, poly54, poly55, poly56, poly57, poly58, poly59, poly60, poly61, poly62, poly63, poly64, poly65, poly66, poly67, poly68, poly69, poly70, poly71, poly72, poly73, poly74, poly75, poly76, poly77, poly78, poly79, poly80, poly81, poly82, poly83, poly84, poly85, poly86, poly87, poly88, poly89, poly90, poly91, poly92, poly93, poly94, poly95, poly96, poly97, poly98, poly99, poly100, poly101, poly102, poly103, poly104, poly105, poly106, poly107, poly108, poly109, poly110, poly111, poly112, poly113, poly114, poly115, poly116, poly117, poly118, poly119, poly120, poly121, poly122, poly123, poly124, poly125, poly126, poly127, poly128, poly129, poly130, poly131, poly132, poly133, poly134, poly135, poly136, poly137, poly138, poly139, poly140, poly141, poly142, poly143, poly144, poly145, poly146, poly147, poly148, poly149, poly150, poly151, poly152, poly153, poly154, poly155, poly156, poly157, poly158, poly159, poly160, poly161, poly162, poly163, poly164, poly165, poly166, poly167, poly168, poly169, poly170, poly171, poly172, poly173, poly174, poly175, poly176, poly177, poly178, poly179, poly180, poly181, poly182, poly183, poly184, poly185, poly186, poly187, poly188, poly189, poly190, poly191, poly192, poly193, poly194, poly195, poly196, poly197, poly198, poly199, poly200, poly201, poly202, poly203, poly204, poly205, poly206, poly207, poly208, poly209, poly210, poly211, poly212, poly213, poly214, poly215, poly216, poly217, poly218, poly219, poly220, poly221, poly222, poly223, poly224, poly225, poly226, poly227, poly228, poly229, poly230, poly231, poly232, poly233, poly234, poly235, poly236, poly237, poly238]
lemma rep_b2 (c : ℕ) : Rep (0 * Numerics.dm + 1 * Numerics.dq + 1) (Numerics.u23 c) (dP DD (Numerics.dq + 4) (cutP (min c 1)) 2) := …  -- left out, as it's much like another proof
lemma rep_K (c : ℕ) : Rep (0 * Numerics.dm + 2 * Numerics.dq + 8) (Numerics.u238 c) (DD ^ (2 * (Numerics.dq + 4)) - (cutP (min c 1)) * (cutP (min c 1))) := by
  refine (rep238 c).congr (fun _ _ _ => rfl) ?_
  simp only [theN, bigN, ric, gm, dv, dP, S3, pS, pJ, pV, pU, pG, pL, Matrix.cons_val, poly0, poly1, poly2, poly3, poly4, poly5, poly6, poly7, poly8, poly9, poly10, poly11, poly12, poly13, poly14, poly15, poly16, poly17, poly18, poly19, poly20, poly21, poly22, poly23, poly24, poly25, poly26, poly27, poly28, poly29, poly30, poly31, poly32, poly33, poly34, poly35, poly36, poly37, poly38, poly39, poly40, poly41, poly42, poly43, poly44, poly45, poly46, poly47, poly48, poly49, poly50, poly51, poly52, poly53, poly54, poly55, poly56, poly57, poly58, poly59, poly60, poly61, poly62, poly63, poly64, poly65, poly66, poly67, poly68, poly69, poly70, poly71, poly72, poly73, poly74, poly75, poly76, poly77, poly78, poly79, poly80, poly81, poly82, poly83, poly84, poly85, poly86, poly87, poly88, poly89, poly90, poly91, poly92, poly93, poly94, poly95, poly96, poly97, poly98, poly99, poly100, poly101, poly102, poly103, poly104, poly105, poly106, poly107, poly108, poly109, poly110, poly111, poly112, poly113, poly114, poly115, poly116, poly117, poly118, poly119, poly120, poly121, poly122, poly123, poly124, poly125, poly126, poly127, poly128, poly129, poly130, poly131, poly132, poly133, poly134, poly135, poly136, poly137, poly138, poly139, poly140, poly141, poly142, poly143, poly144, poly145, poly146, poly147, poly148, poly149, poly150, poly151, poly152, poly153, poly154, poly155, poly156, poly157, poly158, poly159, poly160, poly161, poly162, poly163, poly164, poly165, poly166, poly167, poly168, poly169, poly170, poly171, poly172, poly173, poly174, poly175, poly176, poly177, poly178, poly179, poly180, poly181, poly182, poly183, poly184, poly185, poly186, poly187, poly188, poly189, poly190, poly191, poly192, poly193, poly194, poly195, poly196, poly197, poly198, poly199, poly200, poly201, poly202, poly203, poly204, poly205, poly206, poly207, poly208, poly209, poly210, poly211, poly212, poly213, poly214, poly215, poly216, poly217, poly218, poly219, poly220, poly221, poly222, poly223, poly224, poly225, poly226, poly227, poly228, poly229, poly230, poly231, poly232, poly233, poly234, poly235, poly236, poly237, poly238]
lemma rep_N (c : ℕ) : Rep (2 * Numerics.dm + 2 * Numerics.dq + 16) (Numerics.u236 c) (theN c) := by
  refine (rep236 c).congr (fun _ _ _ => rfl) ?_
  simp only [theN, bigN, ric, gm, dv, dP, S3, pS, pJ, pV, pU, pG, pL, Matrix.cons_val, poly0, poly1, poly2, poly3, poly4, poly5, poly6, poly7, poly8, poly9, poly10, poly11, poly12, poly13, poly14, poly15, poly16, poly17, poly18, poly19, poly20, poly21, poly22, poly23, poly24, poly25, poly26, poly27, poly28, poly29, poly30, poly31, poly32, poly33, poly34, poly35, poly36, poly37, poly38, poly39, poly40, poly41, poly42, poly43, poly44, poly45, poly46, poly47, poly48, poly49, poly50, poly51, poly52, poly53, poly54, poly55, poly56, poly57, poly58, poly59, poly60, poly61, poly62, poly63, poly64, poly65, poly66, poly67, poly68, poly69, poly70, poly71, poly72, poly73, poly74, poly75, poly76, poly77, poly78, poly79, poly80, poly81, poly82, poly83, poly84, poly85, poly86, poly87, poly88, poly89, poly90, poly91, poly92, poly93, poly94, poly95, poly96, poly97, poly98, poly99, poly100, poly101, poly102, poly103, poly104, poly105, poly106, poly107, poly108, poly109, poly110, poly111, poly112, poly113, poly114, poly115, poly116, poly117, poly118, poly119, poly120, poly121, poly122, poly123, poly124, poly125, poly126, poly127, poly128, poly129, poly130, poly131, poly132, poly133, poly134, poly135, poly136, poly137, poly138, poly139, poly140, poly141, poly142, poly143, poly144, poly145, poly146, poly147, poly148, poly149, poly150, poly151, poly152, poly153, poly154, poly155, poly156, poly157, poly158, poly159, poly160, poly161, poly162, poly163, poly164, poly165, poly166, poly167, poly168, poly169, poly170, poly171, poly172, poly173, poly174, poly175, poly176, poly177, poly178, poly179, poly180, poly181, poly182, poly183, poly184, poly185, poly186, poly187, poly188, poly189, poly190, poly191, poly192, poly193, poly194, poly195, poly196, poly197, poly198, poly199, poly200, poly201, poly202, poly203, poly204, poly205, poly206, poly207, poly208, poly209, poly210, poly211, poly212, poly213, poly214, poly215, poly216, poly217, poly218, poly219, poly220, poly221, poly222, poly223, poly224, poly225, poly226, poly227, poly228, poly229, poly230, poly231, poly232, poly233, poly234, poly235, poly236, poly237, poly238]

/-! ## From the facts to the claim -/
lemma bern0_ok (q r j k : ℕ) (e : j + k ≤ Numerics.N0) :
    Numerics.bern0 q r j k = bco (Numerics.span 0 q 0) (Numerics.span 0 q 1) Numerics.N0 j k r := by
  simp only [Numerics.bern0, Numerics.two0, if_pos e, Numerics.lin0, ↓reduceIte, one_ne_zero]; /-> ⊢ ∑ x ∈ Finset.range (r + 1), (∑ x_1 ∈ Finset.range (x + 1), Numerics.binom (Numerics.span 0 q 0) (Numerics.span 0 q 1) j x_1 * Numerics.binom (1 - Numerics.span 0 q 0) (1 - Numerics.span 0 q 1) k (x - x_1)) * Numerics.pascal0 (Numerics.N0 - j - k) (r - x) = … -/ rfl
lemma bern1_ok (q r j k : ℕ) (e : j + k ≤ Numerics.N1) :
    Numerics.bern1 q r j k = bco (Numerics.span 1 q 0) (Numerics.span 1 q 1) Numerics.N1 j k r := …  -- left out, as it's much like another proof
lemma dim_eq : Numerics.dim = dd := by rw [dd_eq]; /-> ⊢ Numerics.dim = dimension -/ rfl
lemma ee_eq : Numerics.ee = ee := by rw [Numerics.ee, dim_eq, ee]
lemma kap_eq : repulsion = Numerics.kap := by norm_num [repulsion, Numerics.kap]
lemma hh2 (h : dd = 2) {s : ℝ} (hs : 0 < s) : s ^ hh = 1 / √s := by
  rw [Real.sqrt_eq_rpow, one_div, ← Real.rpow_neg hs.le]; /-> ⊢ s ^ hh = s ^ (-(1 / 2)) -/ norm_num [hh, h]

lemma grid_bound {q : ℝ → ℝ} {g : ℕ → ℝ} {n : ℕ} {δ c : ℝ} (hq : Antitone q) (q0 : ∀ s, 0 ≤ q s) (hδ : 0 ≤ δ) (hc : 0 ≤ c)
    (h : 0 < g 0 ∧ 0 < g n ∧ √(g 0) ≤ δ * c ∧ q 0 ≤ δ * (1 + c / g 0) ∧ 1 / √(g n) ≤ δ ∧ q (g n) ≤ δ)
    (k : ∀ i < n, 0 < g i ∧ 1 / √(g i) - q (g (i + 1)) ≤ δ * (1 + c / g (i + 1)) ∧ q (g i) - 1 / √(g (i + 1)) ≤ δ * (1 + c / g (i + 1)))
    {s : ℝ} (hs : 0 < s) : |1 / √s - q s| ≤ δ * (1 + c / s) := by
  obtain ⟨g0, gn, a1, a2, a3, a4⟩ := h
  --> g0 : 0 < g 0;  gn : 0 < g n;  a1 : √(g 0) ≤ δ * c;  a2 : q 0 ≤ δ * (1 + c / g 0);  a3 : 1 / √(g n) ≤ δ
  --> a4 : q (g n) ≤ δ
  by_cases l0 : s ≤ g 0
  --> l0 : s ≤ g 0
  · refine abs_sub_le_of_nonneg_of_le (by positivity) ?_ (q0 s) ((hq hs.le).trans (a2.trans (by gcongr)))
    --> ⊢ 1 / √s ≤ δ * (1 + c / s)
    rw [← Real.sqrt_div_self']
    --> ⊢ √s / s ≤ δ * (1 + c / s)
    linear_combination div_le_div_of_nonneg_right ((Real.sqrt_le_sqrt l0).trans a1) hs.le + hδ
  --> l0 : ¬s ≤ g 0
  by_cases ln : g n ≤ s
  --> ln : g n ≤ s
  · exact (abs_sub_le_of_nonneg_of_le (by positivity) (le_trans (by gcongr) a3) (q0 s) ((hq ln).trans a4)).trans
      (le_mul_of_one_le_right hδ (le_add_of_nonneg_right (by positivity)))
  --> ln : ¬g n ≤ s
  obtain ⟨i, hi, l1, l2⟩ : ∃ i < n, g i ≤ s ∧ s < g (i + 1) := by
    by_contra! h
    --> h : ∀ i < n, g i ≤ s → g (i + 1) ≤ s  ⊢ False
    have : ∀ i ≤ n, g i ≤ s := fun i => by
      --> i : ℕ  ⊢ i ≤ n → g i ≤ s
      induction i with
      --> ⊢ 0 ≤ n → g 0 ≤ s
      | zero => exact fun _ => (not_le.1 l0).le
      --> ih : i ≤ n → g i ≤ s  ⊢ i + 1 ≤ n → g (i + 1) ≤ s
      | succ i ih => exact fun e => h i e (ih (by omega))
    exact ln (this n le_rfl)
  obtain ⟨gi, b1, b2⟩ := k i hi
  --> gi : 0 < g i;  b1 : 1 / √(g i) - q (g (i + 1)) ≤ δ * (1 + c / g (i + 1))
  --> b2 : q (g i) - 1 / √(g (i + 1)) ≤ δ * (1 + c / g (i + 1))
  have : δ * (1 + c / g (i + 1)) ≤ δ * (1 + c / s) := by gcongr
  have : 1 / √s ≤ 1 / √(g i) := by gcongr
  have : 1 / √(g (i + 1)) ≤ 1 / √s := by gcongr
  rw [abs_le]; /-> ⊢ -(δ * (1 + c / s)) ≤ 1 / √s - q s ∧ 1 / √s - q s ≤ δ * (1 + c / s) -/ constructor <;> linarith [hq l1, hq l2.le]

section
open Numerics (pa dm dq dl kap gmu Mlo Mhi contract wa wb wc wd nq wq tq lam s0 bD)
lemma KK_eq : Numerics.KK = KK := by
  have : Numerics.gam1 = Real.Gamma (hh + 1) ∧ Numerics.gam2 = Real.Gamma (hh + 3 / 2) := by
    have e := Real.Gamma_add_one (s := 1 / 2) (by simp)
    --> e : Real.Gamma (1 / 2 + 1) = 1 / 2 * Real.Gamma (1 / 2)
    norm_num at e
    --> e : Real.Gamma (3 / 2) = 1 / 2 * Real.Gamma (1 / 2)
    rcases dd23 with h | h <;> norm_num [Numerics.gam1, Numerics.gam2, dim_eq, hh, h, e, Real.Gamma_one_half_eq]; /-> h : dd = 3  ⊢ √Real.pi / 2 = 1 / 2 * √Real.pi -/ ring
  ext; /-> x✝⁴ x✝³ x✝² : ℝ;  x✝¹ : ℕ;  x✝ : ℝ  ⊢ Numerics.KK x✝⁴ x✝³ x✝² x✝¹ x✝ = KK x✝⁴ x✝³ x✝² x✝¹ x✝ -/ simp only [Numerics.KK, KK, this, dim_eq, hh, mom, Numerics.mom]
def basis (hx : ∀ i < Numerics.nx, 0 < Numerics.ax i) (hy : ∀ r < Numerics.nr, 0 < Numerics.ay r) : Bas :=
  ⟨Numerics.nx, Numerics.ny, Numerics.n0, Numerics.nr, Numerics.ax, Numerics.ay, Numerics.tw, hx, hy⟩
lemma contract_eq (hx hy) (n lo hi lo' hi' s t : ℕ) {τ : ℝ} (hτ : 0 ≤ τ) (a b : ℝ) :
    HasI (fun X => (basis hx hy).tp 5 lo' hi' (Numerics.rhs t) (shape X) * ((basis hx hy).tp n lo hi (Numerics.ten s) (shape X) * w3 τ a b X))
      (contract n lo hi lo' hi' s t τ a b) := by
  refine ((basis hx hy).pair_eq' n lo hi lo' hi' (Numerics.ten s) (Numerics.rhs t) (has_KK hτ a b)).congr (fun _ _ => rfl) ?_
  --> ⊢ (basis hx hy).pair n lo hi lo' hi' (Numerics.ten s) (Numerics.rhs t) ((basis hx hy).gx (KK τ a b)) ((basis hx hy).gy (KK τ a b)) = contract n lo hi lo' hi' s t τ a b
  rw [← KK_eq]; /-> ⊢ (basis hx hy).pair n lo hi lo' hi' (Numerics.ten s) (Numerics.rhs t) ((basis hx hy).gx (Numerics.KK τ a b)) ((basis hx hy).gy (Numerics.KK τ a b)) = contract n lo hi lo' hi' s t τ a b -/ rfl
lemma res_eq (hx hy) (e μ : ℝ) : Numerics.res e μ = (basis hx hy).res e kap μ Numerics.C := rfl

theorem final (h : Facts) : Claim Mlo ∧ ¬Claim Mhi := by
  obtain ⟨hp, ⟨hs, cx, cr, bx, br, hl⟩, ⟨m0, L0⟩, L1, ⟨m1, m2, hε, hM⟩, n1, n2, b0, p0, b1, p1, hx, hy, ⟨hδ, hlam, ha, hb, hc, hd⟩, hq, d3, d2, lo, hi, -⟩ := h
  --> hp : ∀ c < 3, 0 < pa c 0 ∧ 0 < pa c 1 ∧ 0 < pa c 2 ∧ 0 < pa c 3 ∧ 0 < pa c 4 ∧ 0 ≤ pa c 5 ∧ pa c 0 ≤ 2 * (1 - gmu c) ∧ pa c 1 ≤ (1 + gmu c) / 2
  --> hs : 0 ≤ s0;  cx : 0 ≤ Numerics.cx;  cr : 0 ≤ Numerics.cr;  bx : 2 * Numerics.cx ≤ bD
  --> br : Numerics.cr ≤ bD;  hl : dl ≤ 1;  m0 : gmu 0 ≤ 0;  L0 : pa 0 4 ≤ 2 * pa 0 0 * pa 0 2
  --> L1 : pa 1 4 ≤ 6 * pa 1 0 * pa 1 2 ∧ pa 1 4 ≤ 2 * pa 1 0 * pa 1 2 + 2 * pa 1 1 * pa 1 3
  --> m1 : gmu 1 ≤ Mlo / (Mlo + 1);  m2 : Mlo / (Mlo + 1) ≤ gmu 2;  hε : 0 < pa 1 5;  hM : 0 < Mhi
  --> n1 : ∀ c < 3, ∀ i < Numerics.deg0 + 1, ∀ j < Numerics.deg0 + 1, Numerics.u2 c i j 0 = Numerics.u1 c i j 0
  --> n2 : ∀ c < 3, ∀ i < Numerics.deg1 + 1, ∀ j < Numerics.deg1 + 1, Numerics.u23 c i j 0 = Numerics.u18 c i j 0
  --> b0 : ∀ p < Numerics.most 0 1 + 3, Numerics.bp 0 p 0 ≤ 0 ∧ 1 ≤ Numerics.bp 0 p (Numerics.cells 0 p) ∧ ∀ e < Numerics.cells 0 p, Numerics.span 0 (Numerics.which 0 p e) 0 = Numerics.bp 0 p e ∧ Numerics.span 0 (Numerics.which 0 p e) 1 = Numerics.bp 0 p (e + 1) ∧ Numerics.child 0 p e < Numerics.most 0 1 + 3
  --> p0 : ∀ c < 3, ∀ e2 < Numerics.cells 0 c, ∀ r2 < Numerics.N0 + 1, ∀ e1 < Numerics.cells 0 (Numerics.child 0 c e2), ∀ r1 < Numerics.N0 + 1, Numerics.second0 c e2 r2 (Numerics.which 0 (Numerics.child 0 c e2) e1) r1 (Numerics.child 0 (Numerics.child 0 c e2) e1) = 0
  --> b1 : ∀ p < Numerics.most 1 1 + 3, Numerics.bp 1 p 0 ≤ 0 ∧ 1 ≤ Numerics.bp 1 p (Numerics.cells 1 p) ∧ ∀ e < Numerics.cells 1 p, Numerics.span 1 (Numerics.which 1 p e) 0 = Numerics.bp 1 p e ∧ Numerics.span 1 (Numerics.which 1 p e) 1 = Numerics.bp 1 p (e + 1) ∧ Numerics.child 1 p e < Numerics.most 1 1 + 3
  --> p1 : ∀ c < 3, ∀ e2 < Numerics.cells 1 c, ∀ r2 < Numerics.N1 + 1, ∀ e1 < Numerics.cells 1 (Numerics.child 1 c e2), ∀ r1 < Numerics.N1 + 1, Numerics.second1 c e2 r2 (Numerics.which 1 (Numerics.child 1 c e2) e1) r1 (Numerics.child 1 (Numerics.child 1 c e2) e1) = 0
  --> hx : ∀ i < Numerics.nx, 0 < Numerics.ax i;  hy : ∀ r < Numerics.nr, 0 < Numerics.ay r
  --> hδ : 0 ≤ Numerics.delta;  hlam : 0 < lam;  ha : 0 ≤ wa;  hb : 0 ≤ wb;  hc : 0 < wc;  hd : 0 ≤ wd
  --> hq : ∀ m < nq, 0 ≤ wq m ∧ 0 ≤ tq m
  --> d3 : Numerics.dim = 2 ∨ nq = 1 ∧ wq 0 = 1 ∧ tq 0 = 0 ∧ dl = 0 ∧ wc = 1 ∧ s0 ≤ 3 * wa ^ 3
  --> lo : Numerics.variance + Numerics.error 1 < Numerics.energy 1
  --> hi : Numerics.energy 2 + Numerics.error 2 < 0
  have hbD : 0 ≤ bD := cr.trans br
  have gap (c : ℕ) (hc : c < 3) (f : XX → ℝ) := gap_cert (f := f) (κ := kap) (J := cutP (min c 1)) (a := ![fieldP c 0, fieldP c 1, fieldP c 2])
    (m := dm) (mj := dq + 4) (k := 2 * (dm + 1) - dl) (l := dl) (hp c hc) ⟨hs, cx, cr, bx, br, Nat.sub_add_cancel (hl.trans (Nat.succ_le_of_lt (by positivity)))⟩
    ((rep_a2 c).plane (rep_a1 c) (n1 c hc)) ((rep_b2 c).plane (rep_b1 c) (n2 c hc))
    (Rep.tree (N := Numerics.N0) (rep_K c) (Numerics.cells 0) (Numerics.bp 0) (Numerics.span 0) (Numerics.which 0) (Numerics.child 0) _ bern0_ok
          b0 c (Nat.lt_add_left _ hc) (p0 c hc))
    (by have := Rep.tree (N := Numerics.N1) (rep_N c) (Numerics.cells 1) (Numerics.bp 1) (Numerics.span 1) (Numerics.which 1) (Numerics.child 1) _ bern1_ok
          b1 c (Nat.lt_add_left _ hc) (p1 c hc)
        --> c : ℕ;  hc : c < 3;  f : XX → ℝ;  this : ∀ X ∈ U, 0 ≤ (ev X) (theN c)
        --> ⊢ ∀ X ∈ U, 0 ≤ (ev X) (bigN ee kap (gmu c) (pa c 0) (pa c 1) (pa c 5) s0 (pD Numerics.cx Numerics.cr) (pU (pa c 0 * pa c 2 ^ 2) (pa c 1 * pa c 3 ^ 2) (↑dd * (pa c 0 * pa c 2 + pa c 1 * pa c 3) + pa c 4)) (cutP (min c 1)) dm (dq + 4) (2 * (dm + 1) - dl) ![fieldP c 0, fieldP c 1, fieldP c 2])
        rwa [theN, ee_eq, dim_eq] at this)
  --> gap : ∀ c < 3, ∀ (f : XX → ℝ), C1 1 f → Anti f → (pa c 4 ≤ 2 * pa c 0 * pa c 2 ∨ (pa c 4 ≤ 6 * pa c 0 * pa c 2 ∧ pa c 4 ≤ 2 * pa c 0 * pa c 2 + 2 * pa c 1 * pa c 3) ∧ ∀ (k : Fin dd), ell (pa c 2) (pa c 3) (fun X => rf (pD Numerics.cx Numerics.cr) (dq + 4) (cutP (min c 1)) X * f X) k = 0) → Above kap (gmu c) (Wt (pa c 5) s0 bD dl) f
  clear p0 p1 b0 b1 n1 n2
  rw [dim_eq] at d2 d3
  --> d3 : dd = 2 ∨ nq = 1 ∧ wq 0 = 1 ∧ tq 0 = 0 ∧ dl = 0 ∧ wc = 1 ∧ s0 ≤ 3 * wa ^ 3
  have approx (s : ℝ) (s1 : s > 0) : |s ^ hh - ∑ m ∈ Finset.range nq, wq m * Real.exp (-tq m * s)| ≤ Numerics.delta * (1 + 3 * wa ^ 3 / s) := by
    rcases dd23 with h | h
    --> h : dd = 2
    · obtain ⟨-, -, -, a, b⟩ := d2.resolve_left (by rw [h]; /-> ⊢ ¬2 = 3 -/ decide)
      --> a : 0 < Numerics.sg 0 ∧ 0 < Numerics.sg Numerics.ng ∧ √(Numerics.sg 0) ≤ Numerics.delta * (3 * wa ^ 3) ∧ Numerics.qs 0 ≤ Numerics.tol 0 ∧ 1 / √(Numerics.sg Numerics.ng) ≤ Numerics.delta ∧ Numerics.qv Numerics.ng ≤ Numerics.delta
      --> b : ∀ i < Numerics.ng, 0 < Numerics.sg i ∧ 1 / √(Numerics.sg i) - Numerics.qv (i + 1) ≤ Numerics.tol (i + 1) ∧ Numerics.qv i - 1 / √(Numerics.sg (i + 1)) ≤ Numerics.tol (i + 1)
      rw [hh2 h s1]
      --> ⊢ |1 / √s - ∑ m ∈ Finset.range nq, wq m * Real.exp (-tq m * s)| ≤ Numerics.delta * (1 + 3 * wa ^ 3 / s)
      refine grid_bound (q := Numerics.qs) (g := Numerics.sg) (fun x y e => Finset.sum_le_sum fun m hm => ?_) (fun x => Finset.sum_nonneg fun m hm => ?_) hδ (by positivity) a b s1 <;>
        obtain ⟨u, v⟩ := hq m (Finset.mem_range.1 hm)
      --> x y : ℝ;  e : x ≤ y;  m : ℕ;  hm : m ∈ Finset.range nq;  u : 0 ≤ wq m;  v : 0 ≤ tq m
      --> ⊢ wq m * Real.exp (-tq m * y) ≤ wq m * Real.exp (-tq m * x)
      · simp only [neg_mul]; /-> ⊢ wq m * Real.exp (-(tq m * y)) ≤ wq m * Real.exp (-(tq m * x)) -/ gcongr
      --> x : ℝ;  m : ℕ;  hm : m ∈ Finset.range nq;  u : 0 ≤ wq m;  v : 0 ≤ tq m
      --> ⊢ 0 ≤ wq m * Real.exp (-tq m * x)
      · positivity
    --> h : dd = 3
    · obtain ⟨a, b, c, -⟩ := d3.resolve_left (by rw [h]; /-> ⊢ ¬3 = 2 -/ decide)
      --> a : nq = 1;  b : wq 0 = 1;  c : tq 0 = 0
      simp [a, b, c, hh, h]; /-> ⊢ 0 ≤ Numerics.delta * (1 + 3 * wa ^ 3 / s) -/ positivity
  have weight (s : ℝ) (s1 : s > 0) : (1 + s0 / s) * (1 + bD * s) ^ dl * s ^ hh ≤ wc * (1 + 3 * wa ^ 3 / s + wb * √s) + wd / s ^ 2 := by
    rcases dd23 with h | h
    --> h : dd = 2
    · obtain ⟨a, b, c, -⟩ := d2.resolve_left (by rw [h]; decide)
      --> a : 0 < wd;  b : bD * ↑dl ≤ wc * wb
      --> c : (1 + bD * ↑dl * s0) ^ 2 / (4 * wc) + s0 ^ 2 / (4 * wd) ≤ wc * (3 * wa ^ 3)
      have e : (1 + bD * s) ^ dl = 1 + bD * dl * s := by rcases Nat.le_one_iff_eq_zero_or_eq_one.1 hl with e | e <;> simp [e]
      rw [hh2 h s1, e]
      --> ⊢ (1 + s0 / s) * (1 + bD * ↑dl * s) * (1 / √s) ≤ wc * (1 + 3 * wa ^ 3 / s + wb * √s) + wd / s ^ 2
      obtain ⟨u, hu, rfl⟩ : ∃ u, 0 < u ∧ u ^ 2 = s := ⟨_, Real.sqrt_pos.2 s1, Real.sq_sqrt s1.le⟩
      --> ⊢ (1 + s0 / u ^ 2) * (1 + bD * ↑dl * u ^ 2) * (1 / √(u ^ 2)) ≤ wc * (1 + 3 * wa ^ 3 / u ^ 2 + wb * √(u ^ 2)) + wd / (u ^ 2) ^ 2
      generalize bD * dl = t at b c
      --> t : ℝ;  b : t ≤ wc * wb;  c : (1 + t * s0) ^ 2 / (4 * wc) + s0 ^ 2 / (4 * wd) ≤ wc * (3 * wa ^ 3)
      --> ⊢ (1 + s0 / u ^ 2) * (1 + t * u ^ 2) * (1 / √(u ^ 2)) ≤ …
      rw [← sub_nonneg] at b c ⊢
      --> b : 0 ≤ wc * wb - t;  c : 0 ≤ wc * (3 * wa ^ 3) - ((1 + t * s0) ^ 2 / (4 * wc) + s0 ^ 2 / (4 * wd))
      --> ⊢ 0 ≤ … - (1 + s0 / u ^ 2) * (1 + t * u ^ 2) * (1 / √(u ^ 2))
      have := add_nonneg (add_nonneg (mul_nonneg b hu.le) (div_nonneg c s1.le))
        (by positivity : 0 ≤ (2 * wc - (1 + t * s0) / u) ^ 2 / (4 * wc) + (2 * wd / u ^ 2 - s0 / u) ^ 2 / (4 * wd))
      --> this : 0 ≤ (wc * wb - t) * u + (wc * (3 * wa ^ 3) - ((1 + t * s0) ^ 2 / (4 * wc) + s0 ^ 2 / (4 * wd))) / u ^ 2 + ((2 * wc - (1 + t * s0) / u) ^ 2 / (4 * wc) + (2 * wd / u ^ 2 - s0 / u) ^ 2 / (4 * wd))
      refine this.trans_eq ?_
      --> ⊢ (wc * wb - t) * u + (wc * (3 * wa ^ 3) - ((1 + t * s0) ^ 2 / (4 * wc) + s0 ^ 2 / (4 * wd))) / u ^ 2 + ((2 * wc - (1 + t * s0) / u) ^ 2 / (4 * wc) + (2 * wd / u ^ 2 - s0 / u) ^ 2 / (4 * wd)) = …
      rw [Real.sqrt_sq hu.le]; field_simp; /-> ⊢ u ^ 2 * (wc * (wc * wb - t) * u ^ 3 * 4 * wd + (wc ^ 2 * 3 * wa ^ 3 * 4 * wd - ((1 + t * s0) ^ 2 * wd + wc * s0 ^ 2))) + (u ^ 2 * wd * (wc * u * 2 - (1 + t * s0)) ^ 2 + wc * (wd * 2 - u * s0) ^ 2) = wc * 4 * wd * (wc * u ^ 2 * (u ^ 2 + 3 * wa ^ 3 + wb * u ^ 3) + wd - u * (u ^ 2 + s0) * (1 + t * u ^ 2)) -/ ring
    --> h : dd = 3
    · obtain ⟨-, -, -, a, b, c⟩ := d3.resolve_left (by rw [h]; decide)
      --> a : dl = 0;  b : wc = 1;  c : s0 ≤ 3 * wa ^ 3
      have : 0 ≤ wb * √s + wd / s ^ 2 := by positivity
      simp [a, b, hh, h]; /-> ⊢ 1 + s0 / s ≤ 1 + 3 * wa ^ 3 / s + wb * √s + wd / s ^ 2 -/ linarith [div_le_div_of_nonneg_right c s1.le]
  clear d2 d3
  have ce := contract_eq hx hy
  --> ce : ∀ (n lo hi lo' hi' s t : ℕ) {τ : ℝ}, 0 ≤ τ → ∀ (a b : ℝ), HasI (fun X => (basis hx hy).tp 5 lo' hi' (Numerics.rhs t) (shape X) * ((basis hx hy).tp n lo hi (Numerics.ten s) (shape X) * w3 τ a b X)) (contract n lo hi lo' hi' s t τ a b)
  have re := res_eq hx hy
  --> re : ∀ (e μ : ℝ), Numerics.res e μ = (basis hx hy).res e kap μ Numerics.C
  have hC : (basis hx hy).Sup 2 Numerics.C := fun i j k e => if_pos e
  generalize basis hx hy = B at ce re hC
  --> B : Bas
  --> ce : ∀ (n lo hi lo' hi' s t : ℕ) {τ : ℝ}, 0 ≤ τ → ∀ (a b : ℝ), HasI (fun X => B.tp 5 lo' hi' (Numerics.rhs t) (shape X) * (B.tp n lo hi (Numerics.ten s) (shape X) * w3 τ a b X)) …
  --> re : ∀ (e μ : ℝ), Numerics.res e μ = B.res e kap μ Numerics.C;  hC : B.Sup 2 Numerics.C
  have t0 : B.tp 1 0 0 (Numerics.ten 0) = B.tf Numerics.C ∧ B.tp 3 0 0 (Numerics.ten 0) = B.tf Numerics.C := by
    have : Numerics.ten 0 0 0 0 = Numerics.C := rfl
    constructor <;> ext p <;> simp [Bas.tp, Finset.sum_range_succ, this]
  have t1 (s : ℕ) : Numerics.ten (s + 1) = B.resT ee kap (Numerics.mass s / (Numerics.mass s + 1)) Numerics.C := by
    ext; /-> ⊢ Numerics.ten (s + 1) x✝⁵ x✝⁴ x✝³ x✝² x✝¹ x✝ = B.resT ee kap … Numerics.C x✝⁵ x✝⁴ x✝³ x✝² x✝¹ x✝ -/ simp [Numerics.ten, Numerics.rest, re, ee_eq, Bas.resT]
  have pr (n lo hi : ℕ) {lo' hi' : ℕ} (h : lo' = 0 ∧ hi' = 0 ∨ lo' = 2 ∧ hi' = 3) (s t : ℕ) (ht : t ≠ 3) {τ : ℝ} (hτ : 0 ≤ τ) (a b : ℝ) :
      HasI (fun X => ⟪Vv (B.tp n lo hi (Numerics.ten s)) X, Vv (B.tp 3 lo' hi' (Numerics.ten t)) X⟫ * w3 τ a b X) (2 * contract n lo hi (lo' + 2) (hi' + 2) s t τ a b) := by
    have e : Numerics.rhs t = Bas.frm (Numerics.ten t) := by ext; /-> ⊢ Numerics.rhs t x✝⁵ x✝⁴ x✝³ x✝² x✝¹ x✝ = Bas.frm (Numerics.ten t) x✝⁵ x✝⁴ x✝³ x✝² x✝¹ x✝ -/ exact if_neg ht
    exact HasI.vec ((ce n lo hi (lo' + 2) (hi' + 2) s t hτ a b).congr (fun X _ => by rw [e, B.frm_eq h]) rfl)
  have skip (a b : ℝ) : (if a = 0 then 0 else a * b) = a * b := by split_ifs with h <;> simp [h]
  have en (s : ℕ) (ht : s + 1 ≠ 3) : |(∫ X, ⟪B.rv kap (Numerics.mass s / (Numerics.mass s + 1)) Numerics.C X, Vv (B.tf Numerics.C) X⟫) -
      2 * CC * Numerics.energy (s + 1)| ≤ 2 * CC * Numerics.error (s + 1) := by
    have a := fun m hm => pr 1 0 0 (.inr ⟨rfl, rfl⟩) 0 _ ht (hq m hm).2 0 0
    --> a : ∀ m < nq, HasI (fun X => ⟪Vv (B.tp 1 0 0 (Numerics.ten 0)) X, Vv (B.tp 3 2 3 (Numerics.ten (s + 1))) X⟫ * w3 (tq m) 0 0 X) (2 * contract 1 0 0 (2 + 2) (3 + 2) 0 (s + 1) (tq m) 0 0)
    have b := pr 1 0 0 (.inl ⟨rfl, rfl⟩) 0 0 (by decide) le_rfl wa 0
    --> b : HasI (fun X => ⟪Vv (B.tp 1 0 0 (Numerics.ten 0)) X, Vv (B.tp 3 0 0 (Numerics.ten 0)) X⟫ * w3 0 wa 0 X) (2 * contract 1 0 0 (0 + 2) (0 + 2) 0 0 0 wa 0)
    have c := pr 3 2 3 (.inr ⟨rfl, rfl⟩) (s + 1) _ ht le_rfl wa 0
    --> c : HasI (fun X => ⟪Vv (B.tp 3 2 3 (Numerics.ten (s + 1))) X, Vv (B.tp 3 2 3 (Numerics.ten (s + 1))) X⟫ * w3 0 wa 0 X) (2 * contract 3 2 3 (2 + 2) (3 + 2) (s + 1) (s + 1) 0 wa 0)
    simp only [t0, t1] at a b c
    --> a : ∀ m < nq, HasI (fun X => ⟪Vv (B.tf Numerics.C) X, Vv (B.tp 3 2 3 (B.resT ee kap (Numerics.mass s / (Numerics.mass s + 1)) Numerics.C)) X⟫ * w3 (tq m) 0 0 X) …
    --> b : HasI (fun X => ⟪Vv (B.tf Numerics.C) X, Vv (B.tf Numerics.C) X⟫ * w3 0 wa 0 X) …
    --> c : HasI (fun X => ⟪Vv (B.tp 3 2 3 (B.resT ee kap (Numerics.mass s / (Numerics.mass s + 1)) Numerics.C)) X, Vv (B.tp 3 2 3 (B.resT ee kap (Numerics.mass s / (Numerics.mass s + 1)) Numerics.C)) X⟫ * w3 0 wa 0 X) …
    rw [Numerics.error, skip]
    --> ⊢ … ≤ 2 * CC * (Numerics.delta * ((lam * contract 1 0 0 2 2 0 0 0 wa 0 + contract 3 2 3 4 5 (s + 1) (s + 1) 0 wa 0 / lam) / 2))
    exact energy_est ha hδ hlam approx a b c (B.en_int kap _ hC)
  have c2 : 0 < 2 * CC := by linarith [CC_pos]
  constructor
  --> ⊢ Claim Mlo
  · have a := pr 3 2 3 (.inr ⟨rfl, rfl⟩) 1 1 (by decide) le_rfl wa wb
    --> a : HasI (fun X => ⟪Vv (B.tp 3 2 3 (Numerics.ten 1)) X, Vv (B.tp 3 2 3 (Numerics.ten 1)) X⟫ * w3 0 wa wb X) (2 * contract 3 2 3 (2 + 2) (3 + 2) 1 1 0 wa wb)
    have b := ce 3 2 3 2 3 1 3 le_rfl 0 0
    --> b : HasI (fun X => B.tp 5 2 3 (Numerics.rhs 3) (shape X) * (B.tp 3 2 3 (Numerics.ten 1) (shape X) * w3 0 0 0 X)) (contract 3 2 3 2 3 1 3 0 0 0)
    simp only [show Numerics.rhs 3 = Bas.sh (Numerics.ten 1) 0 0 0 from rfl, B.sh_eq] at b
    --> b : HasI (fun X => … * (B.tp 3 2 3 (Numerics.ten 1) (shape X) * w3 0 0 0 X)) (contract 3 2 3 2 3 1 3 0 0 0)
    obtain ⟨v1, v2⟩ := variance_est (B.tp_meas ..) hε hs hbD ha hb hc.le hd weight a b
    --> v1 : Integrable (fun X => ‖(r3 X)⁻¹ • Vv (B.tp 3 2 3 (Numerics.ten 1)) X‖ ^ 2 / Wt (pa 1 5) s0 bD dl X) volume
    --> v2 : ∫ (X : XX), ‖(r3 X)⁻¹ • Vv (B.tp 3 2 3 (Numerics.ten 1)) X‖ ^ 2 / Wt (pa 1 5) s0 bD dl X ≤ 2 * CC * ((wc * contract 3 2 3 (2 + 2) (3 + 2) 1 1 0 wa wb + wd * (2 * contract 3 2 3 2 3 1 3 0 0 0)) / pa 1 5)
    rw [t1 0] at v1 v2
    --> v1 : Integrable (fun X => ‖(r3 X)⁻¹ • Vv (B.tp 3 2 3 (B.resT ee kap (Numerics.mass 0 / (Numerics.mass 0 + 1)) Numerics.C)) X‖ ^ 2 / Wt (pa 1 5) s0 bD dl X) volume
    --> v2 : ∫ (X : XX), ‖(r3 X)⁻¹ • Vv (B.tp 3 2 3 (B.resT ee kap (Numerics.mass 0 / (Numerics.mass 0 + 1)) Numerics.C)) X‖ ^ 2 / Wt (pa 1 5) s0 bD dl X ≤ …
    rw [Numerics.variance, skip] at lo
    --> lo : (wc * contract 3 2 3 4 5 1 1 0 wa wb + wd * (2 * contract 3 2 3 2 3 1 3 0 0 0)) / pa 1 5 + Numerics.error 1 < Numerics.energy 1
    obtain ⟨-, -, hα, hβ, -⟩ := hp 1 (by decide)
    --> hα : 0 < pa 1 2;  hβ : 0 < pa 1 3
    have top : Pos kap (Numerics.mass 0 / (Numerics.mass 0 + 1)) := B.pos kap _ hC hα hβ hε hs hbD (rf_C1 (pD_ge cx cr) (dq + 4) (cutP 1))
      (fun f hf ho e g hg l => Q_between hf m1 m2 (gap 1 (by decide) f hf ho (.inr ⟨L1, e⟩) g hg l) (gap 2 (by decide) f hf ho (.inr ⟨L1, e⟩) g hg l))
      v1 (v2.trans_lt (by linarith [(abs_le.1 (en 0 (by decide))).1, mul_lt_mul_of_pos_left lo c2]))
    intro M M0 M1
    --> M : ℝ;  M0 : 0 < M;  M1 : M ≤ Mlo  ⊢ NoBoundTriplet M
    rw [NBT_iff, kap_eq]
    --> ⊢ NBT dd kap M
    refine lower M0 fun f hf ho => Q_between hf (m0.trans (by positivity)) ?_ ?_ (top f hf ho)
    --> f : XX → ℝ;  hf : C1 1 f;  ho : Anti f  ⊢ M / (M + 1) ≤ Numerics.mass 0 / (Numerics.mass 0 + 1)
    · change _ ≤ Mlo / (Mlo + 1); rw [div_le_div_iff₀ (by linarith) (by linarith)]; /-> ⊢ M * (Mlo + 1) ≤ Mlo * (M + 1) -/ linarith
    --> f : XX → ℝ;  hf : C1 1 f;  ho : Anti f  ⊢ 0 ≤ Q kap (gmu 0) f
    · refine le_trans (by simp) (gap 0 (by decide) f hf ho (.inl L0) (fun _ => 0) (by simp) fun X hX => ?_)
      --> X : XX;  hX : X ∈ U  ⊢ 0 ≤ Wt (pa 0 5) s0 bD dl X * f X ^ 2
      have := (hp 0 (by decide)).2.2.2.2.2.1; have := r3_pos hX; have := sv_pos hX; rw [Wt, ← r3]; /-> this✝¹ : 0 ≤ pa 0 5;  this✝ : 0 < r3 X;  this : 0 < sv X  ⊢ 0 ≤ pa 0 5 * sv X / (r3 X * (sv X + s0) * (1 + bD * sv X) ^ dl) * f X ^ 2 -/ positivity
  --> ⊢ ¬Claim Mhi
  · intro h
    --> h : Claim Mhi  ⊢ False
    have := h Mhi hM le_rfl
    --> this : NoBoundTriplet Mhi
    rw [NBT_iff, kap_eq] at this
    --> this : NBT dd kap Mhi
    exact B.not_nbt kap hC (M := Numerics.mass 1) hM (by linarith [(abs_le.1 (en 1 (by decide))).2, mul_lt_mul_of_pos_left hi c2]) this
end
end
end Tr

theorem main : Facts → Claim (4.208282737593898124597235829) ∧ ¬Claim (4.208282737593898124597238717) :=
  Tr.final
```
